# The least charge that binds an eleventh electron, by Lieb's multiplier: a lower bound proved in Lean

## Problem

I want a rigorous lower bound on the critical nuclear charge below which an eleventh electron isn't bound. I want one proof that, for every real charge Z with 0 < Z ≤ bound, eleven electrons have no lower an energy than ten. The Hamiltonian is the nonrelativistic Coulomb one, with a fixed point nucleus, in atomic units. The known value is 10. Any larger charge binds the electron, by Zhislin's theorem, and neon has no stable negative ion, by experiment and by my own coupled-cluster calculation. I don't expect a proof to get all the way there.

Please use the multiplier argument of Benguria and Lieb, in which the Schrödinger equation is multiplied by a weight in one electron's position. In Lieb's form it gives 5. You may use any refinement of it, such as Nam's, with other weights and with the Pauli principle. I want the tightest bound that this approach can give.

## Result

The exact value is at least 8.54564999. That is below the reference value by 15% of that value's size. The proof may go beyond the method asked for, which alone could give a much weaker bound.

## The claim in Lean 4

```lean
import Mathlib

open MeasureTheory

abbrev Space := EuclideanSpace ℝ (Fin 3)

/-- The Coulomb energy of electrons at `x`, among nuclei given as (charge, position). -/
noncomputable def potential {N : ℕ} (nuclei : List (ℝ × Space)) (x : Fin N → Space) : ℝ :=
  ∑ i, ((∑ j ∈ Finset.Iio i, 1 / ‖x i - x j‖) - (nuclei.map fun n => n.1 / ‖x i - n.2‖).sum)

noncomputable def kinetic {N : ℕ} (ψ : (Fin N → Space) → ℝ) (x : Fin N → Space) : ℝ :=
  ∑ i, ∑ k, fderiv ℝ ψ x (Pi.single i (EuclideanSpace.single k 1)) ^ 2 / 2

/-- Every state of `N` electrons, of which the first `up` have spin up, has energy at least `E`. -/
def EnergyAtLeast (N up : ℕ) (nuclei : List (ℝ × Space)) (E : ℝ) : Prop :=
  ∀ ψ : (Fin N → Space) → ℝ, ContDiff ℝ (⊤ : ℕ∞) ψ → HasCompactSupport ψ →
    (∀ i j : Fin N, i ≠ j → (i.val < up ↔ j.val < up) → ∀ x, ψ (x ∘ Equiv.swap i j) = -ψ x) →
    E * ∫ x, ψ x ^ 2 ≤ ∫ x, (kinetic ψ x + potential nuclei x * ψ x ^ 2)

/-- Around a nucleus of charge `Z`, `N + 1` electrons have no lower an energy than `N` do. The smallest
spin projection holds a member of every multiplet, so this assumes nothing about the spin. -/
def ExtraElectronUnbound (N : ℕ) (Z : ℝ) : Prop :=
  ∀ E, EnergyAtLeast N ((N + 1) / 2) [(Z, !₂[0, 0, 0])] E →
    EnergyAtLeast (N + 1) ((N + 2) / 2) [(Z, !₂[0, 0, 0])] E

/-- The number of electrons before one is added. -/
abbrev electrons : ℕ := 10

/-- No nucleus of charge up to `bound` binds one electron more than `electrons`. -/
def Claim (bound : ℝ) : Prop :=
  ∀ Z : ℝ, 0 < Z → Z ≤ bound → ExtraElectronUnbound electrons Z
```

## Numerical facts

These assertions were checked in ball arithmetic. The proof assumes them, as the proposition `Facts` about exact real numbers, with their definitions in the namespace `Numerics`. A body of `...` stands for an array in the certificate.

```python
# The finite facts of the multiplier argument. solver/README.md explains it. Nothing here depends on the atom.
# Indices: g is a link, the charges from zz(g + 1) to zz(g). e is its end, with charge zz(g + e).
# c is a certificate: 0 for the multiplier, 1 for far electrons, and 2, 3, ... for energy inequalities.
# i and j are radial nodes or cells, and x and y are the two ends of a cell. Functions are linear on each cell.
bits = 64

def NE() -> Nat: ...
def NG() -> Nat: ...
def dim(i: Nat) -> Nat: ...
def zz(g: Nat) -> Real: ...
def nn(g: Nat) -> Nat: ...
def n1(g: Nat) -> Nat: ...
def dlogh(g: Nat, j: Nat) -> Real: ...
def dlogw(g: Nat, j: Nat) -> Real: ...
def dlam(g: Nat, j: Nat) -> Real: ...
def cub(g: Nat) -> Real: ...

# ---- The grid, and the weights phi (ww, then cubic) and lambda (lam, then quadratic).
@table(NG(), dim(0))
def hh(g: Nat, j: Nat) -> Real:
    return exp(dlogh(g, j))

@table(NG(), dim(0))
def rr(g: Nat, j: Nat) -> Real:
    return sum(hh(g, i) for i in range(j))

@table(NG(), dim(0))
def ww(g: Nat, j: Nat) -> Real:
    return exp(dlogw(g, max(j, 1)))

def lam(g: Nat, j: Nat) -> Real:
    return abs(dlam(g, j))

def Rn(g: Nat) -> Real:
    return rr(g, nn(g))

def rp(g: Nat, j: Nat) -> Real:
    return rr(g, max(j, 1))

def mid(g: Nat, j: Nat) -> Real:
    return rr(g, j) + hh(g, j) / 2

def wd(g: Nat, j: Nat) -> Real:
    return 0 if j == 0 else hh(g, j)

# The mean of a product of three linear functions.
def tri(a0: Real, a1: Real, b0: Real, b1: Real, c0: Real, c1: Real) -> Real:
    return ((a0 + a1) * (b0 + b1) * (c0 + c1) + 2 * (a0 * b0 * c0 + a1 * b1 * c1)) / 12

assert all(4 < nn(g) and 0 < n1(g) and n1(g) + 1 < nn(g) and 0 <= cub(g) and cub(g) * Rn(g) ** 3 <= ww(g, nn(g))
           and lam(g, nn(g)) / Rn(g) ** 2 <= cub(g) * Rn(g) and all(lam(g, j) < ww(g, j) for j in range(nn(g) + 1))
           for g in range(NG()))

# ---- Legendre polynomials: values, bounds on their derivatives, and the coefficient of P_l in P_a P_b.
def tt(k: Nat) -> Real:
    return k / 256 - 1

@table(dim(2), 513)
def leg(l: Nat, k: Nat) -> Real:
    return 1 if l == 0 else ((2 * real(l) - 1) * tt(k) * leg(l - 1, k) - (real(l) - 1) * leg(l - 2, k)) / l

def curv(l: Nat) -> Real:
    return (real(l) - 1) * l * (real(l) + 1) * (real(l) + 2) / 8

def linr(a: Nat, b: Nat, l: Nat) -> Real:
    return ((real(1) if l == b else 0) if a == 0 else
            ((2 * real(a) - 1) * ((real(b) + 1) * linr(a - 1, b + 1, l) + b * linr(a - 1, b - 1, l)) / (2 * real(b) + 1)
             - (real(a) - 1) * linr(a - 2, b, l)) / a)

def deg(l: Nat) -> Real:
    return 2 * real(l) + 1

@table(dim(3), dim(2), dim(3))
def cc(l: Nat, L: Nat, m: Nat) -> Real:
    return deg(m) * linr(m, L, l) / deg(l)

# ---- Orbitals. Families 0 and 1 are the two spins of the trial determinant. Family 2 is added to the ground state.
def cnt(g: Nat, F: Nat, l: Nat) -> Nat: ...
def dorb(g: Nat, F: Nat, l: Nat, k: Nat, j: Nat) -> Real: ...
def KX(g: Nat, F: Nat) -> Nat: ...
def opn(g: Nat, i: Nat) -> Nat: ...  # The spin, l, index and electron count of the one open subshell.

def raw(g: Nat, F: Nat, l: Nat, k: Nat, j: Nat) -> Real:
    return 0 if j < 3 or nn(g) <= j + 1 else dorb(g, F, l, k, j)

@table(NG(), 2, 4, dim(4), dim(4))
def ov(g: Nat, F: Nat, l: Nat, a: Nat, b: Nat) -> Real:
    return sum(wd(g, j) * tri(raw(g, F, l, a, j), raw(g, F, l, a, j + 1), raw(g, F, l, b, j), raw(g, F, l, b, j + 1), 1, 1) for j in range(nn(g)))

# Gram-Schmidt coefficients after t steps.
@table(NG(), 2, 4, dim(4) + 1, dim(4), dim(4))
def gs(g: Nat, F: Nat, l: Nat, t: Nat, k: Nat, i: Nat) -> Real:
    return ((real(1) if k == i else 0) if t == 0 else
            gs(g, F, l, t - 1, k, i) / sqrt(sum(gs(g, F, l, t - 1, k, a) * gs(g, F, l, t - 1, k, b) * ov(g, F, l, a, b) for a in range(cnt(g, F, l)) for b in range(cnt(g, F, l))))
            if k == t - 1 else
            gs(g, F, l, t - 1, k, i)
            - sum(gs(g, F, l, t - 1, k, a) * gs(g, F, l, t - 1, t - 1, b) * ov(g, F, l, a, b) for a in range(cnt(g, F, l)) for b in range(cnt(g, F, l)))
            / sum(gs(g, F, l, t - 1, t - 1, a) * gs(g, F, l, t - 1, t - 1, b) * ov(g, F, l, a, b) for a in range(cnt(g, F, l)) for b in range(cnt(g, F, l)))
            * gs(g, F, l, t - 1, t - 1, i))

assert all(0 < sum(gs(g, F, l, t, t, a) * gs(g, F, l, t, t, b) * ov(g, F, l, a, b) for a in range(cnt(g, F, l)) for b in range(cnt(g, F, l)))
           for g in range(NG()) for F in range(2) for l in range(4) for t in range(cnt(g, F, l)))

@table(NG(), 3, 4, dim(4), dim(0))
def orb(g: Nat, F: Nat, l: Nat, k: Nat, j: Nat) -> Real:
    return sum(gs(g, F, l, cnt(g, F, l), k, i) * raw(g, F, l, i, j) for i in range(cnt(g, F, l))) if F < 2 else raw(g, F, l, k, j)

# The integral over a cell of an orbital's square times a linear function.
def dens(g: Nat, F: Nat, l: Nat, k: Nat, j: Nat, c0: Real, c1: Real) -> Real:
    return wd(g, j) * tri(orb(g, F, l, k, j), orb(g, F, l, k, j + 1), orb(g, F, l, k, j), orb(g, F, l, k, j + 1), c0, c1)

# Upper bounds on an orbital's one-body energy and on its potential.
def hone(g: Nat, F: Nat, l: Nat, k: Nat, Z: Real) -> Real:
    return (sum(wd(g, j) * ((orb(g, F, l, k, j + 1) - orb(g, F, l, k, j)) / hh(g, j)) ** 2 for j in range(nn(g))) / 2
            + real(l) * (real(l) + 1) / 2 * sum(dens(g, F, l, k, j, 1 / rp(g, j) ** 2, 1 / rp(g, j + 1) ** 2) for j in range(nn(g)))
            - Z * sum(dens(g, F, l, k, j, (2 * mid(g, j) - rr(g, j)) / mid(g, j) ** 2, (2 * mid(g, j) - rr(g, j + 1)) / mid(g, j) ** 2) for j in range(nn(g)))
            + 1 / 1000000000)

@table(NG(), 3, 4, dim(4), dim(0) - 1, 2)
def vj(g: Nat, F: Nat, l: Nat, k: Nat, i: Nat, x: Nat) -> Real:
    return (sum(dens(g, F, l, k, j, 1 / rp(g, i + x if j <= i else j), 1 / rp(g, i + x if j <= i else j + 1)) for j in range(nn(g))) + 1 / 1000000000
            if k < cnt(g, F, l) and i < nn(g) else 0)

# Multipole K of the exchange kernel is a product of an inner (s = 0) and an outer (s = 1) factor.
def pw(K: Nat, s: Nat, r: Real) -> Real:
    return r ** K if s == 0 else 1 / r ** (K + 1)

@table(NG(), 3, 4, dim(4), dim(5), 2, dim(0))
def ab(g: Nat, F: Nat, l: Nat, k: Nat, K: Nat, s: Nat, j: Nat) -> Real:
    return orb(g, F, l, k, j) * pw(K, s, rp(g, j))

@table(NG(), 3, 4, dim(4), dim(5), 2, dim(0) - 1)
def abmax(g: Nat, F: Nat, l: Nat, k: Nat, K: Nat, s: Nat, j: Nat) -> Real:
    return max(abs(ab(g, F, l, k, K, s, j)), abs(ab(g, F, l, k, K, s, j + 1)))

@table(NG(), 3, 4, dim(4), dim(5), 2, dim(0) - 1)
def aberr(g: Nat, F: Nat, l: Nat, k: Nat, K: Nat, s: Nat, j: Nat) -> Real:
    p0 = pw(K, s, rp(g, j))
    p1 = pw(K, s, rp(g, j + 1))
    return (max(abs(orb(g, F, l, k, j)), abs(orb(g, F, l, k, j + 1))) * (p0 + p1 - 2 * pw(K, s, mid(g, j)))
            + abs((orb(g, F, l, k, j + 1) - orb(g, F, l, k, j)) * (p1 - p0)) / 4 + max(abs(p0), abs(p1)) / 1000000000000)

def kerr(g: Nat, F: Nat, l: Nat, k: Nat, K: Nat, i: Nat, j: Nat) -> Real:
    return (aberr(g, F, l, k, K, 0, i) * (abmax(g, F, l, k, K, 1, j) + aberr(g, F, l, k, K, 1, j)) + abmax(g, F, l, k, K, 0, i) * aberr(g, F, l, k, K, 1, j)
            + (abs(ab(g, F, l, k, K, 0, i + 1) * ab(g, F, l, k, K, 1, i) - ab(g, F, l, k, K, 0, i) * ab(g, F, l, k, K, 1, i + 1)) if i == j else 0))

@table(NG(), 3, 4, dim(4), dim(0) - 1)
def er(g: Nat, F: Nat, l: Nat, k: Nat, i: Nat) -> Real:
    return (sum(abs(sum(wd(g, j) * kerr(g, F, l, k, K, min(i, j), max(i, j)) for j in range(nn(g)))) for K in range(KX(g, F)))
            if k < cnt(g, F, l) and 0 < i and i < nn(g) else 0)

# The exchange kernel of a shell in angular momentum m.
def xk(g: Nat, F: Nat, l: Nat, k: Nat, m: Nat, i: Nat, x: Nat, j: Nat, y: Nat) -> Real:
    return sum(cc(m, K, l) * (ab(g, F, l, k, K, 0, i + x) * ab(g, F, l, k, K, 1, j + y) if i <= j else ab(g, F, l, k, K, 0, j + y) * ab(g, F, l, k, K, 1, i + x))
               for K in range(KX(g, F)))

@table(NG(), 2, 4, dim(4), dim(0) - 1, 2)
def mo(g: Nat, F: Nat, l: Nat, k: Nat, j: Nat, x: Nat) -> Real:
    return wd(g, j) * (orb(g, F, l, k, j) + orb(g, F, l, k, j + 1) + orb(g, F, l, k, j + x)) / 6

# An upper bound on the repulsion between two full subshells.
@table(NG(), 2, 4, dim(4), 2, 4, dim(4))
def rep(g: Nat, F: Nat, l: Nat, k: Nat, G: Nat, m: Nat, q: Nat) -> Real:
    return (deg(m) * (deg(l) * sum(dens(g, G, m, q, j, vj(g, F, l, k, j, 0), vj(g, F, l, k, j, 1)) for j in range(nn(g)))
                      + (deg(l) * sum(dens(g, G, m, q, j, er(g, F, l, k, j), er(g, F, l, k, j)) for j in range(nn(g)))
                         - sum(xk(g, F, l, k, m, i, x, j, y) * (mo(g, G, m, q, i, x) * mo(g, G, m, q, j, y))
                               for i in range(nn(g)) for x in range(2) for j in range(nn(g)) for y in range(2)) if F == G else 0))
            if k < cnt(g, F, l) and q < cnt(g, G, m) else 0)

def occ(g: Nat, F: Nat, l: Nat, k: Nat) -> Real:
    return opn(g, 3) / deg(l) if F == opn(g, 0) and l == opn(g, 1) and k == opn(g, 2) else 1

def occ2(g: Nat, F: Nat, l: Nat, k: Nat, G: Nat, m: Nat, q: Nat) -> Real:
    return (opn(g, 3) * (real(opn(g, 3)) - 1) / (deg(l) * (deg(l) - 1))
            if (F == opn(g, 0) and l == opn(g, 1) and k == opn(g, 2)) and (G == opn(g, 0) and m == opn(g, 1) and q == opn(g, 2))
            else occ(g, F, l, k) * occ(g, G, m, q))

# An upper bound on the energy of NE electrons.
def trial(g: Nat, Z: Real) -> Real:
    return (sum(occ(g, F, l, k) * (deg(l) * hone(g, F, l, k, Z)) for F in range(2) for l in range(4) for k in range(cnt(g, F, l)))
            + sum(occ2(g, F, l, k, G, m, q) * (rep(g, F, l, k, G, m, q) + 1 / 1000000000) for F in range(2) for l in range(4) for k in range(cnt(g, F, l))
                  for G in range(2) for m in range(4) for q in range(cnt(g, G, m))) / 2)

assert all(opn(g, 0) < 2 and 0 < opn(g, 1) and opn(g, 1) < 4 and opn(g, 2) < cnt(g, opn(g, 0), opn(g, 1)) and opn(g, 3) <= 2 * opn(g, 1) + 1
           and sum(2 * l + 1 for F in range(2) for l in range(4) for k in range(cnt(g, F, l))) + opn(g, 3) == NE() + (2 * opn(g, 1) + 1)
           for g in range(NG()))

# ---- Density modes. The fluctuations of the quantum ones (fq) are bounded below, and those of the classical ones (fc) dropped.
def nE(g: Nat, e: Nat) -> Nat: ...
def NL(g: Nat, e: Nat) -> Nat: ...
def nl(g: Nat, e: Nat, c: Nat) -> Nat: ...
def nq(g: Nat, e: Nat, c: Nat, L: Nat) -> Nat: ...
def nc(g: Nat, e: Nat, c: Nat, L: Nat) -> Nat: ...
def dfirst(g: Nat, e: Nat, j: Nat) -> Nat: ...
def dspline(g: Nat, e: Nat, c: Nat, j: Nat, b: Nat) -> Real: ...
def dq(g: Nat, e: Nat, c: Nat, L: Nat, k: Nat, b: Nat) -> Real: ...
def dc(g: Nat, e: Nat, c: Nat, L: Nat, k: Nat, b: Nat) -> Real: ...
def doff(g: Nat, e: Nat, c: Nat, L: Nat, k: Nat) -> Real: ...
def dlogt(g: Nat, e: Nat, c: Nat, L: Nat, k: Nat) -> Real: ...
def amp(g: Nat, e: Nat, c: Nat, L: Nat, k: Nat, a: Nat) -> Real: ...
# Channel a excites hole shell sh(a) to the radial function part(a) with angular momentum lp(a).
def nch(g: Nat, e: Nat, c: Nat) -> Nat: ...
def sh(g: Nat, e: Nat, c: Nat, a: Nat) -> Nat: ...
def lp(g: Nat, e: Nat, c: Nat, a: Nat) -> Nat: ...
def ls(g: Nat, e: Nat, c: Nat, s: Nat) -> Nat: ...
def hole(g: Nat, e: Nat, c: Nat, s: Nat, j: Nat) -> Real: ...
def dpart(g: Nat, e: Nat, c: Nat, a: Nat, j: Nat) -> Real: ...
# De-excitations into one shell, which are bounded by the particles (t = 0) or by the holes (t = 1).
def nd(g: Nat, e: Nat, c: Nat, t: Nat, L: Nat) -> Nat: ...
def dsh(g: Nat, e: Nat, c: Nat, t: Nat, L: Nat, k: Nat) -> Nat: ...
def damp(g: Nat, e: Nat, c: Nat, t: Nat, L: Nat, k: Nat, a: Nat) -> Real: ...
# The orbitals to which the Pauli principle is applied.
def npa(g: Nat, e: Nat, c: Nat, l: Nat) -> Nat: ...
def pa(g: Nat, e: Nat, c: Nat, l: Nat, k: Nat, j: Nat, x: Nat) -> Real: ...

def off(g: Nat, e: Nat, c: Nat, L: Nat, k: Nat) -> Real:
    return 0 if c == 0 else doff(g, e, c, L, k)

@table(NG(), 2, dim(1), dim(2), dim(6), dim(0))
def fq(g: Nat, e: Nat, c: Nat, L: Nat, k: Nat, j: Nat) -> Real:
    return 0 if (n1(g) if c == 0 else nn(g)) <= j else sum(dq(g, e, c, L, k, dfirst(g, e, j) + b) * dspline(g, e, c, j, b) for b in range(4))

@table(NG(), 2, 2, dim(2), dim(7), dim(0))
def fc(g: Nat, e: Nat, c: Nat, L: Nat, k: Nat, j: Nat) -> Real:
    return 0 if c == 1 and j <= n1(g) + 1 else sum(dc(g, e, c, L, k, dfirst(g, e, j) + b) * dspline(g, e, c, j, b) for b in range(4))

@table(NG(), 2, dim(1), dim(8), dim(8))
def hov(g: Nat, e: Nat, c: Nat, a: Nat, b: Nat) -> Real:
    return sum(wd(g, j) * (hole(g, e, c, a, j) * hole(g, e, c, b, j)) for j in range(nn(g)))

def lh(g: Nat, e: Nat, c: Nat, a: Nat) -> Nat:
    return ls(g, e, c, sh(g, e, c, a))

@table(NG(), 2, dim(1), dim(9))
def proj(g: Nat, e: Nat, c: Nat, a: Nat) -> Real:
    return (sum(wd(g, j) * (dpart(g, e, c, a, j) * hole(g, e, c, sh(g, e, c, a), j)) for j in range(nn(g))) / hov(g, e, c, sh(g, e, c, a), sh(g, e, c, a))
            if a < nch(g, e, c) and lp(g, e, c, a) == lh(g, e, c, a) else 0)

@table(NG(), 2, dim(1), dim(9), dim(0))
def part(g: Nat, e: Nat, c: Nat, a: Nat, j: Nat) -> Real:
    return dpart(g, e, c, a, j) - proj(g, e, c, a) * hole(g, e, c, sh(g, e, c, a), j)

@table(NG(), 2, dim(1), dim(9), dim(9))
def pov(g: Nat, e: Nat, c: Nat, a: Nat, b: Nat) -> Real:
    return (sum(wd(g, j) * (part(g, e, c, a, j) * part(g, e, c, b, j)) for j in range(nn(g)))
            if a < nch(g, e, c) else 0)

def dmode(g: Nat, e: Nat, c: Nat, t: Nat, L: Nat, k: Nat, a: Nat) -> Real:
    return damp(g, e, c, t, L, k, a) if sh(g, e, c, a) == dsh(g, e, c, t, L, k) else 0

def DD(g: Nat, e: Nat, c: Nat, t: Nat, L: Nat, a: Nat, b: Nat) -> Real:
    return sum(dmode(g, e, c, t, L, k, a) * dmode(g, e, c, t, L, k, b) for k in range(nd(g, e, c, t, L)))

def M1(g: Nat, e: Nat, c: Nat, L: Nat, a: Nat, b: Nat) -> Real:
    return sum((1 + exp(dlogt(g, e, c, L, k))) * (amp(g, e, c, L, k, a) * amp(g, e, c, L, k, b)) for k in range(nq(g, e, c, L)))

def M2(g: Nat, e: Nat, c: Nat, L: Nat, a: Nat, b: Nat) -> Real:
    return sum((1 + 1 / exp(dlogt(g, e, c, L, k))) * (amp(g, e, c, L, k, a) * amp(g, e, c, L, k, b)) for k in range(nq(g, e, c, L)))

assert all(all(lp(g, e, c, a) < nl(g, e, c) and lh(g, e, c, a) < nl(g, e, c) for a in range(nch(g, e, c)))
           and all(psd(nch(g, e, c), lambda a, b: DD(g, e, c, 0, L, a, b) + DD(g, e, c, 1, L, a, b) - M1(g, e, c, L, a, b) - M2(g, e, c, L, a, b))
                   and all(0 < hov(g, e, c, dsh(g, e, c, t, L, k), dsh(g, e, c, t, L, k)) for t in range(2) for k in range(nd(g, e, c, t, L)))
                   for L in range(NL(g, e)))
           for g in range(NG()) for e in range(2) for c in range(nE(g, e) + 2))

def Cf(g: Nat, e: Nat, c: Nat, L: Nat, a: Nat, j: Nat) -> Real:
    return sum(amp(g, e, c, L, k, a) * fq(g, e, c, L, k, j) for k in range(nq(g, e, c, L)))

def GH(g: Nat, e: Nat, c: Nat, L: Nat, a: Nat, b: Nat) -> Real:
    return cc(lh(g, e, c, a), L, lp(g, e, c, a)) * pov(g, e, c, a, b) if lh(g, e, c, a) == lh(g, e, c, b) and lp(g, e, c, a) == lp(g, e, c, b) else 0

def GP(g: Nat, e: Nat, c: Nat, L: Nat, a: Nat, b: Nat) -> Real:
    return (cc(lp(g, e, c, a), L, lh(g, e, c, a)) * hov(g, e, c, sh(g, e, c, a), sh(g, e, c, b))
            if lh(g, e, c, a) == lh(g, e, c, b) and lp(g, e, c, a) == lp(g, e, c, b) else 0)

@table(NG(), 2, dim(1), dim(9), dim(9))
def WH(g: Nat, e: Nat, c: Nat, a: Nat, b: Nat) -> Real:
    return sum(GH(g, e, c, L, a, b) * (M1(g, e, c, L, a, b) - 2 * deg(lh(g, e, c, a)) * DD(g, e, c, 1, L, a, b)) for L in range(NL(g, e)))

@table(NG(), 2, dim(1), dim(9), dim(9))
def WP(g: Nat, e: Nat, c: Nat, a: Nat, b: Nat) -> Real:
    return sum(GP(g, e, c, L, a, b) * (2 * deg(lh(g, e, c, a)) * DD(g, e, c, 0, L, a, b) - M1(g, e, c, L, a, b)) for L in range(NL(g, e)))

@table(NG(), 2, dim(1), dim(9), dim(0) - 1, 2)
def TH(g: Nat, e: Nat, c: Nat, a: Nat, j: Nat, x: Nat) -> Real:
    return (sum(2 * cc(lh(g, e, c, a), L, lp(g, e, c, a)) * (Cf(g, e, c, L, a, j + x) * part(g, e, c, a, j)) for L in range(NL(g, e)))
            + sum(WH(g, e, c, a, b) * hole(g, e, c, sh(g, e, c, b), j) for b in range(nch(g, e, c))))

@table(NG(), 2, dim(1), dim(9), dim(0) - 1, 2)
def TP(g: Nat, e: Nat, c: Nat, a: Nat, j: Nat, x: Nat) -> Real:
    return (sum(-2 * cc(lp(g, e, c, a), L, lh(g, e, c, a)) * (Cf(g, e, c, L, a, j + x) * hole(g, e, c, sh(g, e, c, a), j)) for L in range(NL(g, e)))
            + sum(WP(g, e, c, a, b) * part(g, e, c, b, j) for b in range(nch(g, e, c))))

def cost(g: Nat, e: Nat, c: Nat) -> Real:
    return (sum(GH(g, e, c, L, a, b) * (2 * deg(lh(g, e, c, a))) ** 2 * DD(g, e, c, 1, L, a, b) * hov(g, e, c, sh(g, e, c, a), sh(g, e, c, b))
                for L in range(NL(g, e)) for a in range(nch(g, e, c)) for b in range(nch(g, e, c)))
            + sum(2 * deg(l) * sum(wd(g, j) * tri(pa(g, e, c, l, k, j, 0), pa(g, e, c, l, k, j, 1), pa(g, e, c, l, k, j, 0), pa(g, e, c, l, k, j, 1), 1, 1) for j in range(nn(g)))
                  for l in range(nl(g, e, c)) for k in range(npa(g, e, c, l))))

@table(NG(), 2, dim(1), dim(0))
def selfq(g: Nat, e: Nat, c: Nat, j: Nat) -> Real:
    return sum(fq(g, e, c, L, k, j) ** 2 for L in range(NL(g, e)) for k in range(nq(g, e, c, L)))

@table(NG(), 2, 2, dim(0))
def selfc(g: Nat, e: Nat, c: Nat, j: Nat) -> Real:
    return sum(fc(g, e, c, L, k, j) ** 2 for L in range(NL(g, e)) for k in range(nc(g, e, c, L)))

# ---- Energy inequality k says H >= trial + gain(k) + the sum over electrons of the potential with multipoles vv(k).
def uu(g: Nat, e: Nat, c: Nat, j: Nat) -> Real: ...
def da(g: Nat, e: Nat, c: Nat, j: Nat) -> Real: ...
def dshare(g: Nat, e: Nat, k: Nat, j: Nat) -> Real: ...
def depth(g: Nat, e: Nat, k: Nat) -> Real: ...
def dpar(g: Nat, e: Nat, i: Nat) -> Real: ...

# 0: the chemical potential. 1, 2: a quadratic above uu. 3, 4: a quadratic above lambda * depth. 5: the far slack. 6: the core radius.
# 7: the least repulsion that each further electron brings.
def par(g: Nat, e: Nat, i: Nat) -> Real:
    return abs(dpar(g, e, i))

@table(NG(), 2, dim(1) - 2)
def gain(g: Nat, e: Nat, k: Nat) -> Real:
    return -cost(g, e, k + 2) - sum(off(g, e, k + 2, L, m) ** 2 for L in range(NL(g, e)) for m in range(nq(g, e, k + 2, L))) - trial(g, zz(g + e))

@table(NG(), 2, dim(1) - 2, dim(2), dim(0))
def vv(g: Nat, e: Nat, k: Nat, L: Nat, j: Nat) -> Real:
    return (2 * sum(off(g, e, k + 2, L, m) * fq(g, e, k + 2, L, m, j) for m in range(nq(g, e, k + 2, L)))
            - (real(1) if L == 0 else 0) * (selfq(g, e, k + 2, j) + uu(g, e, k + 2, j)))

@table(NG(), 2, dim(1) - 2, dim(0))
def lk(g: Nat, e: Nat, k: Nat, j: Nat) -> Real:
    return lam(g, j) * abs(dshare(g, e, k, j)) / sum(abs(dshare(g, e, m, j)) for m in range(nE(g, e)))

def aa(g: Nat, e: Nat, c: Nat, j: Nat) -> Real:
    return 0 if c == 1 and j <= n1(g) + 1 else abs(da(g, e, c, j))

def chi(g: Nat, e: Nat, r: Real) -> Real:
    return par(g, e, 6) / max(min(r, Rn(g)), par(g, e, 6))

def wt(g: Nat, e: Nat, c: Nat, j: Nat) -> Real:
    return ww(g, j) if c == 0 else (0 if j <= n1(g) else abs(uu(g, e, 1, j))) if c == 1 else 1

# ---- The two-body inequalities: the kernel with multipoles half(i, j) + half(j, i) is at most (wt + wt) / distance.
def half(g: Nat, e: Nat, c: Nat, L: Nat, i: Nat, j: Nat) -> Real:
    return (sum(fq(g, e, 0, L, k, i) * fq(g, e, 0, L, k, j) for k in range(nq(g, e, 0, L))) + sum(fc(g, e, 0, L, k, i) * fc(g, e, 0, L, k, j) for k in range(nc(g, e, 0, L)))
            + (real(1) if L == 0 else 0) * aa(g, e, 0, i) - sum(lk(g, e, k, i) * vv(g, e, k, L, j) for k in range(nE(g, e))) if c == 0 else
            sum(fc(g, e, 1, L, k, i) * fc(g, e, 1, L, k, j) for k in range(nc(g, e, 1, L)))
            + (real(1) if L == 0 else 0) * (aa(g, e, 1, i) + (par(g, e, 3) * rr(g, i) ** 2 + par(g, e, 4)) * chi(g, e, rr(g, j - 1))) if c == 1 else
            2 * sum(fq(g, e, c, L, k, i) * fq(g, e, c, L, k, j) for k in range(nq(g, e, c, L))))

# The number of failures over a pair of cells. It cuts the range of the cosine up as far as needed.
def failures(g: Nat, e: Nat, c: Nat, i: Nat, j: Nat) -> Nat:
    @table(2, 2, NL(g, e))
    def kk(x: Nat, y: Nat, L: Nat) -> Real:
        return half(g, e, c, L, i + x, j + y) + half(g, e, c, L, j + y, i + x)
    @table(2, 2)
    def ke(x: Nat, y: Nat) -> Real:
        return sum(abs(kk(x, y, L)) * curv(L) for L in range(NL(g, e)))
    @table(2, 2)
    def ph(x: Nat, y: Nat) -> Real:
        return wt(g, e, c, i + x) + wt(g, e, c, j + y)
    @table(2, 2)
    def sq(x: Nat, y: Nat) -> Real:
        return rr(g, i + x) ** 2 + rr(g, j + y) ** 2
    @table(2, 2)
    def pr(x: Nat, y: Nat) -> Real:
        return 2 * rr(g, i + x) * rr(g, j + y)
    low = min(wt(g, e, c, i), wt(g, e, c, i + 1)) + min(wt(g, e, c, j), wt(g, e, c, j + 1))
    def bad(k: Nat, s: Nat) -> Nat:
        @table(2, 2, 2)
        def D(x: Nat, y: Nat, z: Nat) -> Real:
            return sq(x, y) - pr(x, y) * leg(1, k + z * s)
        top = max(max(D(0, 0, 0), D(0, 1, 0)), max(D(1, 0, 0), D(1, 1, 0)))
        u = sqrt(2 / (top + D(0, 0, 1)))
        u3 = u ** 3 / 2
        base = 1.5 * u - top * u3
        slope = low * u3
        bend = real(s * s) / 524288
        return sum(0 if sum(kk(x, y, L) * leg(L, k + z * s) for L in range(NL(g, e))) + ke(x, y) * bend <= ph(x, y) * base + slope * (top - D(x, y, z)) else 1
                   for x in range(2) for y in range(2) for z in range(2))
    return sum(0 if bad(a * 32, 32) == 0 else
               sum(0 if bad(a * 32 + b * 8, 8) == 0 else sum(bad(a * 32 + b * 8 + d * 2, 2) for d in range(4)) for b in range(4)) for a in range(16))

# ---- The one-body inequalities.
@table(NG(), 2, dim(1), dim(0) - 1, 2)
def Ud(g: Nat, e: Nat, c: Nat, j: Nat, x: Nat) -> Real:
    return (uu(g, e, 0, j + x) + sum(gain(g, e, k) * lk(g, e, k, j + x) for k in range(nE(g, e))) - dpar(g, e, 0)
            - sum(deg(l) * (2 * vj(g, 2, l, k, j, x) + er(g, 2, l, k, j)) for l in range(4) for k in range(cnt(g, 2, l))) if c == 0 else uu(g, e, c, j + x))

def VV(g: Nat, e: Nat, c: Nat, l: Nat, j: Nat, x: Nat) -> Real:
    dw = wt(g, e, c, j + 1) - wt(g, e, c, j)
    return (Ud(g, e, c, j, x) - zz(g + e) * (wt(g, e, c, j + x) * (1 / rr(g, j + x)) + abs(dw * (1 / rr(g, j + 1) - 1 / rr(g, j))) / 4)
            + real(l) * (real(l) + 1) / 2 * (wt(g, e, c, j + x) * ((3 * mid(g, j) - 2 * rr(g, j + x)) / mid(g, j) ** 3) - abs(dw * (-2 * hh(g, j) / mid(g, j) ** 3)) / 4))

def stiff(h: Real, w: Real, V0: Real, V1: Real) -> Real:
    return (w + min(min(V0, V1), 0) * h ** 2) / 2

def pick(p: Nat, a: Real, b: Real, c: Real, d: Real) -> Real:
    return a if p == 0 else b if p == 1 else c if p == 2 else d

# A lower bound on a cell's energy, in terms of the left value, the two moments and the right value.
def element(h: Real, w0: Real, w1: Real, V0: Real, V1: Real, p: Nat, q: Nat) -> Real:
    a0 = stiff(h, w0, V0, V1)
    a1 = stiff(h, w1, V0, V1)
    return (((a0 + a1) / 2 * pick(p, -1, 0, 0, 1) * pick(q, -1, 0, 0, 1) + (a1 - a0) * pick(p, -1, 0, 0, 1) * pick(q, 1, -2 / h, -2 / h, 1)
             + min(a0, a1) * (3 * pick(p, 1, -2 / h, -2 / h, 1) * pick(q, 1, -2 / h, -2 / h, 1) + 5 * pick(p, -1, 6 / h, -6 / h, 1) * pick(q, -1, 6 / h, -6 / h, 1))) / h
            + (w1 - w0) / (4 * h) * pick(p, -1, 0, 0, 1) * pick(q, 1, 0, 0, 1)
            + pick(p, 0, 1 / h, 1 / h, 0) * pick(q, 0, (3 * V0 - V1) / 2, (3 * V1 - V0) / 2, 0))

def loc(g: Nat, e: Nat, c: Nat, l: Nat, j: Nat, p: Nat, q: Nat) -> Real:
    return ((0 if p != q else wt(g, e, c, 0) * (1 / rr(g, 1) - (zz(g + e) + 1)) / 2 if p == 3 else 1000000000000) if j == 0 else
            element(hh(g, j), wt(g, e, c, j), wt(g, e, c, j + 1), VV(g, e, c, l, j, 0), VV(g, e, c, l, j, 1), p, q))

def Xq(g: Nat, e: Nat, c: Nat, l: Nat, i: Nat, x: Nat, j: Nat, y: Nat) -> Real:
    return (sum(pa(g, e, c, l, k, i, x) * pa(g, e, c, l, k, j, y) for k in range(npa(g, e, c, l)))
            - sum(TH(g, e, c, a, i, x) * hole(g, e, c, sh(g, e, c, a), j) if lh(g, e, c, a) == l else 0 for a in range(nch(g, e, c)))
            - sum(TP(g, e, c, a, i, x) * part(g, e, c, a, j) if lp(g, e, c, a) == l else 0 for a in range(nch(g, e, c))))

def XX(g: Nat, e: Nat, c: Nat, l: Nat, i: Nat, x: Nat, j: Nat, y: Nat) -> Real:
    return (Xq(g, e, c, l, i, x, j, y) + (sum(xk(g, 2, m, k, l, i, x, j, y) for m in range(4) for k in range(cnt(g, 2, m))) if c == 0 else 0)
            if l < nl(g, e, c) else 0)

def entry(g: Nat, e: Nat, c: Nat, l: Nat, a: Nat, b: Nat) -> Real:
    return ((sum((loc(g, e, c, l, j, a - 3 * j, b - 3 * j) if 3 * j <= b and b < 3 * j + 4 else 0) if 3 * j <= a and a < 3 * j + 4 else 0 for j in range(nn(g)))
             if a < b + 4 and b < a + 4 else 0)
            + (0 if a % 3 == 0 else 0 if b % 3 == 0 else XX(g, e, c, l, a // 3, a % 3 - 1, b // 3, b % 3 - 1))
            - ((3 / 4 * (cub(g) if c == 0 else 0) * Rn(g) ** 2 if b == 3 * nn(g) else 0) if a == 3 * nn(g) else 0))

def farU(g: Nat, e: Nat, j: Nat) -> Real:
    return NE() * aa(g, e, 1, j) - selfc(g, e, 1, j) - (par(g, e, 1) * rr(g, j) ** 2 + par(g, e, 2))

assert zz(NG()) <= 0 and all(0 <= zz(g) for g in range(NG() + 1))

# The balance: the multiplier inequality is violated.
assert all(show(cost(g, e, 0) + 2 * sum(deg(l) * hone(g, 2, l, k, zz(g + e)) for l in range(4) for k in range(cnt(g, 2, l)))) < (real(NE()) + 1) * dpar(g, e, 0)
           and 0 <= dpar(g, e, 0) + par(g, e, 7)
           and 0 < NL(g, e) and all(l + KX(g, 2) <= nl(g, e, 0) for l in range(4) for k in range(cnt(g, 2, l)))
           and all(0 < sum(abs(dshare(g, e, m, j)) for m in range(nE(g, e))) or lam(g, j) == 0 for j in range(nn(g) + 1))
           and cub(g) * (zz(g + e) + 1.5 / Rn(g)) <= par(g, e, 1) + sum(gain(g, e, k) * (lk(g, e, k, nn(g)) / Rn(g) ** 2) for k in range(nE(g, e)))
           for g in range(NG()) for e in range(2))

# The added orbitals fit under the weight phi - lambda.
assert all(sum(abs(sum(wd(g, j) * tri(orb(g, 2, l, k, j), orb(g, 2, l, k, j + 1), orb(g, 2, l, m, j), orb(g, 2, l, m, j + 1),
                                      1 / (ww(g, j) - lam(g, j)), 1 / (ww(g, j + 1) - lam(g, j + 1))) for j in range(nn(g)))) for m in range(cnt(g, 2, l))) < 1
           for g in range(NG()) for l in range(4) for k in range(cnt(g, 2, l)))

# Configurations with an electron outside the grid, which are scaled into it.
assert all(0 < par(g, e, 6)
           and (par(g, e, 3) + par(g, e, 4) / rr(g, n1(g)) ** 2) * (1 + 3 * par(g, e, 6) / rr(g, n1(g))) <= cub(g)
           and all(sum(abs(vv(g, e, k, L, j + x)) for L in range(NL(g, e))) <= abs(depth(g, e, k)) * chi(g, e, rr(g, j + 1))
                   for k in range(nE(g, e)) for j in range(nn(g)) for x in range(2))
           and all(uu(g, e, 0, j + x) <= par(g, e, 1) * (rr(g, j + x) ** 2 - hh(g, j) ** 2 / 4) + par(g, e, 2)
                   and sum(abs(depth(g, e, k)) * lk(g, e, k, j + x) for k in range(nE(g, e))) <= par(g, e, 3) * (rr(g, j + x) ** 2 - hh(g, j) ** 2 / 4) + par(g, e, 4)
                   and (j < n1(g) or wt(g, e, 1, j + x) <= cub(g) * (mid(g, j) ** 2 * (3 * rr(g, j + x) - 2 * mid(g, j))))
                   for j in range(nn(g)) for x in range(2))
           and sum(abs(depth(g, e, k)) * (lk(g, e, k, nn(g)) / Rn(g) ** 2) for k in range(nE(g, e))) <= par(g, e, 3)
           and all(uu(g, e, 0, j) + selfq(g, e, 0, j) + selfc(g, e, 0, j) <= NE() * aa(g, e, 0, j)
                   and (n1(g) < j or uu(g, e, 0, j) + selfq(g, e, 0, j) + selfc(g, e, 0, j) <= par(g, e, 2))
                   and (j < n1(g) or cub(g) * rr(g, j) ** 3 <= ww(g, j))
                   and -par(g, e, 5) <= farU(g, e, j) and par(g, e, 7) <= (real(NE()) + 1) * aa(g, e, 0, j) for j in range(nn(g) + 1))
           and NE() * par(g, e, 5) <= farU(g, e, nn(g)) and par(g, e, 5) + par(g, e, 7) <= aa(g, e, 1, nn(g))
           for g in range(NG()) for e in range(2))

assert all(c == 1 or (0 <= wt(g, e, c, 0) + rr(g, 1) * (min(Ud(g, e, c, 0, 0), Ud(g, e, c, 0, 1)) - wt(g, e, c, 0) * (zz(g + e) + 1) ** 2 / 2)
                      and zz(g + e) * wt(g, e, c, nn(g)) / Rn(g) + 1.5 * (cub(g) if c == 0 else 0) * Rn(g) <= Ud(g, e, c, nn(g) - 1, 1)
                      and all(j == 0 or 0 <= stiff(hh(g, j), wt(g, e, c, j + x), VV(g, e, c, l, j, 0), VV(g, e, c, l, j, 1))
                              for l in range(nl(g, e, c) + 1) for j in range(nn(g)) for x in range(2))
                      and all(psd(3 * nn(g) + 1, lambda a, b: entry(g, e, c, l, a, b)) for l in range(nl(g, e, c) + 1)))
           for g in range(NG()) for e in range(2) for c in range(nE(g, e) + 2))

assert all((c == 1 and j <= n1(g)) or all(failures(g, e, c, i, j) == 0 for i in range(j + 1))
           for g in range(NG()) for e in range(2) for c in range(nE(g, e) + 2) for j in range(nn(g)))

assert NE() == 10 and 8.54564999 <= zz(0)
```

The certificate's arrays, by value or by size: NE = 10; NG = 2; zz = [8.54565, 7.15374, 0.0]; nn = [859, 340]; n1 = [678, 257]; KX = [[3, 3, 3], [3, 3, 3]]; opn = [[1, 1, 0, 2], [0, 1, 0, 3]]; dlogh: 2 × 861; dlogw: 2 × 861; dlam: 2 × 861; cub = [0.0451606342797849, 0.048885548875165455]; cnt = [[[3, 1, 0, 0], [2, 1, 0, 0], [2, 0, 0, 0]], [[4, 1, 0, 0], [3, 0, 0, 0], [0, 0, 0, 0]]]; dorb: 2 × 3 × 4 × 4 × 861; nE = [[4, 1], [0, 0]]; NL = [[9, 6], [8, 8]]; dfirst: 2 × 2 × 861; dpar: 2 × 2 × 8; depth: 2 × 2 × 6; dshare: 2 × 2 × 6 × 861; nl = [[[6, 0, 6, 6, 6, 6], [4, 0, 4, 0, 0, 0]], [[2, 0, 0, 0, 0, 0], [2, 0, 0, 0, 0, 0]]]; nch = [[[160, 0, 64, 64, 64, 64], [36, 0, 34, 0, 0, 0]], [[0, 0, 0, 0, 0, 0], [0, 0, 0, 0, 0, 0]]]; sh: 2 × 2 × 6 × 160; lp: 2 × 2 × 6 × 160; ls: 2 × 2 × 6 × 8; npa: 2 × 2 × 6 × 7; dspline: 2 × 2 × 6 × 861 × 4; hole: 2 × 2 × 6 × 8 × 861; dpart: 2 × 2 × 6 × 160 × 861; uu: 2 × 2 × 6 × 861; da: 2 × 2 × 6 × 861; pa: 2 × 2 × 6 × 6 × 3 × 859 × 2; nq: 2 × 2 × 6 × 9; nc: 2 × 2 × 6 × 9; dq: 2 × 2 × 6 × 9 × 54 × 34; dc: 2 × 2 × 6 × 9 × 34 × 34; doff: 2 × 2 × 6 × 9 × 54; amp: 2 × 2 × 6 × 9 × 54 × 160; dlogt: 2 × 2 × 6 × 9 × 54; nd: 2 × 2 × 6 × 2 × 9; dsh: 2 × 2 × 6 × 2 × 9 × 160; damp: 2 × 2 × 6 × 2 × 9 × 160 × 160; dim = [861, 6, 9, 7, 4, 3, 54, 34, 8, 160].

The calls to `show` printed:

```text
[-23.05536354045369486394368 +/- 1.46e-15]
[-19.45248629684167030254316 +/- 1.12e-15]
[6.521868187326079719517979 +/- 2.99e-17]
0
```

## Proof

Comments that start with `-->` or `/->` are Lean's own output: what is new in the first goal and its hypotheses before the next tactic, apart from very long entries. In them, … is a subterm that hasn't changed since that goal or hypothesis was last shown.

```lean
/-! # The multiplier argument of Benguria and Lieb, with general weights and the Pauli principle

`solver/README.md` gives the argument in words. Nothing before `main` depends on the number of electrons. -/

open MeasureTheory Finset Filter Topology Function Numerics
set_option autoImplicit false
noncomputable section
namespace MB

/-! ## Calculus and integrability -/

section LB
variable {α β γ : Type*} [NormedAddCommGroup α] [MeasurableSpace α] [NormedAddCommGroup β] [MeasurableSpace β]
  [NormedAddCommGroup γ] [MeasurableSpace γ]

/-- Measurable, and bounded on bounded sets. -/
@[fun_prop] structure LB (f : α → β) : Prop where
  meas : Measurable f
  bdd : ∀ R, ∃ C, ∀ x, ‖x‖ ≤ R → ‖f x‖ ≤ C

@[fun_prop] lemma LB.id : LB fun x : α => x := ⟨measurable_id, fun R => ⟨R, fun _ h => h⟩⟩
@[fun_prop] lemma LB.const (c : β) : LB fun _ : α => c := ⟨measurable_const, fun _ => ⟨_, fun _ _ => le_rfl⟩⟩
@[fun_prop] lemma LB.comp {f : β → γ} {g : α → β} (hf : LB f) (hg : LB g) : LB fun x => f (g x) :=
  ⟨hf.1.comp hg.1, fun R => by
    --> ⊢ ∃ C, ∀ (x : α), ‖x‖ ≤ R → ‖f (g x)‖ ≤ C
    obtain ⟨C, h⟩ := hg.2 R; obtain ⟨D, k⟩ := hf.2 C; /-> C : ℝ;  h : ∀ (x : α), ‖x‖ ≤ R → ‖g x‖ ≤ C;  D : ℝ;  k : ∀ (x : β), ‖x‖ ≤ C → ‖f x‖ ≤ D -/ exact ⟨D, fun x hx => k _ (h x hx)⟩⟩
@[fun_prop] lemma LB.prodMk {f : α → β} {g : α → γ} (hf : LB f) (hg : LB g) : LB fun x => (f x, g x) :=
  ⟨hf.1.prodMk hg.1, fun R => by
    --> ⊢ ∃ C, ∀ (x : α), ‖x‖ ≤ R → ‖(f x, g x)‖ ≤ C
    obtain ⟨C, h⟩ := hf.2 R; obtain ⟨D, k⟩ := hg.2 R; /-> C : ℝ;  h : ∀ (x : α), ‖x‖ ≤ R → ‖f x‖ ≤ C;  D : ℝ;  k : ∀ (x : α), ‖x‖ ≤ R → ‖g x‖ ≤ D -/ exact ⟨max C D, fun x hx => max_le_max (h x hx) (k x hx)⟩⟩
@[fun_prop] lemma LB.fst {f : α → β × γ} (hf : LB f) : LB fun x => (f x).1 :=
  LB.comp ⟨measurable_fst, fun R => ⟨R, fun x h => (norm_fst_le x).trans h⟩⟩ hf
@[fun_prop] lemma LB.snd {f : α → β × γ} (hf : LB f) : LB fun x => (f x).2 :=
  LB.comp ⟨measurable_snd, fun R => ⟨R, fun x h => (norm_snd_le x).trans h⟩⟩ hf
@[fun_prop] lemma LB.cont [ProperSpace α] [OpensMeasurableSpace α] [BorelSpace β] {f : α → β} (h : Continuous f) : LB f := …  -- left out, as it's much like another proof
variable {f g : α → ℝ}
@[fun_prop] lemma LB.add (hf : LB f) (hg : LB g) : LB fun x => f x + g x := (LB.cont continuous_add).comp (hf.prodMk hg)
@[fun_prop] lemma LB.sub (hf : LB f) (hg : LB g) : LB fun x => f x - g x := (LB.cont continuous_sub).comp (hf.prodMk hg)
@[fun_prop] lemma LB.mul (hf : LB f) (hg : LB g) : LB fun x => f x * g x := (LB.cont continuous_mul).comp (hf.prodMk hg)
@[fun_prop] lemma LB.neg (hf : LB f) : LB fun x => -f x := (LB.cont continuous_neg).comp hf
@[fun_prop] lemma LB.abs (hf : LB f) : LB fun x => |f x| := (LB.cont continuous_abs).comp hf
@[fun_prop] lemma LB.pow (hf : LB f) (n : ℕ) : LB fun x => f x ^ n := (LB.cont (continuous_pow n)).comp hf
@[fun_prop] lemma LB.div (hf : LB f) (c : ℝ) : LB fun x => f x / c := hf.mul (LB.const c⁻¹)
@[fun_prop] lemma LB.sum {ι : Type*} (s : Finset ι) {f : ι → α → ℝ} (h : ∀ i, LB (f i)) : LB fun x => ∑ i ∈ s, f i x := …  -- left out, as it's much like another proof

/-- Bounded and measurable, with bounded support. -/
structure BM (f : α → ℝ) : Prop where
  lb : LB f
  supp : ∃ B, ∀ x, f x ≠ 0 → ‖x‖ ≤ B

lemma BM.of (hg : BM g) (hf : LB f) (h : ∀ x, g x = 0 → f x = 0) : BM f :=
  ⟨hf, hg.2.imp fun _ k x hx => k x (mt (h x) hx)⟩
lemma BM.mul (hf : BM f) (hg : LB g) : BM fun x => f x * g x := hf.of (hf.1.mul hg) (by simp_all)
lemma BM.lmul (hf : BM f) (hg : LB g) : BM fun x => g x * f x := hf.of (hg.mul hf.1) (by simp_all)
lemma BM.add (hf : BM f) (hg : BM g) : BM fun x => f x + g x := by
  obtain ⟨B, h⟩ := hf.2; obtain ⟨C, k⟩ := hg.2
  --> B : ℝ;  h : ∀ (x : α), f x ≠ 0 → ‖x‖ ≤ B;  C : ℝ;  k : ∀ (x : α), g x ≠ 0 → ‖x‖ ≤ C
  refine ⟨hf.1.add hg.1, max B C, fun x hx => ?_⟩
  --> x : α;  hx : f x + g x ≠ 0  ⊢ ‖x‖ ≤ max B C
  by_cases e : f x = 0
  --> e : f x = 0
  · exact le_max_of_le_right (k x (by simpa [e] using hx))
  --> e : ¬f x = 0
  · exact le_max_of_le_left (h x e)
lemma BM.bdd (hf : BM f) : ∃ C, ∀ x, ‖f x‖ ≤ C := by
  obtain ⟨B, h⟩ := hf.2; obtain ⟨C, k⟩ := hf.1.2 B
  --> B : ℝ;  h : ∀ (x : α), f x ≠ 0 → ‖x‖ ≤ B;  C : ℝ;  k : ∀ (x : α), ‖x‖ ≤ B → ‖f x‖ ≤ C
  refine ⟨max C 0, fun x => ?_⟩
  --> x : α  ⊢ ‖f x‖ ≤ max C 0
  by_cases e : f x = 0
  --> e : f x = 0
  · simp [e]
  --> e : ¬f x = 0
  · exact le_max_of_le_left (k x (h x e))
lemma BM.prod {g : β → ℝ} (hf : BM f) (hg : BM g) : BM fun p : α × β => f p.1 * g p.2 := by
  obtain ⟨h1, B, h⟩ := hf; obtain ⟨h2, C, k⟩ := hg
  --> h1 : LB f;  B : ℝ;  h : ∀ (x : α), f x ≠ 0 → ‖x‖ ≤ B;  h2 : LB g;  C : ℝ
  --> k : ∀ (x : β), g x ≠ 0 → ‖x‖ ≤ C
  exact ⟨by fun_prop, max B C, fun x hx => max_le_max (h _ (left_ne_zero_of_mul hx)) (k _ (right_ne_zero_of_mul hx))⟩
variable (α) in
def BMs : Submodule ℝ (α → ℝ) where
  carrier := {f | BM f}
  add_mem' := BM.add
  zero_mem' := ⟨LB.const 0, 0, by simp⟩
  smul_mem' c _ h := BM.lmul h (LB.const c)
variable [ProperSpace α] [OpensMeasurableSpace α] {μ : Measure α}
lemma BM.mulLI (hf : BM f) (hg : LocallyIntegrable g μ) : Integrable (fun x => f x * g x) μ := by
  obtain ⟨B, h⟩ := hf.2; obtain ⟨C, k⟩ := hf.bdd
  --> B : ℝ;  h : ∀ (x : α), f x ≠ 0 → ‖x‖ ≤ B;  C : ℝ;  k : ∀ (x : α), ‖f x‖ ≤ C
  refine IntegrableOn.integrable_of_forall_notMem_eq_zero (s := Metric.closedBall 0 B) ?_ fun x hx => ?_
  --> ⊢ IntegrableOn (fun x => f x * g x) (Metric.closedBall 0 B) μ
  · exact (hg.integrableOn_isCompact (isCompact_closedBall _ _)).bdd_mul hf.1.1.aestronglyMeasurable (.of_forall k)
  --> x : α;  hx : x ∉ Metric.closedBall 0 B  ⊢ f x * g x = 0
  · by_contra e; /-> e : ¬f x * g x = 0  ⊢ False -/ exact hx (by simpa using h x (left_ne_zero_of_mul e))
lemma BM.int [IsLocallyFiniteMeasure μ] (hf : BM f) : Integrable f μ := by
  simpa using hf.mulLI (locallyIntegrable_const (μ := μ) (1 : ℝ))
lemma BM.sq (hf : BM f) : BM fun x => f x ^ 2 := hf.of (hf.1.pow 2) (by simp)
lemma LB.int [IsFiniteMeasure μ] (hf : LB f) {R} (h : ∀ᵐ x ∂μ, ‖x‖ ≤ R) : Integrable f μ := by
  obtain ⟨C, k⟩ := hf.2 R
  --> C : ℝ;  k : ∀ (x : α), ‖x‖ ≤ R → ‖f x‖ ≤ C
  exact .of_bound hf.1.aestronglyMeasurable C (h.mono k)
lemma LB.ii {f : ℝ → ℝ} (hf : LB f) {a b : ℝ} : IntervalIntegrable f volume a b := by
  have this (a b : ℝ) : IntegrableOn f (Set.Ioc a b) :=
    hf.int (R := max |a| |b|) ((ae_restrict_mem measurableSet_Ioc).mono fun x h => abs_le_max_abs_abs h.1.le h.2)
  exact ⟨this _ _, this _ _⟩
end LB

section Calculus
variable {E F : Type} [NormedAddCommGroup E] [NormedSpace ℝ E] [NormedAddCommGroup F] [NormedSpace ℝ F] {f g : E → ℝ}
notation "Sm" => ContDiff ℝ (⊤ : ℕ∞)
def Dv (v : E) (f : E → ℝ) (x : E) : ℝ := fderiv ℝ f x v
lemma smd (h : Sm f) (x) : HasFDerivAt f (fderiv ℝ f x) x := (h.differentiable (by simp) x).hasFDerivAt
lemma smDv (h : Sm f) (v : E) : Sm (Dv v f) := (h.fderiv_right (by simp)).clm_apply contDiff_const
lemma Dv_add (hf : Sm f) (hg : Sm g) (v) : Dv v (fun x => f x + g x) = fun x => Dv v f x + Dv v g x := by
  ext x; /-> x : E  ⊢ Dv v (fun x => f x + g x) x = Dv v f x + Dv v g x -/ exact congr($(((smd hf x).add (smd hg x)).fderiv) v)
lemma Dv_mul (hf : Sm f) (hg : Sm g) (v) : Dv v (fun x => f x * g x) = fun x => f x * Dv v g x + g x * Dv v f x := by
  ext x; /-> x : E  ⊢ Dv v (fun x => f x * g x) x = f x * Dv v g x + g x * Dv v f x -/ exact congr($(((smd hf x).mul (smd hg x)).fderiv) v)
@[simp] lemma Dv_const (c : ℝ) (v : E) : Dv v (fun _ => c) = fun _ => 0 := by ext x; /-> x : E  ⊢ Dv v (fun x => c) x = 0 -/ simp [Dv]
lemma Dv_cmul (hf : Sm f) (c : ℝ) (v) : Dv v (fun x => c * f x) = fun x => c * Dv v f x := by
  simp [Dv_mul contDiff_const hf]
lemma Dv_line (hf : Sm f) (x v : E) (t : ℝ) : HasDerivAt (fun t : ℝ => f (x + t • v)) (Dv v f (x + t • v)) t :=
  (smd hf _).comp_hasDerivAt t (by simpa using ((hasDerivAt_id t).smul_const v).const_add x)
lemma Dv_comp (hf : Sm f) {A : F → E} (hA : Sm A) {v w} (h : ∀ x (t : ℝ), A (x + t • v) = A x + t • w) :
    Dv v (fun x => f (A x)) = fun x => Dv w f (A x) := by
  ext x
  --> x : F  ⊢ Dv v (fun x => f (A x)) x = Dv w f (A x)
  have h1 := Dv_line (f := fun x => f (A x)) (hf.comp hA) x v 0
  --> h1 : HasDerivAt (fun t => f (A (x + t • v))) (Dv v (fun x => f (A x)) (x + 0 • v)) 0
  simp only [h] at h1
  --> h1 : HasDerivAt (fun t => f (A x + t • w)) (Dv v (fun x => f (A x)) (x + 0 • v)) 0
  simpa using h1.unique (Dv_line hf _ _ 0)

/-- Differentiation under the integral sign. -/
lemma param [FiniteDimensional ℝ E] {μ : Measure Space} {u : Space → ℝ} (hu : Integrable u μ) {B}
    (hB : ∀ᵐ y ∂μ, u y ≠ 0 → ‖y‖ ≤ B) {G : E → Space → ℝ} (hG : Sm fun p : E × Space => G p.1 p.2) :
    Sm (fun x => ∫ y, u y * G x y ∂μ) ∧ ∀ v x, Dv v (fun x => ∫ y, u y * G x y ∂μ) x = ∫ y, u y * Dv v (G · y) x ∂μ := by
  have bd {V : Type} [NormedAddCommGroup V] [NormedSpace ℝ V] [SecondCountableTopology V] (H : E × Space → V) (hH : Continuous H) (x) :
      Integrable (fun y => u y • H (x, y)) μ ∧ ∃ C, ∀ᵐ y ∂μ, ∀ z ∈ Metric.closedBall x 1, ‖u y • H (z, y)‖ ≤ ‖u y‖ * C := by
    obtain ⟨C, hC⟩ := ((isCompact_closedBall x 1).prod (isCompact_closedBall (0 : Space) B)).exists_bound_of_continuousOn hH.continuousOn
    --> C : ℝ;  hC : ∀ x_1 ∈ Metric.closedBall x 1 ×ˢ Metric.closedBall 0 B, ‖H x_1‖ ≤ C
    have : ∀ᵐ y ∂μ, ∀ z ∈ Metric.closedBall x 1, ‖u y • H (z, y)‖ ≤ ‖u y‖ * C := hB.mono fun y hy z hz => by
      --> y : Space;  hy : u y ≠ 0 → ‖y‖ ≤ B;  z : E;  hz : z ∈ Metric.closedBall x 1
      by_cases e : u y = 0
      --> e : u y = 0
      · simp [e]
      --> e : ¬u y = 0
      · rw [norm_smul]; gcongr; /-> ⊢ ‖H (z, y)‖ ≤ C -/ exact hC _ ⟨hz, by simpa using hy e⟩
    exact ⟨(hu.norm.mul_const C).mono' (hu.1.smul (Continuous.aestronglyMeasurable (by fun_prop))) (this.mono fun y h => h x (by simp)), C, this⟩
  have sd {G : E → Space → ℝ} (hG : Sm fun p : E × Space => G p.1 p.2) : Sm fun p : E × Space => fderiv ℝ (G · p.2) p.1 :=
    ContDiff.fderiv (f := fun (p : E × Space) z => G z p.2) (m := (⊤ : ℕ∞)) (hG.comp (contDiff_snd.prodMk contDiff_fst.snd)) contDiff_fst (by simp)
  have key {G : E → Space → ℝ} (hG : Sm fun p : E × Space => G p.1 p.2) (x) : DifferentiableAt ℝ (fun x => ∫ y, u y * G x y ∂μ) x ∧
      ∀ v, fderiv ℝ (fun x => ∫ y, u y * G x y ∂μ) x v = ∫ y, u y * Dv v (G · y) x ∂μ := by
    obtain ⟨i1, C, hC⟩ := bd _ (sd hG).continuous x
    --> i1 : Integrable (fun y => u y • fderiv ℝ (fun x_1 => G x_1 (x, y).2) (x, y).1) μ;  C : ℝ
    --> hC : ∀ᵐ (y : Space) ∂μ, ∀ z ∈ Metric.closedBall x 1, ‖u y • fderiv ℝ (fun x => G x (z, y).2) (z, y).1‖ ≤ ‖u y‖ * C
    have := hasFDerivAt_integral_of_dominated_of_fderiv_le (F := fun x y => u y * G x y) (F' := fun x y => u y • fderiv ℝ (G · y) x)
      (Metric.closedBall_mem_nhds x one_pos) (.of_forall fun z => (bd _ hG.continuous z).1.1) (bd _ hG.continuous x).1 i1.1 hC (hu.norm.mul_const C)
      (.of_forall fun y z _ => (smd (f := (G · y)) (hG.comp (contDiff_id.prodMk contDiff_const)) z).const_mul (u y))
    --> this : HasFDerivAt (fun x => ∫ (a : Space), u a * G x a ∂μ) (∫ (a : Space), u a • fderiv ℝ (fun x => G x a) x ∂μ) x
    exact ⟨this.differentiableAt, fun v => by rw [this.fderiv, ContinuousLinearMap.integral_apply i1]; /-> v : E  ⊢ ∫ (x_1 : Space), (u x_1 • fderiv ℝ (fun x_2 => G x_2 (x, x_1).2) (x, x_1).1) v ∂μ = … -/ rfl⟩
  refine ⟨contDiff_infty.2 fun n => ?_, fun v x => (key hG x).2 v⟩
  --> n : ℕ  ⊢ ContDiff ℝ ↑n fun x => ∫ (y : Space), u y * G x y ∂μ
  induction n generalizing G with
  --> ⊢ ContDiff ℝ ↑0 fun x => ∫ (y : Space), u y * G x y ∂μ
  | zero => exact contDiff_zero.2 (Differentiable.continuous (𝕜 := ℝ) fun x => (key hG x).1)
  | succ n ih =>
    --> ih : ∀ {G : E → Space → ℝ}, (ContDiff ℝ ↑⊤ fun p => G p.1 p.2) → ContDiff ℝ ↑n fun x => ∫ (y : Space), u y * G x y ∂μ
    --> ⊢ ContDiff ℝ ↑(n + 1) fun x => ∫ (y : Space), u y * G x y ∂μ
    push_cast
    --> ⊢ ContDiff ℝ (↑n + 1) fun x => ∫ (y : Space), u y * G x y ∂μ
    refine contDiff_succ_iff_fderiv_apply.2 ⟨fun x => (key hG x).1, by simp, fun v => ?_⟩
    --> v : E  ⊢ ContDiff ℝ ↑n fun x => (fderiv ℝ (fun x => ∫ (y : Space), u y * G x y ∂μ) x) v
    simp only [fun x => (key hG x).2 v]
    --> ⊢ ContDiff ℝ ↑n fun x => ∫ (y : Space), u y * Dv v (fun x => G x y) x ∂μ
    exact ih (G := fun x y => Dv v (G · y) x) ((sd hG).clm_apply contDiff_const)

/-- Smooth, with compact support. -/
structure Tst (f : E → ℝ) : Prop where
  sm : Sm f
  cs : HasCompactSupport f
lemma Tst.dv (h : Tst f) (v) : Tst (Dv v f) := ⟨smDv h.1 v, h.2.fderiv_apply ℝ v⟩
lemma Tst.add (hf : Tst f) (hg : Tst g) : Tst fun x => f x + g x := ⟨hf.1.add hg.1, hf.2.add hg.2⟩
lemma Tst.lmul (hf : Tst f) (hg : Sm g) : Tst fun x => g x * f x := ⟨hg.mul hf.1, hf.2.mul_left⟩
lemma Tst.cmul (hf : Tst f) (c : ℝ) : Tst fun x => c * f x := hf.lmul contDiff_const
lemma Tst.supp (h : Tst f) : ∃ B, ∀ x, f x ≠ 0 → ‖x‖ ≤ B :=
  h.2.isCompact.isBounded.exists_norm_le.imp fun _ k x hx => k x (subset_tsupport _ hx)
variable (E) in
def Ts : Submodule ℝ (E → ℝ) where
  carrier := {f | Tst f}
  add_mem' := Tst.add
  zero_mem' := ⟨contDiff_const, .zero⟩
  smul_mem' c _ h := Tst.cmul h c
variable [FiniteDimensional ℝ E]
lemma Tst.of (h : Sm f) (B) (k : ∀ x, f x ≠ 0 → ‖x‖ ≤ B) : Tst f :=
  ⟨h, .intro (isCompact_closedBall 0 B) fun x hx => by by_contra e; /-> e : ¬f x = 0  ⊢ False -/ exact hx (by simpa using k x e)⟩
lemma Tst.comp {f : F → ℝ} (h : Tst f) {A : E → F} (hA : Sm A) (k : ∀ x, ‖x‖ ≤ ‖A x‖) : Tst fun x => f (A x) := by
  obtain ⟨B, hB⟩ := h.supp
  --> B : ℝ;  hB : ∀ (x : F), f x ≠ 0 → ‖x‖ ≤ B
  exact .of (h.1.comp hA) B fun x hx => (k x).trans (hB _ hx)
variable [MeasurableSpace E] [BorelSpace E]
lemma smLB (h : Sm f) : LB f := .cont h.continuous
lemma Tst.bm (h : Tst f) : BM f := ⟨smLB h.1, h.supp⟩
lemma ibp {μ : Measure E} [μ.IsAddHaarMeasure] (hf : Tst f) (hg : Sm g) (v) : ∫ x, f x * Dv v g x ∂μ = -∫ x, Dv v f x * g x ∂μ :=
  integral_mul_fderiv_eq_neg_fderiv_mul_of_integrable ((hf.dv v).bm.mul (smLB hg)).int (hf.bm.mul (smLB (smDv hg v))).int
    (hf.bm.mul (smLB hg)).int (fun x _ => (smd hf.1 x).differentiableAt) (fun x _ => (smd hg x).differentiableAt)

/-- Smoothing by averaging over a small ball. -/
lemma mollify (hf : Continuous f) {ε : ℝ} (hε : 0 < ε) : ∃ g : E → ℝ, Sm g ∧
    ∀ x y a b C, (∀ z, ‖z‖ < ε → |f (x - z) - a * f (y - z) - b| ≤ C) → |g x - a * g y - b| ≤ C := by
  let φ : ContDiffBump (0 : E) := ⟨ε / 2, ε, by positivity, by linarith⟩
  let μ : Measure E := .addHaar
  refine ⟨fun x => ∫ z, φ.normed μ z * f (x - z) ∂μ,
    φ.hasCompactSupport_normed.contDiff_convolution_left (.mul ℝ ℝ) φ.contDiff_normed hf.locallyIntegrable, fun x y a b C h => ?_⟩
  --> x y : E;  a b C : ℝ;  h : ∀ (z : E), ‖z‖ < ε → |f (x - z) - a * f (y - z) - b| ≤ C
  --> ⊢ |(fun x => ∫ (z : E), φ.normed μ z * f (x - z) ∂μ) x - a * (fun x => ∫ (z : E), φ.normed μ z * f (x - z) ∂μ) y - b| ≤ C
  have I (k : E → ℝ) (hk : Continuous k) : Integrable (fun z => φ.normed μ z * k z) μ :=
    ((Tst.bm ⟨φ.contDiff_normed, φ.hasCompactSupport_normed⟩).mul (.cont hk)).int
  have := norm_integral_le_of_norm_le (f := fun z => φ.normed μ z * f (x - z) - a * (φ.normed μ z * f (y - z)) - φ.normed μ z * b)
    (I (fun _ => C) continuous_const) (.of_forall fun z => by
      --> z : E
      --> ⊢ ‖φ.normed μ z * f (x - z) - a * (φ.normed μ z * f (y - z)) - φ.normed μ z * b‖ ≤ φ.normed μ z * C
      by_cases e : φ.normed μ z = 0
      --> e : φ.normed μ z = 0
      · simp [e]
      --> e : ¬φ.normed μ z = 0
      · have hz : z ∈ Metric.ball 0 ε := φ.support_normed_eq (μ := μ) ▸ e
        refine le_trans ?_ (mul_le_mul_of_nonneg_left (h z (by simpa using hz)) (φ.nonneg_normed z))
        --> ⊢ … ≤ φ.normed μ z * |f (x - z) - a * f (y - z) - b|
        conv_rhs => rw [← abs_of_nonneg (φ.nonneg_normed z), ← abs_mul]
        --> ⊢ … ≤ |φ.normed μ z * (f (x - z) - a * f (y - z) - b)|
        exact le_of_eq (congrArg abs (by ring)))
  --> this : ‖∫ (x_1 : E), φ.normed μ x_1 * f (x - x_1) - a * (φ.normed μ x_1 * f (y - x_1)) - φ.normed μ x_1 * b ∂μ‖ ≤ ∫ (x : E), φ.normed μ x * C ∂μ
  have I1 := I (fun z => f (x - z)) (by fun_prop)
  --> I1 : Integrable (fun z => φ.normed μ z * f (x - z)) μ
  have I2 := (I (fun z => f (y - z)) (by fun_prop)).const_mul a
  --> I2 : Integrable (fun x => a * (φ.normed μ x * f (y - x))) μ
  rw [integral_sub (by exact I1.sub I2) (I _ continuous_const), integral_sub I1 I2] at this
  --> this : ‖∫ (a : E), φ.normed μ a * f (x - a) ∂μ - ∫ (a_1 : E), a * (φ.normed μ a_1 * f (y - a_1)) ∂μ - ∫ (a : E), φ.normed μ a * b ∂μ‖ ≤ ∫ (x : E), φ.normed μ x * C ∂μ
  simpa [integral_const_mul, integral_mul_const, φ.integral_normed] using this
end Calculus

/-! ## Polar coordinates -/

def bv (k : Fin 3) : Space := EuclideanSpace.single k 1
def lap (f : Space → ℝ) (y : Space) : ℝ := ∑ k, Dv (bv k) (Dv (bv k) f) y
lemma smLap {f} (h : Sm f) : Sm (lap f) := ContDiff.sum fun k _ => smDv (smDv h _) _
lemma Dv_sum (f : Space → ℝ) (v x) : Dv v f x = ∑ k, v k * Dv (bv k) f x := by
  have : v = ∑ k, v k • bv k := by ext i; /-> i : Fin 3  ⊢ v.ofLp i = (∑ k, v.ofLp k • bv k).ofLp i -/ fin_cases i <;> simp [bv, Fin.sum_univ_three]
  conv_lhs => rw [this]
  --> ⊢ Dv (∑ k, v.ofLp k • bv k) f x = ∑ k, v.ofLp k * Dv (bv k) f x
  simp [Dv]
def dot (x y : Space) : ℝ := ∑ k, x k * y k
lemma dot_self (x : Space) : dot x x = ‖x‖ ^ 2 := by rw [EuclideanSpace.norm_sq_eq]; /-> ⊢ dot x x = ∑ i, ‖x.ofLp i‖ ^ 2 -/ simp [dot, ← sq]
lemma dot_comm (x y : Space) : dot x y = dot y x := by simp [dot, mul_comm]
lemma dot_inner (x y : Space) : dot x y = inner ℝ x y := by simp [dot, PiLp.inner_apply, mul_comm]
lemma dot_le {x y : Space} (hx : ‖x‖ = 1) (hy : ‖y‖ = 1) : |dot x y| ≤ 1 := by
  simpa [dot_inner, hx, hy] using abs_real_inner_le_norm x y
@[fun_prop] lemma contDot : Continuous fun p : Space × Space => dot p.1 p.2 := by unfold dot; /-> ⊢ Continuous fun p => ∑ k, p.1.ofLp k * p.2.ofLp k -/ fun_prop
@[fun_prop] lemma lbDot : LB fun p : Space × Space => dot p.1 p.2 := .cont contDot
open Classical in
def dir (x : Space) : Space := if x = 0 then bv 0 else ‖x‖⁻¹ • x
@[simp] lemma norm_dir (x) : ‖dir x‖ = 1 := by unfold dir; /-> ⊢ ‖if x = 0 then bv 0 else ‖x‖⁻¹ • x‖ = 1 -/ split_ifs with h <;> simp [bv, norm_smul, h]
lemma smul_dir (x : Space) : ‖x‖ • dir x = x := by unfold dir; /-> ⊢ (‖x‖ • if x = 0 then bv 0 else ‖x‖⁻¹ • x) = x -/ split_ifs with h <;> simp [h, smul_smul]
lemma norm_ray {r : ℝ} {w : Space} (hr : 0 < r) (hw : ‖w‖ = 1) : ‖r • w‖ = r := by simp [norm_smul, hw, hr.le]
lemma dir_ray {r : ℝ} {w : Space} (hr : 0 < r) (hw : ‖w‖ = 1) : dir (r • w) = w := by
  have := smul_dir (r • w); rw [norm_ray hr hw] at this; /-> this : r • dir (r • w) = r • w -/ exact smul_right_injective _ hr.ne' this
@[fun_prop] lemma measDir : Measurable dir := .ite (measurableSet_singleton 0) measurable_const (by fun_prop)
@[fun_prop] lemma lbDir : LB dir := ⟨measDir, fun _ => ⟨1, by simp⟩⟩
@[fun_prop] lemma lbNorm : LB fun x : Space => ‖x‖ := .cont continuous_norm
lemma dist_sq (x y : Space) : ‖x - y‖ ^ 2 = ‖x‖ ^ 2 + ‖y‖ ^ 2 - 2 * ‖x‖ * ‖y‖ * dot (dir x) (dir y) := by
  have : inner ℝ x y = ‖x‖ * (‖y‖ * dot (dir x) (dir y)) := by
    rw [dot_inner, ← real_inner_smul_right, ← real_inner_smul_left, smul_dir, smul_dir]
  rw [norm_sub_sq_real, this]; /-> ⊢ ‖x‖ ^ 2 - 2 * (‖x‖ * (‖y‖ * dot (dir x) (dir y))) + ‖y‖ ^ 2 = … -/ ring

/-- The surface measure of the unit sphere. -/
def sph : Measure Space := (volume : Measure Space).toSphere.map Subtype.val
instance : IsFiniteMeasure sph := by unfold sph; infer_instance
lemma sphEmb : MeasurableEmbedding (Subtype.val : Metric.sphere (0 : Space) 1 → Space) := .subtype_coe Metric.isClosed_sphere.measurableSet
lemma ae_sph : ∀ᵐ w ∂sph, ‖w‖ = 1 := sphEmb.ae_map_iff.2 (.of_forall (by simp))
lemma LB.si {f : Space → ℝ} (h : LB f) : Integrable f sph := h.int (ae_sph.mono fun _ h => h.le)
lemma sph_congr {f g : Space → ℝ} (h : ∀ w, ‖w‖ = 1 → f w = g w) : ∫ w, f w ∂sph = ∫ w, g w ∂sph := integral_congr_ae (ae_sph.mono h)
lemma sph_zero {f : Space → ℝ} (hf : Continuous f) (h : ∀ w, ‖w‖ = 1 → 0 ≤ f w) (k : ∫ w, f w ∂sph = 0) {w} (hw : ‖w‖ = 1) : f w = 0 := by
  have := sphEmb.ae_map_iff.1 ((integral_eq_zero_iff_of_nonneg_ae (ae_sph.mono h) (LB.cont hf).si).1 k)
  --> this : ∀ᵐ (x : { x // x ∈ Metric.sphere 0 1 }) ∂volume.toSphere, f ↑x = 0 ↑x
  exact congrFun (Measure.eq_of_ae_eq (f := fun x : Metric.sphere (0 : Space) 1 => f x) (g := 0) this (by fun_prop) continuous_const) ⟨w, by simpa⟩
def area : ℝ := sph.real Set.univ
lemma area_pos : 0 < area := lt_of_le_of_ne measureReal_nonneg fun h =>
  one_ne_zero (sph_zero (f := fun _ => 1) continuous_const (by simp) (by simpa [area] using h.symm) (norm_dir 0))

lemma polar {g : Space → ℝ} (hg : Integrable g) : ∫ x, g x = ∫ r in Set.Ioi (0 : ℝ), ∫ w, r ^ 2 * g (r • w) ∂sph := by
  have m1 := (volume : Measure Space).measurePreserving_homeomorphUnitSphereProd.symm (homeomorphUnitSphereProd Space).toMeasurableEquiv
  --> m1 : MeasurePreserving (⇑(homeomorphUnitSphereProd Space).toMeasurableEquiv.symm) (volume.toSphere.prod (Measure.volumeIoiPow (Module.finrank ℝ Space - 1))) (Measure.comap Subtype.val volume)
  have ms := (measurableSet_singleton (0 : Space)).compl
  --> ms : MeasurableSet {0}ᶜ
  have m2 := (measurePreserving_subtype_coe (μa := volume) ms).comp m1
  --> m2 : MeasurePreserving (Subtype.val ∘ ⇑(homeomorphUnitSphereProd Space).toMeasurableEquiv.symm) (volume.toSphere.prod (Measure.volumeIoiPow (Module.finrank ℝ Space - 1))) (volume.restrict {0}ᶜ)
  rw [restrict_compl_singleton] at m2
  --> m2 : MeasurePreserving … … volume
  have em := (MeasurableEmbedding.subtype_coe ms).comp (homeomorphUnitSphereProd Space).toMeasurableEquiv.symm.measurableEmbedding
  --> em : MeasurableEmbedding (Subtype.val ∘ ⇑(homeomorphUnitSphereProd Space).toMeasurableEquiv.symm)
  rw [← m2.integral_comp em]
  --> ⊢ ∫ (x : ↑(Metric.sphere 0 1) × ↑(Set.Ioi 0)), g ((Subtype.val ∘ ⇑(homeomorphUnitSphereProd Space).toMeasurableEquiv.symm) x) ∂volume.toSphere.prod (Measure.volumeIoiPow (Module.finrank ℝ Space - 1)) = …
  refine (integral_prod_symm _ ((m2.integrable_comp_emb em).2 hg)).trans ?_
  --> ⊢ ∫ (y : ↑(Set.Ioi 0)), ∫ (x : ↑(Metric.sphere 0 1)), (g ∘ Subtype.val ∘ …) (x, y) ∂volume.toSphere ∂Measure.volumeIoiPow (Module.finrank ℝ Space - 1) = …
  simp only [Measure.volumeIoiPow, ENNReal.ofReal]
  --> ⊢ (∫ (y : ↑(Set.Ioi 0)), … ∂(Measure.comap Subtype.val volume).withDensity fun r => ↑(↑r ^ (Module.finrank ℝ Space - 1)).toNNReal) = …
  rw [integral_withDensity_eq_integral_smul (by fun_prop), ← integral_subtype_comap measurableSet_Ioi]
  --> ⊢ ∫ (x : ↑(Set.Ioi 0)), (↑x ^ (Module.finrank ℝ Space - 1)).toNNReal • ∫ (x_1 : ↑(Metric.sphere 0 1)), … (x_1, x) ∂volume.toSphere ∂Measure.comap Subtype.val volume = ∫ (x : ↑(Set.Ioi 0)), ∫ (w : Space), ↑x ^ 2 * g (↑x • w) ∂sph ∂Measure.comap Subtype.val volume
  congr 1; ext r
  --> r : ↑(Set.Ioi 0)
  --> ⊢ (↑r ^ (Module.finrank ℝ Space - 1)).toNNReal • ∫ (x : ↑(Metric.sphere 0 1)), … (x, r) ∂volume.toSphere = ∫ (w : Space), ↑r ^ 2 * g (↑r • w) ∂sph
  rw [integral_const_mul, sph, sphEmb.integral_map, NNReal.smul_def]
  --> ⊢ ↑… • … = ↑r ^ 2 * ∫ (x : { x // x ∈ Metric.sphere 0 1 }), g (↑r • ↑x) ∂volume.toSphere
  simp [sq_nonneg]

lemma polarB {g : Space → ℝ} (hg : Integrable g) {a b : ℝ} (ha : 0 ≤ a) (hab : a ≤ b) (h0 : ∀ x, g x ≠ 0 → a ≤ ‖x‖ ∧ ‖x‖ ≤ b)
    {G : ℝ → Space → ℝ} (h : ∀ r w, 0 < r → ‖w‖ = 1 → r ^ 2 * g (r • w) = G r w) : ∫ x, g x = ∫ r in a..b, ∫ w, G r w ∂sph := by
  rw [polar hg, intervalIntegral.integral_of_le hab,
    setIntegral_eq_of_subset_of_ae_diff_eq_zero (s := Set.Ioc a b) measurableSet_Ioi.nullMeasurableSet (fun r hr => ha.trans_lt hr.1)]
  --> ⊢ ∫ (x : ℝ) in Set.Ioc a b, ∫ (w : Space), x ^ 2 * g (x • w) ∂sph ∂volume = ∫ (x : ℝ) in Set.Ioc a b, ∫ (w : Space), G x w ∂sph ∂volume
  · exact setIntegral_congr_fun measurableSet_Ioc fun r hr => sph_congr fun w => h r w (ha.trans_lt hr.1)
  --> ⊢ ∀ᵐ (x : ℝ), x ∈ Set.Ioi 0 \ Set.Ioc a b → ∫ (w : Space), x ^ 2 * g (x • w) ∂sph = 0
  · filter_upwards [Measure.ae_ne volume a] with r hr k
    --> r : ℝ;  hr : r ≠ a;  k : r ∈ Set.Ioi 0 \ Set.Ioc a b  ⊢ ∫ (w : Space), r ^ 2 * g (r • w) ∂sph = 0
    rw [sph_congr (g := fun _ => 0), integral_zero]
    --> ⊢ ∀ (w : Space), ‖w‖ = 1 → r ^ 2 * g (r • w) = 0
    intro w hw; by_contra e
    --> w : Space;  hw : ‖w‖ = 1;  e : ¬r ^ 2 * g (r • w) = 0  ⊢ False
    have := h0 _ (right_ne_zero_of_mul e); rw [norm_ray k.1 hw] at this
    --> this : a ≤ r ∧ r ≤ b
    exact k.2 ⟨this.1.lt_of_ne' hr, this.2⟩

lemma swapS {G : ℝ → Space → ℝ} (h : LB fun p : ℝ × Space => G p.1 p.2) {a b : ℝ} (hab : a ≤ b) :
    (∫ r in a..b, ∫ w, G r w ∂sph) = (∫ w, (∫ r in a..b, G r w) ∂sph) ∧ IntervalIntegrable (fun r => ∫ w, G r w ∂sph) volume a b := by
  have : Integrable (uncurry G) ((volume.restrict (Set.Ioc a b)).prod sph) := h.int (R := max (max |a| |b|) 1) (by
    --> ⊢ ∀ᵐ (x : ℝ × Space) ∂(volume.restrict (Set.Ioc a b)).prod sph, ‖x‖ ≤ max (max |a| |b|) 1
    filter_upwards [Measure.quasiMeasurePreserving_fst.ae (ae_restrict_mem measurableSet_Ioc), Measure.quasiMeasurePreserving_snd.ae ae_sph] with p h1 h2
    --> p : ℝ × Space;  h1 : p.1 ∈ Set.Ioc a b;  h2 : ‖p.2‖ = 1  ⊢ ‖p‖ ≤ max (max |a| |b|) 1
    exact max_le_max (abs_le_max_abs_abs h1.1.le h1.2) h2.le)
  simp only [intervalIntegral.integral_of_le hab]
  --> ⊢ ∫ (r : ℝ) in Set.Ioc a b, ∫ (w : Space), G r w ∂sph ∂volume = ∫ (w : Space), ∫ (r : ℝ) in Set.Ioc a b, G r w ∂volume ∂sph ∧ …
  exact ⟨integral_integral_swap this, (intervalIntegrable_iff_integrableOn_Ioc_of_le hab).2 this.integral_prod_left⟩

lemma liCoul : LocallyIntegrable (fun y : Space => ‖y‖⁻¹) :=
  locallyIntegrable_of_norm_le_rpow (C := 1) (α := 1) (by simp) (by simp) (.of_forall (by simp [Real.rpow_neg_one])) (Measurable.aestronglyMeasurable (by fun_prop))

lemma BM.coul1 {f : Space → ℝ} (h : BM f) (c : Space) : Integrable fun y => f y * ‖y - c‖⁻¹ := by
  obtain ⟨B, hB⟩ := h.2
  --> B : ℝ;  hB : ∀ (x : Space), f x ≠ 0 → ‖x‖ ≤ B
  have : BM fun y => f (y + c) := ⟨h.1.comp (.cont (by fun_prop)), B + ‖c‖, fun y hy => by linarith [hB _ hy, norm_le_add_norm_add y c]⟩
  simpa using (this.mulLI liCoul).comp_sub_right c

lemma BM.coul {α : Type} [NormedAddCommGroup α] [MeasurableSpace α] [ProperSpace α] [BorelSpace α] {μ : Measure α} [IsLocallyFiniteMeasure μ]
    {f : α × Space → ℝ} (h : BM f) {c : α → Space} (hc : Continuous c) : Integrable (fun p => f p * ‖p.2 - c p.1‖⁻¹) (μ.prod volume) := by
  obtain ⟨B, hB⟩ := h.2; obtain ⟨C, hC⟩ := h.bdd; obtain ⟨D, hD⟩ := (LB.cont hc).2 B
  --> B : ℝ;  hB : ∀ (x : α × Space), f x ≠ 0 → ‖x‖ ≤ B;  C : ℝ;  hC : ∀ (x : α × Space), ‖f x‖ ≤ C;  D : ℝ
  --> hD : ∀ (x : α), ‖x‖ ≤ B → ‖c x‖ ≤ D
  have hm := h.1.1
  --> hm : Measurable f
  have m : MeasurePreserving (fun p : α × Space => (p.1, p.2 + c p.1)) (μ.prod volume) (μ.prod volume) :=
    (MeasurePreserving.id μ).skew_product (g := fun a y => y + c a) (by unfold uncurry; fun_prop) (.of_forall fun a => map_add_right_eq_self _ _)
  rw [← m.integrable_comp (Measurable.aestronglyMeasurable (by fun_prop))]
  --> ⊢ Integrable ((fun p => f p * ‖p.2 - c p.1‖⁻¹) ∘ fun p => (p.1, p.2 + c p.1)) (μ.prod volume)
  have i1 := ((locallyIntegrable_const (μ := μ) C).integrableOn_isCompact (isCompact_closedBall 0 B)).integrable_indicator measurableSet_closedBall
  --> i1 : Integrable ((Metric.closedBall 0 B).indicator fun x => C) μ
  have i2 := (liCoul.integrableOn_isCompact (isCompact_closedBall 0 (B + D))).integrable_indicator measurableSet_closedBall
  --> i2 : Integrable ((Metric.closedBall 0 (B + D)).indicator fun y => ‖y‖⁻¹) volume
  refine (i1.mul_prod i2).mono (Measurable.aestronglyMeasurable (by fun_prop)) (.of_forall fun p => ?_)
  --> p : α × Space
  --> ⊢ ‖… p‖ ≤ ‖(Metric.closedBall 0 B).indicator (fun x => C) p.1 * (Metric.closedBall 0 (B + D)).indicator (fun y => ‖y‖⁻¹) p.2‖
  by_cases e : f (p.1, p.2 + c p.1) = 0
  --> e : f (p.1, p.2 + c p.1) = 0
  · simp only [comp, e, zero_mul, norm_zero, norm_nonneg]
  --> e : ¬f (p.1, p.2 + c p.1) = 0
  obtain ⟨k1, k2⟩ := norm_prod_le_iff.1 (hB _ e)
  --> k1 : ‖(p.1, p.2 + c p.1).1‖ ≤ B;  k2 : ‖(p.1, p.2 + c p.1).2‖ ≤ B
  rw [Set.indicator_of_mem (by simpa), Set.indicator_of_mem (by simp; /-> ⊢ ‖p.2‖ ≤ B + D -/ linarith [hD _ k1, norm_le_add_norm_add p.2 (c p.1)])]
  --> ⊢ ‖((fun p => f p * ‖p.2 - c p.1‖⁻¹) ∘ fun p => (p.1, p.2 + c p.1)) p‖ ≤ ‖C * ‖p.2‖⁻¹‖
  simp only [comp, add_sub_cancel_right, norm_mul]
  --> ⊢ ‖f (p.1, p.2 + c p.1)‖ * ‖‖p.2‖⁻¹‖ ≤ ‖C‖ * ‖‖p.2‖⁻¹‖
  gcongr; /-> ⊢ ‖f (p.1, p.2 + c p.1)‖ ≤ ‖C‖ -/ exact (hC _).trans (le_abs_self C)

/-- The Coulomb potential is small compared with the kinetic energy. -/
lemma hardy {f : Space → ℝ} (h : Tst f) (c : Space) (t : ℝ) :
    2 * t * ∫ y, f y ^ 2 * ‖y - c‖⁻¹ ≤ ∫ y, (∑ k, Dv (bv k) f y ^ 2 + t ^ 2 * f y ^ 2) := by
  obtain ⟨B, hB⟩ := h.2.isCompact.isBounded.exists_norm_le
  --> B : ℝ;  hB : ∀ x ∈ tsupport f, ‖x‖ ≤ B
  wlog hc : c = 0 generalizing f c B
  --> this : ∀ {f : Space → ℝ}, Tst f → ∀ (c : Space) (B : ℝ), (∀ x ∈ tsupport f, ‖x‖ ≤ B) → c = 0 → 2 * t * ∫ (y : Space), f y ^ 2 * ‖y - c‖⁻¹ ≤ ∫ (y : Space), ∑ k, Dv (bv k) f y ^ 2 + t ^ 2 * f y ^ 2
  --> hc : ¬c = 0
  · have T : Tst fun y => f (y + c) := ⟨h.1.comp (by fun_prop), h.2.comp_homeomorph (.addRight c)⟩
    obtain ⟨B, hB⟩ := T.2.isCompact.isBounded.exists_norm_le
    --> hB✝ : ∀ x ∈ tsupport f, ‖x‖ ≤ B✝;  hB : ∀ x ∈ tsupport fun y => f (y + c), ‖x‖ ≤ B
    have := this T 0 B hB rfl
    --> this : 2 * t * ∫ (y : Space), f (y + c) ^ 2 * ‖y - 0‖⁻¹ ≤ ∫ (y : Space), ∑ k, Dv (bv k) (fun y => f (y + c)) y ^ 2 + t ^ 2 * f (y + c) ^ 2
    have e (v) := Dv_comp h.1 (A := fun y => y + c) (by fun_prop) (v := v) (w := v) (fun x t => by abel)
    --> e : ∀ (v : Space), (Dv v fun x => f (x + c)) = fun x => Dv v f (x + c)
    rw [← integral_add_right_eq_self _ c, ← integral_add_right_eq_self (fun y => ∑ k, Dv (bv k) f y ^ 2 + t ^ 2 * f y ^ 2) c]
    --> ⊢ 2 * t * ∫ (x : Space), f (x + c) ^ 2 * ‖x + c - c‖⁻¹ ∂volume ≤ ∫ (x : Space), ∑ k, Dv (bv k) f (x + c) ^ 2 + t ^ 2 * f (x + c) ^ 2 ∂volume
    simpa [e] using this
  --> hc : c = 0
  subst hc
  --> ⊢ 2 * t * ∫ (y : Space), f y ^ 2 * ‖y - 0‖⁻¹ ≤ ∫ (y : Space), ∑ k, Dv (bv k) f y ^ 2 + t ^ 2 * f y ^ 2
  have c1 := h.1.continuous; have c2 (k) := (smDv h.1 (bv k)).continuous
  --> c1 : Continuous f;  c2 : ∀ (k : Fin 3), Continuous (Dv (bv k) f)
  have i1 := h.bm.sq.coul1 0
  --> i1 : Integrable (fun y => f y ^ 2 * ‖y - 0‖⁻¹) volume
  have i2 : Integrable fun y => f y * ∑ k, dir y k * Dv (bv k) f y :=
    (h.bm.mul (LB.sum _ fun k => ((LB.cont (f := fun x : Space => x k) (by fun_prop)).comp lbDir).mul (.cont (c2 k)))).int
  have i3 : Integrable fun y => ∑ k, Dv (bv k) f y ^ 2 + t ^ 2 * f y ^ 2 :=
    (integrable_finset_sum _ fun k _ => (h.dv _).bm.sq.int).add (h.bm.sq.int.const_mul _)
  have z : ∫ y, (f y ^ 2 * ‖y - 0‖⁻¹ + f y * ∑ k, dir y k * Dv (bv k) f y) = 0 := by
    have hB' (x) (hx : f x ≠ 0) : ‖x‖ ≤ |B| := (hB x (subset_tsupport _ hx)).trans (le_abs_self B)
    rw [polarB (by exact i1.add i2) le_rfl (b := |B| + 1) (by positivity) (G := fun r w => r * f (r • w) ^ 2 + r ^ 2 * f (r • w) * ∑ k, w k * Dv (bv k) f (r • w)),
      (swapS (.cont (by fun_prop)) (by positivity)).1, sph_congr (g := fun _ => 0), integral_zero]
    --> ⊢ ∀ (w : Space), ‖w‖ = 1 → ∫ (r : ℝ) in 0..|B| + 1, r * f (r • w) ^ 2 + r ^ 2 * f (r • w) * ∑ k, w.ofLp k * Dv (bv k) f (r • w) = 0
    · intro w hw
      --> w : Space;  hw : ‖w‖ = 1
      rw [intervalIntegral.integral_eq_sub_of_hasDerivAt (f := fun r => (r * f (r • w)) ^ 2 / 2) _ (Continuous.intervalIntegrable (by fun_prop) _ _)]
      --> ⊢ ((|B| + 1) * f ((|B| + 1) • w)) ^ 2 / 2 - (0 * f (0 • w)) ^ 2 / 2 = 0
      · have : f ((|B| + 1) • w) = 0 := by by_contra e; have := hB' _ e; rw [norm_ray (by positivity) hw] at this; /-> e : ¬f ((|B| + 1) • w) = 0;  this : |B| + 1 ≤ |B|  ⊢ False -/ linarith
        simp [this]
      --> ⊢ ∀ x ∈ Set.uIcc 0 (|B| + 1), HasDerivAt (fun r => (r * f (r • w)) ^ 2 / 2) (x * f (x • w) ^ 2 + x ^ 2 * f (x • w) * ∑ k, w.ofLp k * Dv (bv k) f (x • w)) x
      · intro r _
        --> r : ℝ;  a✝ : r ∈ Set.uIcc 0 (|B| + 1)
        --> ⊢ HasDerivAt (fun r => (r * f (r • w)) ^ 2 / 2) (r * f (r • w) ^ 2 + r ^ 2 * f (r • w) * ∑ k, w.ofLp k * Dv (bv k) f (r • w)) r
        have := Dv_line h.1 0 w r; simp only [zero_add] at this
        --> this : HasDerivAt (fun t => f (t • w)) (Dv w f (r • w)) r
        refine ((((hasDerivAt_id' r).fun_mul this).fun_pow 2).div_const 2).congr_deriv ?_
        --> ⊢ ↑2 * (r * f (r • w)) ^ (2 - 1) * (1 * f (r • w) + r * Dv w f (r • w)) / 2 = r * f (r • w) ^ 2 + …
        rw [Dv_sum]; simp; /-> ⊢ 2 * (r * f (r • w)) * (f (r • w) + r * ∑ x, w.ofLp x * Dv (bv x) f (r • w)) / 2 = r * f (r • w) ^ 2 + r ^ 2 * f (r • w) * ∑ x, w.ofLp x * Dv (bv x) f (r • w) -/ ring
    --> ⊢ ∀ (x : Space), f x ^ 2 * ‖x - 0‖⁻¹ + f x * ∑ k, (dir x).ofLp k * Dv (bv k) f x ≠ 0 → 0 ≤ ‖x‖ ∧ ‖x‖ ≤ |B| + 1
    · intro x hx; /-> x : Space;  hx : f x ^ 2 * ‖x - 0‖⁻¹ + f x * ∑ k, (dir x).ofLp k * Dv (bv k) f x ≠ 0 -/ exact ⟨norm_nonneg _, by linarith [hB' x (fun e => hx (by simp [e]))]⟩
    --> ⊢ ∀ (r : ℝ) (w : Space), 0 < r → ‖w‖ = 1 → r ^ 2 * (f (r • w) ^ 2 * ‖r • w - 0‖⁻¹ + f (r • w) * ∑ k, (dir (r • w)).ofLp k * Dv (bv k) f (r • w)) = r * f (r • w) ^ 2 + r ^ 2 * f (r • w) * ∑ k, w.ofLp k * Dv (bv k) f (r • w)
    · intro r w hr hw; rw [sub_zero, norm_ray hr hw, dir_ray hr hw]; /-> r : ℝ;  w : Space;  hr : 0 < r;  hw : ‖w‖ = 1  ⊢ r ^ 2 * (f (r • w) ^ 2 * r⁻¹ + f (r • w) * ∑ k, w.ofLp k * Dv (bv k) f (r • w)) = … -/ field_simp
  rw [integral_add i1 i2, add_eq_zero_iff_eq_neg] at z
  --> z : ∫ (a : Space), f a ^ 2 * ‖a - 0‖⁻¹ = -∫ (a : Space), f a * ∑ k, (dir a).ofLp k * Dv (bv k) f a
  rw [z, ← integral_neg, ← integral_const_mul]
  --> ⊢ ∫ (a : Space), 2 * t * -(f a * ∑ k, (dir a).ofLp k * Dv (bv k) f a) ≤ …
  refine integral_mono (i2.neg.const_mul _) i3 fun y => ?_
  --> y : Space
  --> ⊢ 2 * t * -(f y * ∑ k, (dir y).ofLp k * Dv (bv k) f y) ≤ ∑ k, Dv (bv k) f y ^ 2 + t ^ 2 * f y ^ 2
  have e := dot_self (dir y)
  --> e : dot (dir y) (dir y) = ‖dir y‖ ^ 2
  have p : 0 ≤ ∑ k, (Dv (bv k) f y + t * f y * dir y k) ^ 2 := by positivity
  simp only [dot, norm_dir, Fin.sum_univ_three] at e p ⊢
  --> e : (dir y).ofLp 0 * (dir y).ofLp 0 + (dir y).ofLp 1 * (dir y).ofLp 1 + (dir y).ofLp 2 * (dir y).ofLp 2 = 1 ^ 2
  --> p : 0 ≤ (Dv (bv 0) f y + t * f y * (dir y).ofLp 0) ^ 2 + (Dv (bv 1) f y + t * f y * (dir y).ofLp 1) ^ 2 + (Dv (bv 2) f y + t * f y * (dir y).ofLp 2) ^ 2
  --> ⊢ 2 * t * -(f y * ((dir y).ofLp 0 * Dv (bv 0) f y + (dir y).ofLp 1 * Dv (bv 1) f y + (dir y).ofLp 2 * Dv (bv 2) f y)) ≤ Dv (bv 0) f y ^ 2 + Dv (bv 1) f y ^ 2 + Dv (bv 2) f y ^ 2 + t ^ 2 * f y ^ 2
  linear_combination p + t ^ 2 * f y ^ 2 * e

/-! ## Many electrons -/

abbrev Cfg (n : ℕ) := Fin n → Space
variable {n : ℕ}
instance : (volume : Measure (Cfg n)).IsAddHaarMeasure := Measure.pi.isAddHaarMeasure _
/-- The configuration with electron `i` at `y` and the others at `X`. -/
def ins (i : Fin (n + 1)) (y : Space) (X : Cfg n) : Cfg (n + 1) := i.insertNth y X
section
variable (i : Fin (n + 1)) (y z : Space) (X : Cfg n)
@[simp] lemma ins_same : ins i y X i = y := by simp [ins]
@[simp] lemma ins_above (j) : ins i y X (i.succAbove j) = X j := by simp [ins]
@[simp] lemma upd_ins : update (ins i y X) i z = ins i z X := by simp [ins]
lemma smIns : Sm fun p : Cfg n × Space => ins i p.2 p.1 :=
  contDiff_pi.2 ((Fin.forall_iff_succAbove i).2 ⟨by simp; fun_prop, fun j => by simp; /-> ⊢ ContDiff ℝ ↑⊤ fun x => x.1 j -/ fun_prop⟩)
lemma norm_ins : ‖(X, y)‖ ≤ ‖ins i y X‖ :=
  max_le ((pi_norm_le_iff_of_nonneg (norm_nonneg _)).2 fun j => by simpa using norm_le_pi_norm (ins i y X) (i.succAbove j))
    (by simpa using norm_le_pi_norm (ins i y X) i)
variable {f : Cfg (n + 1) → ℝ}
lemma Tst.one (h : Tst f) (i X) : Tst fun y => f (ins i y X) :=
  h.comp ((smIns i).comp (contDiff_const.prodMk contDiff_id)) fun y => (norm_snd_le (X, y)).trans (norm_ins i y X)
lemma Tst.rest (h : Tst f) (i y) : Tst fun X => f (ins i y X) :=
  h.comp ((smIns i).comp (contDiff_id.prodMk contDiff_const)) fun X => (norm_fst_le (X, y)).trans (norm_ins i y X)
lemma BM.split (h : BM f) (i) : BM fun p : Cfg n × Space => f (ins i p.2 p.1) :=
  ⟨h.1.comp (.cont (smIns i).continuous), h.2.imp fun B k p hp => (norm_ins i p.2 p.1).trans (k _ hp)⟩
lemma BM.one (h : BM f) (i X) : BM fun y => f (ins i y X) :=
  ⟨(h.split i).1.comp ((LB.const X).prodMk LB.id), (h.split i).2.imp fun B k y hy => (norm_snd_le (X, y)).trans (k (X, y) hy)⟩
lemma insMP : MeasurePreserving (fun p : Cfg n × Space => ins i p.2 p.1) (volume.prod volume) volume ∧
    MeasurableEmbedding (fun p : Cfg n × Space => ins i p.2 p.1) :=
  ⟨((volume_preserving_piFinSuccAbove (fun _ => Space) i).symm _).comp Measure.measurePreserving_swap,
    (MeasurableEquiv.prodComm.trans (MeasurableEquiv.piFinSuccAbove (fun _ => Space) i).symm).measurableEmbedding⟩
lemma int_ins : Integrable (fun p : Cfg n × Space => f (ins i p.2 p.1)) (volume.prod volume) ↔ Integrable f :=
  (insMP i).1.integrable_comp_emb (insMP i).2
lemma fubX (h : Integrable f) : ∫ x, f x = ∫ X, ∫ y, f (ins i y X) := by
  rw [← (insMP i).1.integral_comp (insMP i).2, integral_prod _ ((int_ins i).2 h)]
lemma fubY (h : Integrable f) : ∫ x, f x = ∫ y, ∫ X, f (ins i y X) := by
  rw [← (insMP i).1.integral_comp (insMP i).2, integral_prod_symm _ ((int_ins i).2 h)]
lemma intX (h : Integrable f) : Integrable fun X => ∫ y, f (ins i y X) := ((int_ins i).2 h).integral_prod_left
lemma intY (h : Integrable f) : Integrable fun y => ∫ X, f (ins i y X) := ((int_ins i).2 h).integral_prod_right
end

/-- `f` is integrable, with integral `a`. -/
structure HI {α : Type} [MeasurableSpace α] (μ : Measure α) (f : α → ℝ) (a : ℝ) : Prop where
  int : Integrable f μ
  eq : ∫ x, f x ∂μ = a
section
variable {α : Type} [MeasurableSpace α] {μ : Measure α} {f g : α → ℝ} {a b : ℝ}
lemma hi (h : Integrable f μ) : HI μ f (∫ x, f x ∂μ) := ⟨h, rfl⟩
lemma HI.add (h : HI μ f a) (k : HI μ g b) : HI μ (fun x => f x + g x) (a + b) := ⟨h.1.add k.1, by rw [integral_add h.1 k.1, h.2, k.2]⟩
lemma HI.sub (h : HI μ f a) (k : HI μ g b) : HI μ (fun x => f x - g x) (a - b) := ⟨h.1.sub k.1, by rw [integral_sub h.1 k.1, h.2, k.2]⟩
lemma HI.mul (h : HI μ f a) (c : ℝ) : HI μ (fun x => c * f x) (c * a) := ⟨h.1.const_mul c, by rw [integral_const_mul, h.2]⟩
lemma HI.sum {ι : Type} (s : Finset ι) {f : ι → α → ℝ} {a : ι → ℝ} (h : ∀ i, HI μ (f i) (a i)) : HI μ (fun x => ∑ i ∈ s, f i x) (∑ i ∈ s, a i) := …  -- left out, as it's much like another proof
lemma HI.le (h : HI μ f a) (k : HI μ g b) (l : ∀ x, f x ≤ g x) : a ≤ b := h.2 ▸ k.2 ▸ integral_mono h.1 k.1 l
lemma HI.ae (h : HI μ f a) (k : HI μ g b) (l : ∀ᵐ x ∂μ, f x ≤ g x) : a ≤ b := h.2 ▸ k.2 ▸ integral_mono_ae h.1 k.1 l
lemma HI.pos (h : HI μ f a) (l : ∀ x, 0 ≤ f x) : 0 ≤ a := h.2 ▸ integral_nonneg l
lemma HI.congr (h : HI μ f a) (l : ∀ x, f x = g x) : HI μ g a := funext l ▸ h
lemma HI.same (h : HI μ f a) (k : HI μ g b) (l : ∀ x, f x = g x) : a = b := (h.congr l).2.symm.trans k.2
end

lemma BM.nuc {f : Cfg n → ℝ} (h : BM f) (i) : Integrable fun x => f x * ‖x i‖⁻¹ := by
  cases n with
  --> f : Cfg 0 → ℝ;  i : Fin 0
  | zero => exact i.elim0
  --> f : Cfg (n + 1) → ℝ;  i : Fin (n + 1)
  | succ n => exact (int_ins i).1 (by simpa using (h.split i).coul (μ := volume) (c := fun _ => 0) continuous_const)
lemma BM.rep {f : Cfg n → ℝ} (h : BM f) (i j) : Integrable fun x => f x * ‖x i - x j‖⁻¹ := by
  cases n with
  --> f : Cfg 0 → ℝ;  i j : Fin 0
  | zero => exact i.elim0
  | succ n =>
    --> f : Cfg (n + 1) → ℝ;  i j : Fin (n + 1)
    induction j using Fin.succAboveCases i with
    --> ⊢ Integrable (fun x => f x * ‖x i - x i‖⁻¹) volume
    | x => simp
    --> j : Fin n  ⊢ Integrable (fun x => f x * ‖x i - x (i.succAbove j)‖⁻¹) volume
    | p j => exact (int_ins i).1 (by simpa using (h.split i).coul (μ := volume) (continuous_apply j))

def ee (i : Fin n) (k : Fin 3) : Cfg n := Pi.single i (bv k)
def lapI (i : Fin n) (f : Cfg n → ℝ) (x : Cfg n) : ℝ := lap (fun y => f (update x i y)) (x i)
lemma smUpd (i : Fin n) : Sm fun p : Cfg n × Space => update p.1 i p.2 :=
  contDiff_pi.2 fun j => by by_cases h : j = i <;> simp [h] <;> fun_prop
lemma Dv_upd {f : Cfg n → ℝ} (h : Sm f) (x i k) : Dv (bv k) (fun y => f (update x i y)) = fun y => Dv (ee i k) f (update x i y) :=
  Dv_comp h (contDiff_update _ x i) fun y t => funext fun j => by by_cases h : j = i <;> simp [h, ee]
lemma lapI_eq {f : Cfg n → ℝ} (h : Sm f) (i) : lapI i f = fun x => ∑ k, Dv (ee i k) (Dv (ee i k) f) x := by
  ext x; /-> x : Cfg n  ⊢ lapI i f x = ∑ k, Dv (ee i k) (Dv (ee i k) f) x -/ simp [lapI, lap, Dv_upd h, Dv_upd (smDv h _)]
lemma smLapI {f : Cfg n → ℝ} (h : Sm f) (i) : Sm (lapI i f) := lapI_eq h i ▸ ContDiff.sum fun k _ => smDv (smDv h _) _

/-- The one-electron Hamiltonian, the same acting on electron `i`, the repulsion that it feels, and `H - E`. -/
def h1 (Z : ℝ) (f : Space → ℝ) (y : Space) : ℝ := -lap f y / 2 - Z * (f y * ‖y‖⁻¹)
def hI (Z : ℝ) (i : Fin n) (f : Cfg n → ℝ) (x : Cfg n) : ℝ := h1 Z (fun y => f (update x i y)) (x i)
def vI (i : Fin n) (x : Cfg n) : ℝ := ∑ j, ‖x i - x j‖⁻¹
def Hop (Z E : ℝ) (f : Cfg n → ℝ) (x : Cfg n) : ℝ := ∑ i, (hI Z i f x + vI i x / 2 * f x) - E * f x
def QQ (Z E : ℝ) (f g : Cfg n → ℝ) : ℝ := ∫ x, f x * Hop Z E g x
def nrm (f : Cfg n → ℝ) : ℝ := ∫ x, f x ^ 2
lemma nrm_nonneg (f : Cfg n → ℝ) : 0 ≤ nrm f := integral_nonneg fun _ => sq_nonneg _
/-- Antisymmetry among electrons of equal spin. -/
def Anti (s : Fin n → Bool) (f : Cfg n → ℝ) : Prop := ∀ i j, i ≠ j → s i = s j → ∀ x, f (x ∘ Equiv.swap i j) = -f x

lemma int_h1 {f g : Space → ℝ} (hf : BM f) (hg : Sm g) (Z) : Integrable fun x => f x * h1 Z g x :=
  (((hf.mul (smLB (smLap hg))).int.const_mul (-1 / 2)).sub (((hf.mul (smLB hg)).coul1 0).const_mul Z)).congr (.of_forall fun x => by simp [h1]; /-> ⊢ -1 / 2 * (f x * lap g x) - Z * (f x * g x * ‖x‖⁻¹) = f x * (-lap g x / 2 - Z * (g x * ‖x‖⁻¹)) -/ ring)
lemma hI_eq (Z) (i : Fin n) (f x) : hI Z i f x = -lapI i f x / 2 - Z * (f x * ‖x i‖⁻¹) := by simp [hI, h1, lapI]
lemma int_hI {f g : Cfg n → ℝ} (hf : BM f) (hg : Sm g) (Z i) : Integrable fun x => f x * hI Z i g x :=
  (((hf.mul (smLB (smLapI hg i))).int.const_mul (-1 / 2)).sub (((hf.mul (smLB hg)).nuc i).const_mul Z)).congr (.of_forall fun x => by simp [hI_eq]; /-> ⊢ -1 / 2 * (f x * lapI i g x) - Z * (f x * g x * ‖x i‖⁻¹) = f x * (-lapI i g x / 2 - Z * (g x * ‖x i‖⁻¹)) -/ ring)
lemma int_vI {f : Cfg n → ℝ} (hf : BM f) (i) : Integrable fun x => f x * vI i x := by
  simp only [vI, mul_sum]; /-> ⊢ Integrable (fun x => ∑ i_1, f x * ‖x i - x i_1‖⁻¹) volume -/ exact integrable_finset_sum _ fun j _ => hf.rep i j
lemma hi_Hop {f g : Cfg n → ℝ} (hf : BM f) (hg : Sm g) (Z E) : HI volume (fun x => f x * Hop Z E g x)
    (∑ i, ((∫ x, f x * hI Z i g x) + 1 / 2 * ∫ x, f x * g x * vI i x) - E * ∫ x, f x * g x) :=
  ((HI.sum univ fun i => (hi (int_hI hf hg Z i)).add ((hi (int_vI (hf.mul (smLB hg)) i)).mul (1 / 2))).sub ((hi (hf.mul (smLB hg)).int).mul E)).congr
    fun x => by rw [Hop, mul_sub, mul_sum]; congr 1; /-> ⊢ ∑ i, (f x * hI Z i g x + 1 / 2 * (f x * g x * vI i x)) = ∑ i, f x * (hI Z i g x + vI i x / 2 * g x) -/ exacts [sum_congr rfl fun _ _ => by ring, by ring]
lemma hiQ {f g : Cfg n → ℝ} (hf : BM f) (hg : Sm g) (Z E) : HI volume (fun x => f x * Hop Z E g x) (QQ Z E f g) := hi (hi_Hop hf hg Z E).1

lemma int_perm (p : Equiv.Perm (Fin n)) (f : Cfg n → ℝ) : ∫ x : Cfg n, f (x ∘ p) = ∫ x, f x :=
  ((volume_measurePreserving_piCongrLeft (fun _ => Space) p).symm _).integral_comp' f

/-- The direct and exchange integrals. -/
def JJ (u f : Space → ℝ) : ℝ := ∫ y, f y ^ 2 * ∫ z, u z ^ 2 * ‖z - y‖⁻¹
def KK (u f : Space → ℝ) : ℝ := ∫ y, u y * f y * ∫ z, u z * f z * ‖z - y‖⁻¹

/-- The operator `|p⟩⟨h|` on electron `i`. -/
def TT (i : Fin n) (p h : Space → ℝ) (f : Cfg n → ℝ) (x : Cfg n) : ℝ := p (x i) * ∫ y, h y * f (update x i y)
def AA (i : Fin (n + 1)) (h : Space → ℝ) (f : Cfg (n + 1) → ℝ) (X : Cfg n) : ℝ := ∫ y, h y * f (ins i y X)
@[simp] lemma TT_ins (i : Fin (n + 1)) (p h f y X) : TT i p h f (ins i y X) = p y * AA i h f X := by simp [TT, AA]
lemma bmKer {p h : Space → ℝ} {f : Cfg n → ℝ} (hp : BM p) (hh : BM h) (hf : BM f) (i) :
    BM fun q : Cfg n × Space => p (q.1 i) * (h q.2 * f (update q.1 i q.2)) := by
  obtain ⟨A, hA⟩ := hp.2; obtain ⟨B, hB⟩ := hh.2; obtain ⟨C, hC⟩ := hf.2
  --> A : ℝ;  hA : ∀ (x : Space), p x ≠ 0 → ‖x‖ ≤ A;  B : ℝ;  hB : ∀ (x : Space), h x ≠ 0 → ‖x‖ ≤ B;  C : ℝ
  --> hC : ∀ (x : Cfg n), f x ≠ 0 → ‖x‖ ≤ C
  refine ⟨(hp.1.comp (.cont (by fun_prop))).mul ((hh.1.comp LB.id.snd).mul (hf.1.comp (.cont (smUpd i).continuous))), max (max A C) B, fun q hq => ?_⟩
  --> q : Cfg n × Space;  hq : p (q.1 i) * (h q.2 * f (update q.1 i q.2)) ≠ 0  ⊢ ‖q‖ ≤ max (max A C) B
  simp only [mul_ne_zero_iff] at hq
  --> hq : p (q.1 i) ≠ 0 ∧ h q.2 ≠ 0 ∧ f (update q.1 i q.2) ≠ 0
  refine max_le_max ((pi_norm_le_iff_of_nonneg (le_max_of_le_left ((norm_nonneg _).trans (hA _ hq.1)))).2 fun j => ?_) (hB _ hq.2.1)
  --> j : Fin n  ⊢ ‖q.1 j‖ ≤ max A C
  by_cases e : j = i
  --> e : j = i
  · exact le_max_of_le_left (e ▸ hA _ hq.1)
  --> e : ¬j = i
  · exact le_max_of_le_right (by simpa [e] using (norm_le_pi_norm _ j).trans (hC _ hq.2.2))
lemma BM.marg {α : Type} [NormedAddCommGroup α] [MeasurableSpace α] {f : α × Space → ℝ} (h : BM f) : BM fun x => ∫ y, f (x, y) := by
  obtain ⟨B, hB⟩ := h.2; obtain ⟨C, hC⟩ := h.bdd
  --> B : ℝ;  hB : ∀ (x : α × Space), f x ≠ 0 → ‖x‖ ≤ B;  C : ℝ;  hC : ∀ (x : α × Space), ‖f x‖ ≤ C
  refine ⟨⟨h.1.1.stronglyMeasurable.integral_prod_right'.measurable, fun _ => ⟨C * volume.real (Metric.closedBall (0 : Space) B), fun x _ => ?_⟩⟩, B, fun x hx => ?_⟩
  --> x : α;  x✝ : ‖x‖ ≤ x✝¹  ⊢ ‖∫ (y : Space), f (x, y)‖ ≤ C * volume.real (Metric.closedBall 0 B)
  · rw [← setIntegral_eq_integral_of_forall_compl_eq_zero (s := Metric.closedBall 0 B)]
    --> ⊢ ‖∫ (x_1 : Space) in Metric.closedBall 0 B, f (x, x_1)‖ ≤ C * volume.real (Metric.closedBall 0 B)
    · exact norm_setIntegral_le_of_norm_le_const measure_closedBall_lt_top fun _ _ => hC _
    --> ⊢ ∀ x_1 ∉ Metric.closedBall 0 B, f (x, x_1) = 0
    · intro y hy; by_contra e; /-> y : Space;  hy : y ∉ Metric.closedBall 0 B;  e : ¬f (x, y) = 0  ⊢ False -/ exact hy (by simpa using (norm_snd_le _).trans (hB _ e))
  --> x : α;  hx : ∫ (y : Space), f (x, y) ≠ 0  ⊢ ‖x‖ ≤ B
  · obtain ⟨y, hy⟩ := exists_ne_zero_of_integral_ne_zero hx
    --> y : Space;  hy : f (x, y) ≠ 0
    exact (norm_fst_le _).trans (hB _ hy)
lemma bmTT {p h : Space → ℝ} {f : Cfg n → ℝ} (hp : BM p) (hh : BM h) (hf : BM f) (i) : BM (TT i p h f) := by
  have := (bmKer hp hh hf i).marg
  --> this : BM fun x => ∫ (y : Space), p ((x, y).1 i) * (h (x, y).2 * f (update (x, y).1 i (x, y).2))
  simp only [integral_const_mul] at this; /-> this : BM fun x => p (x i) * ∫ (a : Space), h a * f (update x i a) -/ exact this
lemma hiTT {p h : Space → ℝ} {f g : Cfg (n + 1) → ℝ} {i} (k : Integrable fun x => g x * TT i p h f x) :
    HI volume (fun X => AA i p g X * AA i h f X) (∫ x, g x * TT i p h f x) :=
  HI.congr ⟨intX i k, (fubX i k).symm⟩ fun X => by
    --> ⊢ ∫ (y : Space), g (ins i y X) * TT i p h f (ins i y X) = AA i p g X * AA i h f X
    simp only [TT_ins, ← mul_assoc, integral_mul_const]; /-> ⊢ (∫ (a : Space), g (ins i a X) * p a) * AA i h f X = AA i p g X * AA i h f X -/ simp only [AA, mul_comm]

/-! ## The energy as a quadratic form -/

section Form
variable {n : ℕ} {Z E : ℝ}
abbrev TS (n : ℕ) := Ts (Cfg n)
abbrev BF (n : ℕ) := TS n →ₗ[ℝ] TS n →ₗ[ℝ] ℝ
lemma tst (f : TS n) : Tst f.1 := f.2

lemma QQ_eq {f g : Cfg n → ℝ} (hf : Tst f) (hg : Sm g) (Z E) : QQ Z E f g =
    ∑ i, (1 / 2 * (∑ k, ∫ x, Dv (ee i k) f x * Dv (ee i k) g x) - Z * (∫ x, f x * g x * ‖x i‖⁻¹) + 1 / 2 * ∫ x, f x * g x * vI i x)
      - E * ∫ x, f x * g x := by
  rw [QQ, (hi_Hop hf.bm hg Z E).2]; congr 2; ext i; congr 1
  --> i : Fin n  ⊢ ∫ (x : Cfg n), f x * hI Z i g x = … - …
  rw [(hi (int_hI hf.bm hg Z i)).same (((HI.sum univ fun k => hi (hf.bm.mul (smLB (smDv (smDv hg (ee i k)) (ee i k)))).int).mul (-1 / 2)).sub
    ((hi ((hf.bm.mul (smLB hg)).nuc i)).mul Z)) fun x => by rw [hI_eq, lapI_eq hg, ← mul_sum]; /-> x : Cfg n  ⊢ f x * (-(fun x => ∑ k, Dv (ee i k) (Dv (ee i k) g) x) x / 2 - Z * (g x * ‖x i‖⁻¹)) = -1 / 2 * (f x * ∑ i_1, Dv (ee i i_1) (Dv (ee i i_1) g) x) - Z * (f x * g x * ‖x i‖⁻¹) -/ ring]
  --> ⊢ -1 / 2 * ∑ i_1, ∫ (x : Cfg n), f x * Dv (ee i i_1) (Dv (ee i i_1) g) x ∂volume - … = (1 / 2 * ∑ k, ∫ (x : Cfg n), Dv (ee i k) f x * Dv (ee i k) g x) - Z * ∫ (x : Cfg n), f x * g x * ‖x i‖⁻¹
  simp only [ibp hf (smDv hg _), sum_neg_distrib]; /-> ⊢ -1 / 2 * -∑ x, ∫ (x_1 : Cfg n), Dv (ee i x) f x_1 * Dv (ee i x) g x_1 ∂volume - … = … -/ ring
lemma QQ_symm {f g : Cfg n → ℝ} (hf : Tst f) (hg : Tst g) : QQ Z E f g = QQ Z E g f := by
  simp only [QQ_eq hf hg.1, QQ_eq hg hf.1, mul_comm (g _), mul_comm (Dv _ g _)]
lemma QQ_shift {f g : Cfg n → ℝ} (hf : Tst f) (hg : Tst g) (E E') : QQ Z E f g = QQ Z E' f g + (E' - E) * ∫ x, f x * g x := by
  rw [QQ_eq hf hg.1, QQ_eq hf hg.1]; ring
lemma nrm_eq (f : Cfg n → ℝ) : ∫ x, f x * f x = nrm f := by simp only [nrm, sq]

def mkSym {V : Type} [AddCommGroup V] [Module ℝ V] (B : V → V → ℝ) (s : ∀ f g, B f g = B g f) (a : ∀ f g h, B (f + g) h = B f h + B g h)
    (m : ∀ (c : ℝ) f g, B (c • f) g = c * B f g) : V →ₗ[ℝ] V →ₗ[ℝ] ℝ :=
  LinearMap.mk₂ ℝ B a m (fun f g h => by rw [s, a, s g, s h]) (fun c f g => by rw [s, m, s]; rfl)
def QB (Z E : ℝ) : BF n := mkSym (fun f g => QQ Z E f.1 g.1) (fun f g => QQ_symm f.2 g.2)
  (fun f g h => (hiQ (tst (f + g)).bm h.2.1 Z E).same ((hiQ (tst f).bm h.2.1 Z E).add (hiQ (tst g).bm h.2.1 Z E)) fun x => add_mul _ _ _)
  (fun c f g => by simp [QQ, mul_assoc, integral_const_mul])
def IB : BF n := mkSym (fun f g => ∫ x, f.1 x * g.1 x) (by simp [mul_comm])
  (fun f g h => by rw [← integral_add ((tst f).bm.mul (tst h).bm.1).int ((tst g).bm.mul (tst h).bm.1).int]; /-> ⊢ ∫ (x : Cfg n), ↑(f + g) x * ↑h x = ∫ (a : Cfg n), ↑f a * ↑h a + ↑g a * ↑h a ∂volume -/ simp [add_mul])
  (fun c f g => by simp [mul_assoc, integral_const_mul])
lemma QB_apply (f g : TS n) : QB Z E f g = QQ Z E f.1 g.1 := rfl
lemma QB_symm (f g : TS n) : QB Z E f g = QB Z E g f := QQ_symm f.2 g.2
lemma IB_self (f : TS n) : IB f f = nrm f.1 := nrm_eq _
lemma QB_shift (f g : TS n) (E E') : QB Z E f g = QB Z E' f g + (E' - E) * IB f g := QQ_shift f.2 g.2 _ _

def kinI (i : Fin n) (f : Cfg n → ℝ) : ℝ := ∑ k, nrm (Dv (ee i k) f)
lemma hardyN {f : Cfg (n + 1) → ℝ} (h : Tst f) (i) (c : Cfg (n + 1) → Space) (hc : ∀ y X, c (ins i y X) = c (ins i 0 X))
    (k : Integrable fun x => f x ^ 2 * ‖x i - c x‖⁻¹) (t : ℝ) : 2 * t * ∫ x, f x ^ 2 * ‖x i - c x‖⁻¹ ≤ kinI i f + t ^ 2 * nrm f := by
  have r : HI volume _ (kinI i f + t ^ 2 * nrm f) := (HI.sum univ fun k => hi (h.dv (ee i k)).bm.sq.int).add ((hi h.bm.sq.int).mul (t ^ 2))
  --> r : HI volume (fun x => ∑ i_1, Dv (ee i i_1) f x ^ 2 + t ^ 2 * f x ^ 2) (kinI i f + t ^ 2 * nrm f)
  rw [← r.2, fubX i r.1, fubX i k]
  --> ⊢ 2 * t * ∫ (X : Cfg n) (y : Space), f (ins i y X) ^ 2 * ‖ins i y X i - c (ins i y X)‖⁻¹ ≤ ∫ (X : Cfg n) (y : Space), ∑ i_1, Dv (ee i i_1) f (ins i y X) ^ 2 + t ^ 2 * f (ins i y X) ^ 2
  refine ((hi (intX i k)).mul _).le (hi (intX i r.1)) fun X => ?_
  --> X : Cfg n  ⊢ 2 * t * ∫ (y : Space), … ≤ ∫ (y : Space), …
  have e := Dv_upd h.1 (ins i 0 X) i; simp only [upd_ins] at e
  --> e : ∀ (k : Fin 3), (Dv (bv k) fun y => f (ins i y X)) = fun y => Dv (ee i k) f (ins i y X)
  have := hardy (h.one i X) (c (ins i 0 X)) t
  --> this : 2 * t * ∫ (y : Space), f (ins i y X) ^ 2 * ‖y - c (ins i 0 X)‖⁻¹ ≤ ∫ (y : Space), ∑ k, Dv (bv k) (fun y => f (ins i y X)) y ^ 2 + t ^ 2 * f (ins i y X) ^ 2
  simp only [e] at this
  --> this : … ≤ ∫ (y : Space), ∑ x, Dv (ee i x) f (ins i y X) ^ 2 + t ^ 2 * f (ins i y X) ^ 2
  refine le_trans (le_of_eq ?_) this
  --> ⊢ … = 2 * t * ∫ (y : Space), f (ins i y X) ^ 2 * ‖y - c (ins i 0 X)‖⁻¹
  congr 2; ext y; /-> y : Space  ⊢ f (ins i y X) ^ 2 * ‖ins i y X i - c (ins i y X)‖⁻¹ = f (ins i y X) ^ 2 * ‖y - c (ins i 0 X)‖⁻¹ -/ rw [hc y, ins_same]
lemma hardyNuc {f : Cfg n → ℝ} (h : Tst f) (i) (t : ℝ) : 2 * t * ∫ x, f x ^ 2 * ‖x i‖⁻¹ ≤ kinI i f + t ^ 2 * nrm f := by
  cases n with
  --> f : Cfg 0 → ℝ;  i : Fin 0  ⊢ 2 * t * ∫ (x : Cfg 0), f x ^ 2 * ‖x i‖⁻¹ ≤ kinI i f + t ^ 2 * nrm f
  | zero => exact i.elim0
  --> f : Cfg (n + 1) → ℝ;  i : Fin (n + 1)
  --> ⊢ 2 * t * ∫ (x : Cfg (n + 1)), f x ^ 2 * ‖x i‖⁻¹ ≤ kinI i f + t ^ 2 * nrm f
  | succ n => simpa using hardyN h i 0 (by simp) (by simpa using h.bm.sq.nuc i) t
lemma kinI_nonneg (i : Fin n) (f) : 0 ≤ kinI i f := sum_nonneg fun _ _ => nrm_nonneg _
lemma hardyRep {f : Cfg n → ℝ} (h : Tst f) (i j) : 2 * ∫ x, f x ^ 2 * ‖x i - x j‖⁻¹ ≤ kinI i f + nrm f := by
  cases n with
  --> f : Cfg 0 → ℝ;  i j : Fin 0  ⊢ 2 * ∫ (x : Cfg 0), f x ^ 2 * ‖x i - x j‖⁻¹ ≤ kinI i f + nrm f
  | zero => exact i.elim0
  | succ n =>
    --> f : Cfg (n + 1) → ℝ;  i j : Fin (n + 1)
    --> ⊢ 2 * ∫ (x : Cfg (n + 1)), f x ^ 2 * ‖x i - x j‖⁻¹ ≤ kinI i f + nrm f
    induction j using Fin.succAboveCases i with
    --> ⊢ 2 * ∫ (x : Cfg (n + 1)), f x ^ 2 * ‖x i - x i‖⁻¹ ≤ kinI i f + nrm f
    | x => simpa using add_nonneg (kinI_nonneg i f) (nrm_nonneg f)
    --> j : Fin n  ⊢ 2 * ∫ (x : Cfg (n + 1)), f x ^ 2 * ‖x i - x (i.succAbove j)‖⁻¹ ≤ kinI i f + nrm f
    | p j => simpa using hardyN h i (· (i.succAbove j)) (by simp) (h.bm.sq.rep _ _) 1
lemma QQ_self {f : Cfg n → ℝ} (h : Tst f) (Z E) : QQ Z E f f =
    ∑ i, (1 / 2 * kinI i f - Z * (∫ x, f x ^ 2 * ‖x i‖⁻¹) + 1 / 2 * ∫ x, f x ^ 2 * vI i x) - E * nrm f := by
  simp only [QQ_eq h h.1, kinI, nrm, sq]
lemma QQ_lower {f : Cfg n → ℝ} (h : Tst f) (Z E) {c : ℝ} (hc : ∀ i, c * nrm f ≤ ∫ x, f x ^ 2 * vI i x) :
    (∑ i, kinI i f) / 4 + (n * (c / 2 - Z ^ 2) - E) * nrm f ≤ QQ Z E f f := by
  rw [QQ_self h]
  --> ⊢ … ≤ ∑ i, ((1 / 2 * kinI i f - Z * ∫ (x : Cfg n), f x ^ 2 * ‖x i‖⁻¹) + 1 / 2 * ∫ (x : Cfg n), f x ^ 2 * vI i x) - E * nrm f
  refine le_trans (le_of_eq ?_) (sub_le_sub_right (sum_le_sum (f := fun i => kinI i f / 4 + (c / 2 - Z ^ 2) * nrm f) fun i _ => ?_) _)
  --> ⊢ … = ∑ i, (kinI i f / 4 + (c / 2 - Z ^ 2) * nrm f) - E * nrm f
  · simp [sum_add_distrib, sum_div]; /-> ⊢ ∑ i, kinI i f / 4 + (↑n * (c / 2 - Z ^ 2) - E) * nrm f = ∑ x, kinI x f / 4 + ↑n * ((c / 2 - Z ^ 2) * nrm f) - E * nrm f -/ ring
  --> i : Fin n;  x✝ : i ∈ univ  ⊢ kinI i f / 4 + (c / 2 - Z ^ 2) * nrm f ≤ … + …
  · linarith [hardyNuc h i (2 * Z), hc i]
lemma vI_pos (f : Cfg n → ℝ) (i) : 0 * nrm f ≤ ∫ x, f x ^ 2 * vI i x := by
  rw [zero_mul]; /-> ⊢ 0 ≤ ∫ (x : Cfg n), f x ^ 2 * vI i x -/ exact integral_nonneg fun x => by unfold vI; /-> x : Cfg n  ⊢ 0 x ≤ f x ^ 2 * ∑ j, ‖x i - x j‖⁻¹ -/ positivity

lemma ae_ne : ∀ᵐ x : Cfg n, ∀ i j, i ≠ j → x i ≠ x j := by
  simp only [ae_all_iff]; intro i j h
  have := Measure.addHaar_submodule volume (LinearMap.eqLocus (LinearMap.proj i : Cfg n →ₗ[ℝ] Space) (LinearMap.proj j)) (fun e => by
    have := LinearMap.congr_fun (LinearMap.eqLocus_eq_top.1 e) (ee i 0)
    simp [ee, h.symm, bv] at this)
  exact measure_eq_zero_iff_ae_notMem.1 this

/-- A linear map that keeps the Sobolev norm bounded. -/
def Tame (A : TS n → TS n) : Prop := ∀ C, ∃ D, ∀ f : TS n, nrm f.1 = 1 → (∀ i k, nrm (Dv (ee i k) f.1) ≤ C) →
  nrm (A f).1 ≤ D ∧ ∀ i k, nrm (Dv (ee i k) (A f).1) ≤ D
/-- The normalized states in `S` whose energy is close to `E`. -/
def near (Z E : ℝ) (S : Submodule ℝ (TS n)) : Filter (TS n) := comap (fun f => QB Z E f f) (𝓝 0) ⊓ 𝓟 {f | f ∈ S ∧ nrm f.1 = 1}
def Pos (Z E : ℝ) (S : Submodule ℝ (TS n)) : Prop := ∀ f ∈ S, 0 ≤ QB Z E f f
variable {S : Submodule ℝ (TS n)}
lemma near_mem : ∀ᶠ f in near Z E S, f ∈ S ∧ nrm f.1 = 1 := mem_inf_of_right (mem_principal_self _)
lemma near_zero : Tendsto (fun f => QB Z E f f) (near Z E S) (𝓝 0) := tendsto_comap.mono_left inf_le_left
lemma Pos.mono {E'} (h : Pos Z E S) (k : E' ≤ E) : Pos Z E' S := fun f hf => by
  --> ⊢ 0 ≤ ((QB Z E') f) f
  rw [QB_shift f f E' E, IB_self]; /-> ⊢ 0 ≤ ((QB Z E) f) f + (E - E') * nrm ↑f -/ exact add_nonneg (h f hf) (mul_nonneg (by linarith) (nrm_nonneg _))

lemma Tame.bdd {A : TS n → TS n} (h : Tame A) (Z E) (S) : ∃ C, ∀ᶠ f in near Z E S, QB Z E (A f) (A f) ≤ C := by
  obtain ⟨D, hD⟩ := h (4 * (1 + n * Z ^ 2 + E))
  --> D : ℝ
  --> hD : ∀ (f : ↥(TS n)), nrm ↑f = 1 → (∀ (i : Fin n) (k : Fin 3), nrm (Dv (ee i k) ↑f) ≤ 4 * (1 + ↑n * Z ^ 2 + E)) → nrm ↑(A f) ≤ D ∧ ∀ (i : Fin n) (k : Fin 3), nrm (Dv (ee i k) ↑(A f)) ≤ D
  refine ⟨∑ _i : Fin n, (3 * D + Z ^ 2 * D / 2 + n * D) + |E| * D, ?_⟩
  --> ⊢ ∀ᶠ (f : ↥(TS n)) in near Z E S, ((QB Z E) (A f)) (A f) ≤ ∑ _i, (3 * D + Z ^ 2 * D / 2 + ↑n * D) + |E| * D
  filter_upwards [near_mem, near_zero.eventually_le_const one_pos] with f hf h1
  --> f : ↥(TS n);  hf : f ∈ S ∧ nrm ↑f = 1;  h1 : ((QB Z E) f) f ≤ 1
  obtain ⟨a, b⟩ := hD f hf.2 fun i k => by
    --> i : Fin n;  k : Fin 3  ⊢ nrm (Dv (ee i k) ↑f) ≤ 4 * (1 + ↑n * Z ^ 2 + E)
    have h2 := QQ_lower (tst f) Z E (vI_pos _)
    --> h2 : (∑ i, kinI i ↑f) / 4 + (↑n * (0 / 2 - Z ^ 2) - E) * nrm ↑f ≤ QQ Z E ↑f ↑f
    have h3 := single_le_sum (fun i _ => kinI_nonneg i f.1) (mem_univ i)
    --> h3 : kinI i ↑f ≤ ∑ x, kinI x ↑f
    have h4 : _ ≤ kinI i f.1 := single_le_sum (fun k _ => nrm_nonneg (Dv (ee i k) f.1)) (mem_univ k)
    --> h4 : nrm (Dv (ee i k) ↑f) ≤ kinI i ↑f
    rw [hf.2, ← QB_apply] at h2; /-> h2 : (∑ i, kinI i ↑f) / 4 + (↑n * (0 / 2 - Z ^ 2) - E) * 1 ≤ ((QB Z E) f) f -/ linarith
  --> a : nrm ↑(A f) ≤ D;  b : ∀ (i : Fin n) (k : Fin 3), nrm (Dv (ee i k) ↑(A f)) ≤ D
  rw [QB_apply, QQ_self (tst _), sub_eq_add_neg]
  --> ⊢ ∑ i, ((1 / 2 * kinI i ↑(A f) - Z * ∫ (x : Cfg n), ↑(A f) x ^ 2 * ‖x i‖⁻¹) + 1 / 2 * ∫ (x : Cfg n), ↑(A f) x ^ 2 * vI i x) + -(E * nrm ↑(A f)) ≤ …
  refine add_le_add (sum_le_sum fun i _ => ?_) (by nlinarith [neg_abs_le E, abs_nonneg E, nrm_nonneg (A f).1])
  --> i : Fin n;  x✝ : i ∈ univ  ⊢ … + … ≤ 3 * D + Z ^ 2 * D / 2 + ↑n * D
  have k : kinI i (A f).1 ≤ 3 * D := by simpa [kinI] using sum_le_sum fun k (_ : k ∈ univ) => b i k
  have v : ∫ x, (A f).1 x ^ 2 * vI i x ≤ ∑ _j : Fin n, 2 * D := by
    simp only [vI, mul_sum]; rw [integral_finset_sum _ fun j _ => (tst _).bm.sq.rep i j]
    --> ⊢ ∑ i_1, ∫ (a : Cfg n), ↑(A f) a ^ 2 * ‖a i - a i_1‖⁻¹ ≤ ∑ _j, 2 * D
    exact sum_le_sum fun j _ => by linarith [hardyRep (tst (A f)) i j]
  simp only [sum_const, card_univ, Fintype.card_fin, nsmul_eq_mul] at v
  --> v : ∫ (x : Cfg n), ↑(A f) x ^ 2 * vI i x ≤ ↑n * (2 * D)
  nlinarith [hardyNuc (tst (A f)) i (-Z), sq_nonneg Z]

/-- States near the bottom of the spectrum nearly solve the Schrödinger equation. -/
lemma near_euler (P : Pos Z E S) (C : ℝ) {ε : ℝ} (hε : 0 < ε) : ∀ᶠ f in near Z E S, ∀ g ∈ S, QB Z E g g ≤ C → |QB Z E g f| ≤ ε := by
  obtain ⟨t, ht, k⟩ := exists_pos_mul_lt hε C
  --> t : ℝ;  ht : 0 < t;  k : C * t < ε
  filter_upwards [near_mem, near_zero.eventually_le_const (mul_pos ht hε)] with f hf h1 g hg h2
  --> f : ↥(TS n);  hf : f ∈ S ∧ nrm ↑f = 1;  h1 : ((QB Z E) f) f ≤ t * ε;  g : ↥(TS n);  hg : g ∈ S
  --> h2 : ((QB Z E) g) g ≤ C
  have p (t : ℝ) := P _ (S.add_mem hf.1 (S.smul_mem t hg))
  --> p : ∀ (t : ℝ), 0 ≤ ((QB Z E) (f + t • g)) (f + t • g)
  simp only [map_add, map_smul, LinearMap.add_apply, LinearMap.smul_apply, smul_eq_mul, QB_symm f g] at p
  --> p : ∀ (t : ℝ), 0 ≤ ((QB Z E) f) f + t * ((QB Z E) g) f + t * (((QB Z E) g) f + t * ((QB Z E) g) g)
  have : t * (t * QB Z E g g) ≤ t * ε := by gcongr; /-> ⊢ t * ((QB Z E) g) g ≤ ε -/ nlinarith
  rw [abs_le]; /-> ⊢ -ε ≤ ((QB Z E) g) f ∧ ((QB Z E) g) f ≤ ε -/ constructor <;> nlinarith [p t, p (-t)]
lemma near_lim (P : Pos Z E S) {A : TS n → TS n} (h : ∃ C, ∀ᶠ f in near Z E S, QB Z E (A f) (A f) ≤ C) (hS : ∀ f ∈ S, A f ∈ S) :
    Tendsto (fun f => QB Z E (A f) f) (near Z E S) (𝓝 0) := by
  obtain ⟨C, hC⟩ := h
  --> C : ℝ;  hC : ∀ᶠ (f : ↥(TS n)) in near Z E S, ((QB Z E) (A f)) (A f) ≤ C
  refine Metric.nhds_basis_closedBall.tendsto_right_iff.2 fun ε hε => ?_
  --> ε : ℝ;  hε : 0 < ε  ⊢ ∀ᶠ (x : ↥(TS n)) in near Z E S, ((QB Z E) (A x)) x ∈ Metric.closedBall 0 ε
  filter_upwards [near_mem, hC, near_euler P C hε] with f a b c
  --> f : ↥(TS n);  a : f ∈ S ∧ nrm ↑f = 1;  b : ((QB Z E) (A f)) (A f) ≤ C
  --> c : ∀ g ∈ S, ((QB Z E) g) g ≤ C → |((QB Z E) g) f| ≤ ε  ⊢ ((QB Z E) (A f)) f ∈ Metric.closedBall 0 ε
  simpa using c _ (hS f a.1) b

lemma nrm_le {f g h : Cfg n → ℝ} (hg : BM g) (hh : BM h) (c : ℝ) (k : ∀ x, f x ^ 2 ≤ c * (g x ^ 2 + h x ^ 2)) : nrm f ≤ c * (nrm g + nrm h) := by
  have r : HI volume _ (c * (nrm g + nrm h)) := ((hi hg.sq.int).add (hi hh.sq.int)).mul c
  --> r : HI volume (fun x => c * (g x ^ 2 + h x ^ 2)) (c * (nrm g + nrm h))
  exact r.2 ▸ integral_mono_of_nonneg (.of_forall fun x => sq_nonneg _) r.1 (.of_forall k)
lemma Tame.sum {ι : Type} (s : Finset ι) {A : ι → TS n → TS n} (h : ∀ i, Tame (A i)) : Tame fun f => ∑ i ∈ s, A i f := by
  induction s using Finset.cons_induction with
  --> ⊢ Tame fun f => ∑ i ∈ ∅, A i f
  | empty => exact fun C => ⟨0, fun f _ _ => by simp [nrm, Dv]⟩
  | cons a s ha ih =>
    --> a : ι;  ha : a ∉ s;  ih : Tame fun f => ∑ i ∈ s, A i f  ⊢ Tame fun f => ∑ i ∈ cons a s ha, A i f
    intro C; obtain ⟨D, hD⟩ := h a C; obtain ⟨F, hF⟩ := ih C
    --> C D : ℝ
    --> hD : ∀ (f : ↥(TS n)), nrm ↑f = 1 → (∀ (i : Fin n) (k : Fin 3), nrm (Dv (ee i k) ↑f) ≤ C) → nrm ↑(A a f) ≤ D ∧ ∀ (i : Fin n) (k : Fin 3), nrm (Dv (ee i k) ↑(A a f)) ≤ D
    --> F : ℝ
    --> hF : ∀ (f : ↥(TS n)), nrm ↑f = 1 → (∀ (i : Fin n) (k : Fin 3), nrm (Dv (ee i k) ↑f) ≤ C) → nrm ↑((fun f => ∑ i ∈ s, A i f) f) ≤ F ∧ ∀ (i : Fin n) (k : Fin 3), nrm (Dv (ee i k) ↑((fun f => ∑ i ∈ s, A i f) f)) ≤ F
    --> ⊢ ∃ D, ∀ (f : ↥(TS n)), nrm ↑f = 1 → (∀ (i : Fin n) (k : Fin 3), nrm (Dv (ee i k) ↑f) ≤ C) → nrm ↑((fun f => ∑ i ∈ cons a s ha, A i f) f) ≤ D ∧ ∀ (i : Fin n) (k : Fin 3), nrm (Dv (ee i k) ↑((fun f => ∑ i ∈ cons a s ha, A i f) f)) ≤ D
    refine ⟨2 * (D + F), fun f h1 h2 => ?_⟩
    --> f : ↥(TS n);  h1 : nrm ↑f = 1;  h2 : ∀ (i : Fin n) (k : Fin 3), nrm (Dv (ee i k) ↑f) ≤ C
    --> ⊢ … ≤ 2 * (D + F) ∧ ∀ (i : Fin n) (k : Fin 3), … ≤ 2 * (D + F)
    have k {g h : Cfg n → ℝ} (hg : Tst g) (hh : Tst h) (a : nrm g ≤ D) (b : nrm h ≤ F) : nrm (fun x => g x + h x) ≤ 2 * (D + F) :=
      (nrm_le hg.bm hh.bm 2 fun x => add_sq_le).trans (by linarith)
    simp only [sum_cons, Submodule.coe_add, Pi.add_def, Dv_add (tst _).1 (tst _).1]
    --> ⊢ (nrm fun i => ↑(A a f) i + ↑(∑ i ∈ s, A i f) i) ≤ 2 * (D + F) ∧ ∀ (i : Fin n) (k : Fin 3), (nrm fun x => Dv (ee i k) (↑(A a f)) x + Dv (ee i k) (↑(∑ i ∈ s, A i f)) x) ≤ 2 * (D + F)
    exact ⟨k (tst _) (tst _) (hD f h1 h2).1 (hF f h1 h2).1, fun i j => k ((tst _).dv _) ((tst _).dv _) ((hD f h1 h2).2 i j) ((hF f h1 h2).2 i j)⟩

lemma gap_of_bot (P : Pos Z E S) (h : ∀ᶠ _ in near Z E S, False) : ∀ᶠ E' in 𝓝[>] E, Pos Z E' S := by
  rw [near, eventually_inf_principal, eventually_comap, Metric.eventually_nhds_iff] at h
  --> h : ∃ ε > 0, ∀ ⦃y : ℝ⦄, dist y 0 < ε → ∀ (a : ↥(TS n)), ((QB Z E) a) a = y → a ∈ {f | f ∈ S ∧ nrm ↑f = 1} → False
  obtain ⟨ε, hε, h⟩ := h
  --> ε : ℝ;  hε : ε > 0
  --> h : ∀ ⦃y : ℝ⦄, dist y 0 < ε → ∀ (a : ↥(TS n)), ((QB Z E) a) a = y → a ∈ {f | f ∈ S ∧ nrm ↑f = 1} → False
  filter_upwards [Ioo_mem_nhdsGT (lt_add_of_pos_right E hε)] with E' hE
  --> E' : ℝ;  hE : E' ∈ Set.Ioo E (E + ε)
  refine Pos.mono (fun f hf => ?_) hE.2.le
  --> f : ↥(TS n);  hf : f ∈ S  ⊢ 0 ≤ ((QB Z (E + ε)) f) f
  rw [QB_shift f f _ E, IB_self]
  --> ⊢ 0 ≤ ((QB Z E) f) f + (E - (E + ε)) * nrm ↑f
  by_contra! k
  --> k : ((QB Z E) f) f + (E - (E + ε)) * nrm ↑f < 0  ⊢ False
  have p := P f hf
  --> p : 0 ≤ ((QB Z E) f) f
  have np : 0 < nrm f.1 := by nlinarith
  have e : (√(nrm f.1))⁻¹ * (√(nrm f.1))⁻¹ = (nrm f.1)⁻¹ := by rw [← mul_inv, Real.mul_self_sqrt np.le]
  refine h ?_ ((√(nrm f.1))⁻¹ • f) rfl ⟨S.smul_mem _ hf, ?_⟩
  --> ⊢ dist (((QB Z E) ((√(nrm ↑f))⁻¹ • f)) ((√(nrm ↑f))⁻¹ • f)) 0 < ε
  · simp only [map_smul, LinearMap.smul_apply, smul_eq_mul, ← mul_assoc, e, dist_zero_right]
    --> ⊢ ‖(nrm ↑f)⁻¹ * ((QB Z E) f) f‖ < ε
    rw [Real.norm_of_nonneg (by positivity), inv_mul_lt_iff₀ np]; /-> ⊢ ((QB Z E) f) f < nrm ↑f * ε -/ linarith
  --> ⊢ nrm ↑((√(nrm ↑f))⁻¹ • f) = 1
  · rw [← IB_self (_ • f)]; simp only [map_smul, LinearMap.smul_apply, smul_eq_mul, ← mul_assoc, e]
    --> ⊢ (nrm ↑f)⁻¹ * (IB f) f = 1
    rw [IB_self, inv_mul_cancel₀ np.ne']
lemma Pos.closed (Z) (S : Submodule ℝ (TS n)) : IsClosed {E | Pos Z E S} := by
  simp only [Pos, Set.setOf_forall]
  --> ⊢ IsClosed (⋂ i ∈ S, {x | 0 ≤ ((QB Z x) i) i})
  refine isClosed_iInter fun f => isClosed_iInter fun _ => isClosed_le continuous_const ?_
  --> f : ↥(TS n);  x✝ : f ∈ S  ⊢ Continuous fun x => ((QB Z x) f) f
  rw [funext fun E => QB_shift (Z := Z) f f E 0]; /-> ⊢ Continuous fun E => ((QB Z 0) f) f + (0 - E) * (IB f) f -/ fun_prop
lemma creep {P : ℝ → Prop} (c : IsClosed {E | P E}) {a b : ℝ} (ha : P (min a b)) (h : ∀ E < b, P E → ∀ᶠ E' in 𝓝[>] E, P E') : P b :=
  IsClosed.Icc_subset_of_forall_mem_nhdsWithin (s := {E | P E}) (c.inter isClosed_Icc) ha (fun E k => h E k.2.2 k.1) ⟨min_le_right a b, le_rfl⟩
lemma Pos.low (h : E ≤ -(n * Z ^ 2)) : Pos Z E S := fun f _ => by
  --> ⊢ 0 ≤ ((QB Z E) f) f
  refine le_trans ?_ (QQ_lower (tst f) Z E (vI_pos _))
  --> ⊢ 0 ≤ (∑ i, kinI i ↑f) / 4 + (↑n * (0 / 2 - Z ^ 2) - E) * nrm ↑f
  exact add_nonneg (div_nonneg (sum_nonneg fun i _ => kinI_nonneg _ _) (by norm_num)) (mul_nonneg (by linarith) (nrm_nonneg _))

/-! ## Permutations and spin -/

lemma smPerm (p : Equiv.Perm (Fin n)) : Sm fun x : Cfg n => x ∘ p := contDiff_pi.2 fun j => contDiff_apply ℝ Space (p j)
def pm (p : Equiv.Perm (Fin n)) : TS n →ₗ[ℝ] TS n where
  toFun f := ⟨fun x => f.1 (x ∘ p), (tst f).comp (smPerm p) fun x =>
    (pi_norm_le_iff_of_nonneg (norm_nonneg _)).2 fun j => by simpa using norm_le_pi_norm (x ∘ p) (p.symm j)⟩
  map_add' _ _ := rfl
  map_smul' _ _ := rfl
lemma pm_apply (p) (f : TS n) (x) : (pm p f).1 x = f.1 (x ∘ p) := rfl
lemma pm_pm (p q) (f : TS n) : pm p (pm q f) = pm (p * q) f := rfl
lemma pm_conj (p) (a b) (f : TS n) : pm p (pm (.swap a b) f) = pm (.swap (p a) (p b)) (pm p f) := by
  rw [pm_pm, pm_pm, Equiv.mul_swap_eq_swap_mul]
lemma QB_pm (p) (f g : TS n) : QB Z E (pm p f) (pm p g) = QB Z E f g := by
  rw [QB_apply, QB_apply, QQ, QQ, ← int_perm p (fun x => f.1 x * _)]
  --> ⊢ ∫ (x : Cfg n), ↑((pm p) f) x * Hop Z E (↑((pm p) g)) x = ∫ (x : Cfg n), ↑f (x ∘ ⇑p) * Hop Z E (↑g) (x ∘ ⇑p)
  congr 1; ext x; simp only [Hop, pm_apply]; rw [← Equiv.sum_comp p]; congr 3; ext i
  --> x : Cfg n;  i : Fin n
  --> ⊢ hI Z (p i) (↑((pm p) g)) x + vI (p i) x / 2 * ↑g (x ∘ ⇑p) = hI Z i (↑g) (x ∘ ⇑p) + vI i (x ∘ ⇑p) / 2 * ↑g (x ∘ ⇑p)
  simp only [hI, vI, pm_apply, update_comp_equiv, Equiv.symm_apply_apply, comp_apply]
  --> ⊢ h1 Z (fun y => ↑g (update (x ∘ ⇑p) i y)) (x (p i)) + (∑ j, ‖x (p i) - x j‖⁻¹) / 2 * ↑g (x ∘ ⇑p) = h1 Z (fun y => ↑g (update (x ∘ ⇑p) i y)) (x (p i)) + (∑ x_1, ‖x (p i) - x (p x_1)‖⁻¹) / 2 * ↑g (x ∘ ⇑p)
  rw [← Equiv.sum_comp p]
lemma IB_pm (p) (f g : TS n) : IB (pm p f) (pm p g) = IB f g := int_perm p fun x => f.1 x * g.1 x
lemma Tame.pm (p : Equiv.Perm (Fin n)) : Tame (pm p) := fun C => ⟨max 1 C, fun f h1 h2 =>
  ⟨le_max_of_le_left (by rw [← IB_self, IB_pm, IB_self, h1]), fun i k => le_max_of_le_right (by
    --> ⊢ nrm (Dv (ee i k) ↑((MB.pm p) f)) ≤ C
    have := Dv_comp (tst f).1 (smPerm p) (v := ee i k) (w := ee (p.symm i) k) fun x t => funext fun j => by
      --> x : Cfg n;  t : ℝ;  j : Fin n  ⊢ ((x + t • ee i k) ∘ ⇑p) j = (x ∘ ⇑p + t • ee ((Equiv.symm p) i) k) j
      simp [ee, Pi.single_apply, Equiv.eq_symm_apply]
    --> this : (Dv (ee i k) fun x => ↑f (x ∘ ⇑p)) = fun x => Dv (ee ((Equiv.symm p) i) k) (↑f) (x ∘ ⇑p)
    refine le_trans (le_of_eq ?_) (h2 (p.symm i) k)
    --> ⊢ nrm (Dv (ee i k) ↑((MB.pm p) f)) = nrm (Dv (ee ((Equiv.symm p) i) k) ↑f)
    exact (congrArg nrm this).trans (int_perm p fun x => Dv _ f.1 x ^ 2))⟩⟩

def AntiOn (C : Finset (Fin n)) (f : TS n) : Prop := ∀ i ∈ C, ∀ j ∈ C, i ≠ j → pm (.swap i j) f = -f
def cls (s : Fin n → Bool) (b : Bool) : Finset (Fin n) := {i | s i = b}
@[simp] lemma mem_cls {s : Fin n → Bool} {b i} : i ∈ cls s b ↔ s i = b := by simp [cls]
def sec (s : Fin n → Bool) : Submodule ℝ (TS n) where
  carrier := {f | Anti s f.1}
  add_mem' h k i j a b x := by simp [h i j a b x, k i j a b x, add_comm]
  zero_mem' := by simp [Anti]
  smul_mem' c f h i j a b x := by simp [h i j a b x]
lemma mem_sec {s : Fin n → Bool} {f : TS n} : f ∈ sec s ↔ ∀ b, AntiOn (cls s b) f :=
  ⟨fun h b i hi j hj e => Subtype.ext (funext (h i j e (by simp_all))),
    fun h i j e k x => congr(($(h (s j) i (by simpa) j (by simp) e)).1 x)⟩
lemma sum_swap {M : Type} [AddCommMonoid M] {C : Finset (Fin n)} {i j} (h : i ∈ C ↔ j ∈ C) (F : Fin n → M) :
    ∑ b ∈ C, F (Equiv.swap i j b) = ∑ b ∈ C, F b :=
  sum_equiv (.swap i j) (fun b => by grind) (by simp)

/-- Antisymmetrizes electron `a` with those in `C`. -/
def join (a : Fin n) (C : Finset (Fin n)) (f : TS n) : TS n := f - ∑ b ∈ C, pm (.swap a b) f
lemma join_keep {a i j : Fin n} {C f} (hi : a ≠ i) (hj : a ≠ j) (h : i ∈ C ↔ j ∈ C) (k : pm (.swap i j) f = -f) :
    pm (.swap i j) (join a C f) = -join a C f := by
  simp only [join, map_sub, map_sum, pm_conj (.swap i j) a, k, Equiv.swap_apply_of_ne_of_ne hi hj, map_neg, sum_neg_distrib]
  --> ⊢ -f - -∑ x ∈ C, (pm (Equiv.swap a ((Equiv.swap i j) x))) f = -(f - ∑ b ∈ C, (pm (Equiv.swap a b)) f)
  rw [sum_swap h fun b => pm (.swap a b) f]; /-> ⊢ -f - -∑ b ∈ C, (pm (Equiv.swap a b)) f = -(f - ∑ b ∈ C, (pm (Equiv.swap a b)) f) -/ abel
lemma join_new {a i : Fin n} {C f} (ha : a ∉ C) (hi : i ∈ C) (h : AntiOn C f) : pm (.swap a i) (join a C f) = -join a C f := by
  rw [join, ← add_sum_erase _ _ hi, map_sub, map_add, map_sum, pm_pm, Equiv.swap_mul_self, sum_congr rfl (g := fun b => -pm (.swap a b) f), sum_neg_distrib]
  --> ⊢ (pm (Equiv.swap a i)) f - ((pm 1) f + -∑ x ∈ C.erase i, (pm (Equiv.swap a x)) f) = -(f - ((pm (Equiv.swap a i)) f + ∑ x ∈ C.erase i, (pm (Equiv.swap a x)) f))
  · change _ - (f + _) = _; /-> ⊢ (pm (Equiv.swap a i)) f - (f + …) = … -/ abel
  --> ⊢ ∀ x ∈ C.erase i, (pm (Equiv.swap a i)) ((pm (Equiv.swap a x)) f) = -(pm (Equiv.swap a x)) f
  · intro b hb; rw [mem_erase] at hb
    --> b : Fin n;  hb : b ≠ i ∧ b ∈ C
    --> ⊢ (pm (Equiv.swap a i)) ((pm (Equiv.swap a b)) f) = -(pm (Equiv.swap a b)) f
    rw [← map_neg, ← h b hb.2 i hi hb.1, pm_conj (.swap a b), Equiv.swap_apply_right, Equiv.swap_apply_of_ne_of_ne (by grind) hb.1.symm]
lemma join_sec {a : Fin n} {s f} (h : ∀ b, AntiOn ((cls s b).erase a) f) : join a ((cls s (s a)).erase a) f ∈ sec s := by
  refine mem_sec.2 fun b i hi j hj e => ?_
  --> b : Bool;  i : Fin n;  hi : i ∈ cls s b;  j : Fin n;  hj : j ∈ cls s b;  e : i ≠ j
  --> ⊢ (pm (Equiv.swap i j)) (join a ((cls s (s a)).erase a) f) = -join a ((cls s (s a)).erase a) f
  rw [mem_cls] at hi hj
  --> hi : s i = b;  hj : s j = b
  by_cases e1 : a = i
  --> e1 : a = i
  · subst e1; /-> hi : s a = b;  e : a ≠ j  ⊢ (pm (Equiv.swap a j)) (join a ((cls s (s a)).erase a) f) = -join a ((cls s (s a)).erase a) f -/ exact join_new (by simp) (by simp; grind) (h _)
  --> e1 : ¬a = i
  by_cases e2 : a = j
  --> e2 : a = j
  · subst e2; rw [Equiv.swap_comm]; /-> hj : s a = b;  e : i ≠ a  ⊢ (pm (Equiv.swap a i)) (join a ((cls s (s a)).erase a) f) = -join a ((cls s (s a)).erase a) f -/ exact join_new (by simp) (by simp; grind) (h _)
  --> e2 : ¬a = j
  exact join_keep e1 e2 (by simp; grind) (h b i (by simp; grind) j (by simp; grind) e)
lemma join_pos {a : Fin n} {C f} (ha : a ∉ C) (h : AntiOn C f) (B : BF n) (hB : ∀ p f g, B (pm p f) (pm p g) = B f g)
    (k : 0 ≤ B (join a C f) (join a C f)) : ∑ b ∈ C, B (pm (.swap a b) f) f ≤ B f f := by
  have e (b) (hb : b ∈ C) : B (join a C f) (pm (.swap a b) f) = -B (join a C f) f := by
    rw [← hB (.swap a b) _ f, join_new ha hb h]; /-> ⊢ (B (join a C f)) ((pm (Equiv.swap a b)) f) = -(B (-join a C f)) ((pm (Equiv.swap a b)) f) -/ simp
  nth_rw 2 [join] at k
  --> k : 0 ≤ (B (join a C f)) (f - ∑ b ∈ C, (pm (Equiv.swap a b)) f)
  rw [map_sub, map_sum, sum_congr rfl e, sum_const, nsmul_eq_mul] at k
  --> k : 0 ≤ (B (join a C f)) f - ↑(#C) * -(B (join a C f)) f
  have : 0 ≤ B (join a C f) f := by nlinarith [Nat.cast_nonneg (α := ℝ) C.card]
  simpa [join] using this

/-- Turning over a majority spin doesn't raise the lowest energy. -/
lemma spin_step {s : Fin n → Bool} {b} (hc : #(cls s !b) < #(cls s b)) (h : ∀ a ∈ cls s b, Pos Z E (sec (update s a !b))) : Pos Z E (sec s) := by
  refine creep (P := fun E => Pos Z E (sec s)) (Pos.closed _ _) (Pos.low (min_le_left _ _)) fun E' hE P => gap_of_bot P ?_
  --> E' : ℝ;  hE : E' < E;  P : Pos Z E' (sec s)  ⊢ ∀ᶠ (x : ↥(TS n)) in near Z E' (sec s), False
  have l := near_lim P ((Tame.sum (cls s b) fun a => Tame.sum (cls s !b) fun c => Tame.pm (.swap a c)).bdd _ _ _) fun f hf =>
    mem_sec.2 fun d i hi j hj e => by
      --> f : ↥(TS n);  hf : f ∈ sec s;  d : Bool;  i : Fin n;  hi : i ∈ cls s d;  j : Fin n;  hj : j ∈ cls s d
      --> e : i ≠ j
      --> ⊢ (pm (Equiv.swap i j)) (∑ i ∈ cls s b, ∑ i_1 ∈ cls s !b, (pm (Equiv.swap i i_1)) f) = -∑ i ∈ cls s b, ∑ i_1 ∈ cls s !b, (pm (Equiv.swap i i_1)) f
      simp only [map_sum, pm_conj (.swap i j) _ _ f, mem_sec.1 hf d i hi j hj e, map_neg, sum_neg_distrib]
      --> ⊢ -∑ x ∈ cls s b, ∑ x_1 ∈ cls s !b, (pm (Equiv.swap ((Equiv.swap i j) x) ((Equiv.swap i j) x_1))) f = …
      rw [sum_swap (by simp_all) fun a => ∑ c ∈ cls s !b, pm (.swap a (Equiv.swap i j c)) f]
      --> ⊢ -∑ b_1 ∈ cls s b, ∑ c ∈ cls s !b, (pm (Equiv.swap b_1 ((Equiv.swap i j) c))) f = …
      exact congrArg _ (sum_congr rfl fun a _ => sum_swap (by simp_all) fun c => pm (.swap a c) f)
  --> l : Tendsto (fun f => ((QB Z E') (∑ i ∈ cls s b, ∑ i_1 ∈ cls s !b, (pm (Equiv.swap i i_1)) f)) f) (near Z E' (sec s)) (𝓝 0)
  have hc' : (0 : ℝ) < #(cls s b) - #(cls s !b) := sub_pos.2 (mod_cast hc)
  filter_upwards [near_mem, ((near_zero.const_mul (#(cls s b) : ℝ)).sub l).eventually_lt_const
    (u := (E - E') * (#(cls s b) - #(cls s !b))) (by simpa using mul_pos (sub_pos.2 hE) hc')] with f hf k
  --> f : ↥(TS n);  hf : f ∈ sec s ∧ nrm ↑f = 1
  --> k : ↑(#(cls s b)) * ((QB Z E') f) f - ((QB Z E') (∑ i ∈ cls s b, ∑ i_1 ∈ cls s !b, (pm (Equiv.swap i i_1)) f)) f < (E - E') * (↑(#(cls s b)) - ↑(#(cls s !b)))
  have an := mem_sec.1 hf.1
  --> an : ∀ (b : Bool), AntiOn (cls s b) f
  have h1 := sum_le_sum fun a (ha : a ∈ cls s b) => join_pos (a := a) (by simp_all) (an !b) (QB Z E) QB_pm (h a ha _ (by
    --> a : Fin n;  ha : a ∈ cls s b  ⊢ join a (cls s !b) f ∈ sec (update s a !b)
    convert join_sec (a := a) (s := update s a !b) (f := f) fun d i hi j hj => an d i (by simp at hi ⊢; grind) j (by simp at hj ⊢; grind) using 2
    --> ⊢ (cls s !b) = (cls (update s a !b) (update s a (!b) a)).erase a
    ext i; /-> i : Fin n  ⊢ i ∈ cls s !b ↔ i ∈ (cls (update s a !b) (update s a (!b) a)).erase a -/ by_cases e : i = a <;> simp_all))
  --> h1 : ∑ i ∈ cls s b, ∑ b ∈ cls s !b, ((QB Z E) ((pm (Equiv.swap i b)) f)) f ≤ ∑ i ∈ cls s b, ((QB Z E) f) f
  have h2 := sum_le_sum fun c (ha : c ∈ cls s !b) => join_pos (a := c) (by simp_all) (an b) IB IB_pm (by rw [IB_self]; /-> c : Fin n;  ha : c ∈ cls s !b  ⊢ 0 ≤ nrm ↑(join c (cls s b) f) -/ exact nrm_nonneg _)
  --> h2 : ∑ i ∈ cls s !b, ∑ b ∈ cls s b, (IB ((pm (Equiv.swap i b)) f)) f ≤ ∑ i ∈ cls s !b, (IB f) f
  rw [sum_comm] at h2
  --> h2 : ∑ y ∈ cls s b, ∑ x ∈ cls s !b, (IB ((pm (Equiv.swap x y)) f)) f ≤ ∑ i ∈ cls s !b, (IB f) f
  conv_lhs at h2 => enter [2, a, 2, c]; rw [Equiv.swap_comm]
  --> h2 : ∑ a ∈ cls s b, ∑ c ∈ cls s !b, (IB ((pm (Equiv.swap a c)) f)) f ≤ ∑ i ∈ cls s !b, (IB f) f
  simp only [QB_shift _ _ E E', sum_add_distrib, ← mul_sum, sum_const, nsmul_eq_mul, IB_self, hf.2, map_sum, LinearMap.sum_apply] at h1 h2 k
  --> h1 : ∑ x ∈ cls s b, ∑ x_1 ∈ cls s !b, ((QB Z E') ((pm (Equiv.swap x x_1)) f)) f + (E' - E) * ∑ i ∈ cls s b, ∑ i_1 ∈ cls s !b, (IB ((pm (Equiv.swap i i_1)) f)) f ≤ ↑(#(cls s b)) * ((QB Z E') f) f + (E' - E) * (↑(#(cls s b)) * 1)
  --> h2 : ∑ a ∈ cls s b, ∑ c ∈ cls s !b, (IB ((pm (Equiv.swap a c)) f)) f ≤ ↑(#(cls s !b)) * 1
  --> k : ↑(#(cls s b)) * ((QB Z E') f) f - ∑ x ∈ cls s b, ∑ d ∈ cls s !b, ((QB Z E') ((pm (Equiv.swap x d)) f)) f < …
  nlinarith

lemma hyp_iff {f : Cfg n → ℝ} (h : Tst f) :
    E * ∫ x, f x ^ 2 ≤ ∫ x, (kinetic f x + potential [(Z, !₂[0, 0, 0])] x * f x ^ 2) ↔ 0 ≤ QQ Z E f f := by
  have z : (!₂[0, 0, 0] : Space) = 0 := by ext i; /-> i : Fin 3  ⊢ !₂[0, 0, 0].ofLp i = WithLp.ofLp 0 i -/ fin_cases i <;> rfl
  rw [QQ_self h, sub_nonneg, ((HI.sum univ fun i => (((HI.sum univ fun k => hi (h.dv (ee i k)).bm.sq.int).mul (1 / 2)).sub
    ((hi (h.bm.sq.nuc i)).mul Z)).add ((hi (int_vI h.bm.sq i)).mul (1 / 2))).congr (g := fun x => kinetic f x + _) fun x => ?_).2]
  --> ⊢ E * ∫ (x : Cfg n), f x ^ 2 ≤ ∑ i, ((1 / 2 * ∑ i_1, ∫ (x : Cfg n), Dv (ee i i_1) f x ^ 2 ∂volume - Z * ∫ (x : Cfg n), f x ^ 2 * ‖x i‖⁻¹) + 1 / 2 * ∫ (x : Cfg n), f x ^ 2 * vI i x) ↔ E * nrm f ≤ ∑ i, ((1 / 2 * kinI i f - Z * ∫ (x : Cfg n), f x ^ 2 * ‖x i‖⁻¹) + 1 / 2 * ∫ (x : Cfg n), f x ^ 2 * vI i x)
  · rfl
  --> x : Fin n → Space
  --> ⊢ ∑ i, (1 / 2 * ∑ i_1, Dv (ee i i_1) f x ^ 2 - Z * (f x ^ 2 * ‖x i‖⁻¹) + 1 / 2 * (f x ^ 2 * vI i x)) = …
  have v : ∑ i, vI i x = 2 * ∑ i, ∑ j ∈ Iio i, 1 / ‖x i - x j‖ := by
    simp only [← filter_gt_eq_Iio, sum_filter, two_mul, vI]
    --> ⊢ ∑ i, ∑ j, ‖x i - x j‖⁻¹ = (∑ x_1, ∑ a, if a < x_1 then 1 / ‖x x_1 - x a‖ else 0) + ∑ x_1, ∑ a, if a < x_1 then 1 / ‖x x_1 - x a‖ else 0
    conv_rhs => enter [2]; rw [sum_comm]
    --> ⊢ ∑ i, ∑ j, ‖x i - x j‖⁻¹ = … + ∑ y, ∑ x_1, if y < x_1 then 1 / ‖x x_1 - x y‖ else 0
    simp only [← sum_add_distrib]
    --> ⊢ ∑ i, ∑ j, ‖x i - x j‖⁻¹ = ∑ x_1, ∑ x_2, ((if x_2 < x_1 then 1 / ‖x x_1 - x x_2‖ else 0) + if x_1 < x_2 then 1 / ‖x x_2 - x x_1‖ else 0)
    refine sum_congr rfl fun i _ => sum_congr rfl fun j _ => ?_
    --> i : Fin n;  x✝¹ : i ∈ univ;  j : Fin n;  x✝ : j ∈ univ
    --> ⊢ ‖x i - x j‖⁻¹ = (if j < i then 1 / ‖x i - x j‖ else 0) + if i < j then 1 / ‖x j - x i‖ else 0
    rcases lt_trichotomy i j with k | k | k
    --> k : i < j
    · simp [k, k.not_gt, norm_sub_rev]
    --> k : i = j
    · simp [k]
    --> k : j < i
    · simp [k, k.not_gt]
  simp only [sum_add_distrib, sum_sub_distrib, ← mul_sum, v, kinetic, potential, z, ← sum_div]
  --> ⊢ 1 / 2 * ∑ i, ∑ i_1, Dv (ee i i_1) f x ^ 2 - Z * (f x ^ 2 * ∑ i, ‖x i‖⁻¹) + 1 / 2 * (f x ^ 2 * (2 * ∑ i, ∑ j < i, 1 / ‖x i - x j‖)) = (∑ i, ∑ i_1, (fderiv ℝ f x) (Pi.single i (EuclideanSpace.single i_1 1)) ^ 2) / 2 + (∑ i, ∑ j < i, 1 / ‖x i - x j‖ - ∑ x_1, (List.map (fun n => n.1 / ‖x x_1 - n.2‖) [(Z, 0)]).sum) * f x ^ 2
  simp [Dv, ee, bv, div_eq_mul_inv, ← mul_sum]; /-> ⊢ 2⁻¹ * ∑ i, … - Z * (f x ^ 2 * ∑ i, ‖x i‖⁻¹) + 2⁻¹ * (f x ^ 2 * (2 * ∑ x_1, ∑ x_2 < x_1, ‖x x_1 - x x_2‖⁻¹)) = (∑ i, ∑ i_1, (fderiv ℝ f x) (Pi.single i (EuclideanSpace.single i_1 1)) ^ 2) * 2⁻¹ + (∑ x_1, ∑ x_2 < x_1, ‖x x_1 - x x_2‖⁻¹ - Z * ∑ i, ‖x i‖⁻¹) * f x ^ 2 -/ ring
lemma energy_iff (up) : EnergyAtLeast n up [(Z, !₂[0, 0, 0])] E ↔ Pos Z E (sec fun i : Fin n => decide (i.val < up)) :=
  ⟨fun h f hf => (hyp_iff f.2).1 (h f.1 f.2.1 f.2.2 fun i j a b => hf i j a (by simpa using b)),
    fun h f a b c => (hyp_iff ⟨a, b⟩).2 (h ⟨f, a, b⟩ fun i j d e => c i j d (by simpa using e))⟩

lemma all_spins (h : EnergyAtLeast n ((n + 1) / 2) [(Z, !₂[0, 0, 0])] E) (s : Fin n → Bool) : Pos Z E (sec s) := by
  obtain ⟨d, hd⟩ : ∃ d, #(cls s true) - (n + 1) / 2 + ((n + 1) / 2 - #(cls s true)) = d := ⟨_, rfl⟩
  have tot (s : Fin n → Bool) : #(cls s true) + #(cls s false) = n := by
    simpa [cls] using card_filter_add_card_filter_not (s := univ) (s · = true)
  induction d generalizing s with
  | zero =>
    --> hd : #(cls s true) - (n + 1) / 2 + ((n + 1) / 2 - #(cls s true)) = 0
    obtain ⟨p, hp⟩ : ∃ p : Equiv.Perm (Fin n), ∀ i, s (p i) = decide (i.val < (n + 1) / 2) := by
      have e : {i : Fin n // i.val < (n + 1) / 2} ≃ {i // s i = true} := Fintype.equivOfCardEq (by
        --> ⊢ Fintype.card { i // ↑i < (n + 1) / 2 } = Fintype.card { i // s i = true }
        rw [Fintype.card_fin_lt_of_le (by omega), Fintype.card_subtype]; unfold cls at hd; /-> hd : #{i | s i = true} - (n + 1) / 2 + ((n + 1) / 2 - #{i | s i = true}) = 0  ⊢ (n + 1) / 2 = #{x | s x = true} -/ omega)
      refine ⟨e.extendSubtype, fun i => ?_⟩
      --> i : Fin n  ⊢ s (e.extendSubtype i) = decide (↑i < (n + 1) / 2)
      by_cases k : i.val < (n + 1) / 2
      --> k : ↑i < (n + 1) / 2
      · simpa [k] using e.extendSubtype_mem i k
      --> k : ¬↑i < (n + 1) / 2
      · simpa [k] using e.extendSubtype_not_mem i k
    intro f hf
    --> f : ↥(TS n);  hf : f ∈ sec s  ⊢ 0 ≤ ((QB Z E) f) f
    rw [← QB_pm p⁻¹]
    --> ⊢ 0 ≤ ((QB Z E) ((pm p⁻¹) f)) ((pm p⁻¹) f)
    refine (energy_iff _).1 h _ (mem_sec.2 fun b i hi j hj e => ?_)
    --> b : Bool;  i : Fin n;  hi : i ∈ cls (fun i => decide (↑i < (n + 1) / 2)) b;  j : Fin n
    --> hj : j ∈ cls (fun i => decide (↑i < (n + 1) / 2)) b;  e : i ≠ j
    --> ⊢ (pm (Equiv.swap i j)) ((pm p⁻¹) f) = -(pm p⁻¹) f
    rw [← map_neg, ← mem_sec.1 hf b (p i) (by simpa [hp] using hi) (p j) (by simpa [hp] using hj) (by simpa), pm_conj p⁻¹]; /-> ⊢ (pm (Equiv.swap i j)) ((pm p⁻¹) f) = (pm (Equiv.swap (p⁻¹ (p i)) (p⁻¹ (p j)))) ((pm p⁻¹) f) -/ simp
  | succ d ih =>
    --> ih : ∀ (s : Fin n → Bool), #(cls s true) - (n + 1) / 2 + ((n + 1) / 2 - #(cls s true)) = d → Pos Z E (sec s)
    --> hd : #(cls s true) - (n + 1) / 2 + ((n + 1) / 2 - #(cls s true)) = d + 1
    have up (b) (a) (ha : a ∈ cls s b) : #(cls (update s a !b) b) + 1 = #(cls s b) := by
      rw [← card_erase_add_one ha]; congr 2; ext i; /-> i : Fin n  ⊢ i ∈ cls (update s a !b) b ↔ i ∈ (cls s b).erase a -/ by_cases e : i = a <;> simp [e]
    have := tot s
    --> this : #(cls s true) + #(cls s false) = n
    by_cases k : (n + 1) / 2 < #(cls s true)
    --> k : (n + 1) / 2 < #(cls s true)
    · exact spin_step (b := true) (by simp; omega) fun a ha => ih _ (by have := up _ a ha; /-> a : Fin n;  ha : a ∈ cls s true;  this : #(cls (update s a !true) true) + 1 = #(cls s true)  ⊢ #(cls (update s a !true) true) - (n + 1) / 2 + ((n + 1) / 2 - #(cls (update s a !true) true)) = d -/ omega)
    --> k : ¬(n + 1) / 2 < #(cls s true)
    · exact spin_step (b := false) (by simp; omega) fun a ha => ih _ (by have := up _ a ha; have := tot (update s a !false); /-> a : Fin n;  ha : a ∈ cls s false;  this✝ : #(cls (update s a !false) false) + 1 = #(cls s false);  this : #(cls (update s a !false) true) + #(cls (update s a !false) false) = n  ⊢ #(cls (update s a !false) true) - (n + 1) / 2 + ((n + 1) / 2 - #(cls (update s a !false) true)) = d -/ omega)
end Form

/-! ## The multiplier inequality -/

section Mult
variable {n : ℕ} {Z E R : ℝ}
lemma Dv_cmul' (f : Space → ℝ) (c : ℝ) (v) : Dv v (fun x => c * f x) = fun x => c * Dv v f x := by
  ext x; /-> x : Space  ⊢ Dv v (fun x => c * f x) x = c * Dv v f x -/ exact congr($(fderiv_const_smul_field (𝕜 := ℝ) (f := f) c) x v)
lemma h1_cmul (f : Space → ℝ) (c y) : h1 Z (fun x => c * f x) y = c * h1 Z f y := by
  simp only [h1, lap, Dv_cmul', ← mul_sum]; /-> ⊢ -(c * ∑ i, Dv (bv i) (Dv (bv i) f) y) / 2 - Z * (c * f y * ‖y‖⁻¹) = c * ((-∑ i, Dv (bv i) (Dv (bv i) f) y) / 2 - Z * (f y * ‖y‖⁻¹)) -/ ring
lemma Hop_cmul (f : Cfg n → ℝ) (c x) : Hop Z E (fun x => c * f x) x = c * Hop Z E f x := by
  simp only [Hop, hI, h1_cmul, mul_sub, mul_sum, mul_add, mul_left_comm c]
def oI (Z : ℝ) (i : Fin n) (f : Cfg n → ℝ) (x : Cfg n) : ℝ := hI Z i f x + f x * vI i x
lemma oI_ins (f : Cfg (n + 1) → ℝ) (i y X) : oI Z i f (ins i y X) = h1 Z (fun y => f (ins i y X)) y + f (ins i y X) * ∑ j, ‖y - X j‖⁻¹ := by
  simp [oI, hI, vI, Fin.sum_univ_succAbove _ i]
lemma Hop_ins (f : Cfg (n + 1) → ℝ) (i y X) : Hop Z E f (ins i y X) = Hop Z E (fun X => f (ins i y X)) X + oI Z i f (ins i y X) := by
  have this (j z) : update (ins i y X) (i.succAbove j) z = ins i y (update X j z) := (Fin.insertNth_update ..).symm
  simp only [Hop, oI, hI, vI, Fin.sum_univ_succAbove _ i, ins_same, ins_above, this, sub_self, norm_zero, inv_zero, zero_add,
    add_div, add_mul, sum_add_distrib, ← sum_mul, ← sum_div, norm_sub_rev (X _) y]
  ring
lemma hi_oI {f g : Cfg n → ℝ} (hf : BM f) (hg : Sm g) (Z i) :
    HI volume (fun x => f x * oI Z i g x) ((∫ x, f x * hI Z i g x) + ∫ x, f x * g x * vI i x) :=
  ((hi (int_hI hf hg Z i)).add (hi (int_vI (hf.mul (smLB hg)) i))).congr fun x => by rw [oI]; /-> ⊢ f x * hI Z i g x + f x * g x * vI i x = f x * (hI Z i g x + g x * vI i x) -/ ring
lemma slice {f g : Cfg (n + 1) → ℝ} (hf : BM f) (hg : Sm g) (Z E i) :
    HI volume (fun y => QQ Z E (fun X => f (ins i y X)) (fun X => g (ins i y X))) (QQ Z E f g - ∫ x, f x * oI Z i g x) := by
  have k := (hiQ hf hg Z E).sub (hi (hi_oI hf hg Z i).1)
  --> k : HI volume (fun x => f x * Hop Z E g x - f x * oI Z i g x) (QQ Z E f g - ∫ (x : Cfg (n + 1)), f x * oI Z i g x)
  exact HI.congr ⟨intY i k.1, (fubY i k.1).symm.trans k.2⟩ fun y => by simp only [Hop_ins, mul_add, add_sub_cancel_right, QQ]
/-- The energy of the other electrons when electron `i` is at `y`. -/
def QY (Z E : ℝ) (i : Fin (n + 1)) (f : Cfg (n + 1) → ℝ) (y : Space) : ℝ := QQ Z E (fun X => f (ins i y X)) fun X => f (ins i y X)
lemma lbAt {w : Space → ℝ} (hw : LB w) (i : Fin n) : LB fun x : Cfg n => w (x i) := hw.comp (.cont (continuous_apply i))
lemma sliceW {f : Cfg (n + 1) → ℝ} (hf : Tst f) {w : Space → ℝ} (hw : LB w) (Z E i) :
    HI volume (fun y => w y * QY Z E i f y) (QQ Z E (fun x => w (x i) * f x) f - ∫ x, w (x i) * f x * oI Z i f x) :=
  (slice (hf.bm.lmul (lbAt hw i)) hf.1 Z E i).congr fun y => by simp [QY, QQ, mul_assoc, integral_const_mul]

lemma h1_symm {f g : Space → ℝ} (hf : Tst f) (hg : Tst g) : ∫ x, f x * h1 Z g x = ∫ x, g x * h1 Z f x := by
  have k {f g : Space → ℝ} (hf : Tst f) (hg : Tst g) := (hi (int_h1 hf.bm hg.1 Z)).same
    (((HI.sum univ fun k => hi (hf.bm.mul ((hg.dv (bv k)).dv (bv k)).bm.1).int).mul (-1 / 2)).sub ((hi ((hf.bm.mul hg.bm.1).coul1 0)).mul Z))
    fun x => by rw [h1, lap, ← mul_sum, sub_zero]; /-> hf✝ : Tst f✝;  hg✝ : Tst g✝;  x : Space  ⊢ f x * ((-∑ k, Dv (bv k) (Dv (bv k) g) x) / 2 - Z * (g x * ‖x‖⁻¹)) = -1 / 2 * (f x * ∑ i, Dv (bv i) (Dv (bv i) g) x) - Z * (f x * g x * ‖x‖⁻¹) -/ ring
  --> k : ∀ {f g : Space → ℝ}, Tst f → Tst g → ∫ (x : Space), f x * h1 Z g x = -1 / 2 * ∑ i, ∫ (x : Space), f x * Dv (bv i) (Dv (bv i) g) x ∂volume - Z * ∫ (x : Space), f x * g x * ‖x - 0‖⁻¹
  rw [k hf hg, k hg hf]; simp only [ibp hf (hg.dv _).1, ibp hg (hf.dv _).1]; /-> ⊢ -1 / 2 * ∑ x, -∫ (x_1 : Space), Dv (bv x) f x_1 * Dv (bv x) g x_1 ∂volume - Z * ∫ (x : Space), f x * g x * ‖x - 0‖⁻¹ = -1 / 2 * ∑ x, -∫ (x_1 : Space), Dv (bv x) g x_1 * Dv (bv x) f x_1 ∂volume - Z * ∫ (x : Space), g x * f x * ‖x - 0‖⁻¹ -/ simp only [mul_comm]

variable {u : Space → ℝ}
lemma tstAA {f : Cfg (n + 1) → ℝ} (hu : Tst u) (hf : Tst f) (i) : Tst (AA i u f) := by
  obtain ⟨B, hB⟩ := hu.supp; obtain ⟨C, hC⟩ := (hf.bm.split i).2
  --> B : ℝ;  hB : ∀ (x : Space), u x ≠ 0 → ‖x‖ ≤ B;  C : ℝ
  --> hC : ∀ (x : Cfg n × Space), f (ins i x.2 x.1) ≠ 0 → ‖x‖ ≤ C
  refine .of (param hu.bm.int (.of_forall hB) (G := fun X y => f (ins i y X)) (hf.1.comp (smIns i))).1 C fun X h => ?_
  --> X : Cfg n;  h : AA i u f X ≠ 0  ⊢ ‖X‖ ≤ C
  obtain ⟨y, hy⟩ := exists_ne_zero_of_integral_ne_zero h
  --> y : Space;  hy : u y * f (ins i y X) ≠ 0
  exact (norm_fst_le (X, y)).trans (hC _ (right_ne_zero_of_mul hy))
lemma tstTT {f : Cfg n → ℝ} (hu : Tst u) (hf : Tst f) (i) : Tst (TT i u u f) ∧
    ∀ v x, Dv v (TT i u u f) x = TT i u u (Dv (update v i 0) f) x + TT i (Dv (v i) u) u f x := by
  obtain ⟨B, hB⟩ := hu.supp; obtain ⟨C, hC⟩ := (bmTT hu.bm hu.bm hf.bm i).2
  --> B : ℝ;  hB : ∀ (x : Space), u x ≠ 0 → ‖x‖ ≤ B;  C : ℝ;  hC : ∀ (x : Cfg n), TT i u u f x ≠ 0 → ‖x‖ ≤ C
  obtain ⟨a, b⟩ := param (μ := volume) hu.bm.int (.of_forall hB) (G := fun x y => f (update x i y)) (hf.1.comp (smUpd i))
  --> a : ContDiff ℝ ↑⊤ fun x => ∫ (y : Space), u y * f (update x i y) ∂volume
  --> b : ∀ (v x : Fin n → Space), Dv v (fun x => ∫ (y : Space), u y * f (update x i y) ∂volume) x = ∫ (y : Space), u y * Dv v (fun x => f (update x i y)) x ∂volume
  have c : Sm fun x : Cfg n => u (x i) := hu.1.comp (by fun_prop)
  refine ⟨.of (c.mul a) C hC, fun v x => ?_⟩
  --> v x : Cfg n
  have d (y) := Dv_comp hf.1 (A := fun x => update x i y) ((smUpd i).comp (contDiff_id.prodMk contDiff_const)) (v := v) (w := update v i 0)
    fun x t => funext fun j => by by_cases h : j = i <;> simp [h]
  --> d : ∀ (y : Space), (Dv v fun x => f (update x i y)) = fun x => Dv (update v i 0) f (update x i y)
  unfold TT; rw [Dv_mul c a, Dv_comp hu.1 (A := fun x : Cfg n => x i) (by fun_prop) (v := v) (w := v i) fun _ _ => rfl]
  --> ⊢ (fun x => u (x i) * Dv v (fun x => ∫ (y : Space), u y * f (update x i y) ∂volume) x + (∫ (y : Space), u y * f (update x i y) ∂volume) * (fun x => Dv (v i) u (x i)) x) x = (u (x i) * ∫ (y : Space), u y * Dv (update v i 0) f (update x i y)) + Dv (v i) u (x i) * ∫ (y : Space), u y * f (update x i y)
  simp only [b, d]; /-> ⊢ u (x i) * ∫ (y : Space), … ∂volume + (∫ (y : Space), u y * f (update x i y) ∂volume) * Dv (v i) u (x i) = (u (x i) * ∫ (y : Space), u y * Dv (update v i 0) f (update x i y)) + … -/ ring
def PP (hu : Tst u) (i : Fin n) (f : TS n) : TS n := ⟨_, (tstTT hu f.2 i).1⟩

lemma cauchy {α : Type} [MeasurableSpace α] {μ : Measure α} {f g : α → ℝ} {a b c} (ha : HI μ (fun x => f x ^ 2) a)
    (hb : HI μ (fun x => g x ^ 2) b) (hc : HI μ (fun x => f x * g x) c) : c ^ 2 ≤ a * b := by
  have := discrim_le_zero (a := a) (b := 2 * c) (c := b) fun t => by
    --> t : ℝ  ⊢ 0 ≤ a * (t * t) + 2 * c * t + b
    linarith [(((ha.mul (t * t)).add (hc.mul (2 * t))).add hb).pos fun x => by nlinarith [sq_nonneg (t * f x + g x)]]
  --> this : discrim a (2 * c) b ≤ 0
  unfold discrim at this; /-> this : (2 * c) ^ 2 - 4 * a * b ≤ 0 -/ linarith
lemma nrm_TT {p h : Space → ℝ} {f : Cfg (n + 1) → ℝ} (hp : BM p) (hh : BM h) (hf : BM f) (i) :
    nrm (TT i p h f) ≤ (∫ y, p y ^ 2) * (∫ y, h y ^ 2) * nrm f := by
  have k := (bmTT hp hh hf i).sq.int (μ := volume)
  --> k : Integrable (fun x => TT i p h f x ^ 2) volume
  rw [nrm, nrm, fubX i k, fubX i hf.sq.int]
  --> ⊢ ∫ (X : Cfg n) (y : Space), TT i p h f (ins i y X) ^ 2 ≤ … * ∫ (X : Cfg n) (y : Space), f (ins i y X) ^ 2
  refine (hi (intX i k)).le ((hi (intX i hf.sq.int)).mul _) fun X => ?_
  --> X : Cfg n  ⊢ ∫ (y : Space), TT i p h f (ins i y X) ^ 2 ≤ … * ∫ (y : Space), f (ins i y X) ^ 2
  simp only [TT_ins, mul_pow, integral_mul_const, mul_assoc]
  --> ⊢ (∫ (a : Space), p a ^ 2) * AA i h f X ^ 2 ≤ (∫ (y : Space), p y ^ 2) * ((∫ (y : Space), h y ^ 2) * ∫ (y : Space), f (ins i y X) ^ 2)
  exact mul_le_mul_of_nonneg_left (cauchy (hi hh.sq.int) (hi (hf.one i X).sq.int) (hi (hh.mul (hf.one i X).1).int)) (integral_nonneg fun _ => sq_nonneg _)
lemma Tame.of {A : TS n → TS n} (h0 : ∃ D, ∀ f : TS n, nrm f.1 = 1 → nrm (A f).1 ≤ D)
    (h : ∀ C i k, ∃ D, ∀ f : TS n, nrm f.1 = 1 → nrm (Dv (ee i k) f.1) ≤ C → nrm (Dv (ee i k) (A f).1) ≤ D) : Tame A := fun C => by
  --> ⊢ ∃ D, ∀ (f : ↥(TS n)), nrm ↑f = 1 → (∀ (i : Fin n) (k : Fin 3), nrm (Dv (ee i k) ↑f) ≤ C) → nrm ↑(A f) ≤ D ∧ ∀ (i : Fin n) (k : Fin 3), nrm (Dv (ee i k) ↑(A f)) ≤ D
  obtain ⟨D0, h0⟩ := h0; choose D hD using h C
  --> D0 : ℝ;  h0 : ∀ (f : ↥(TS n)), nrm ↑f = 1 → nrm ↑(A f) ≤ D0;  D : Fin n → Fin 3 → ℝ
  --> hD : ∀ (i : Fin n) (k : Fin 3) (f : ↥(TS n)), nrm ↑f = 1 → nrm (Dv (ee i k) ↑f) ≤ C → nrm (Dv (ee i k) ↑(A f)) ≤ D i k
  obtain ⟨M, hM⟩ := Finite.exists_le (uncurry D)
  --> M : ℝ;  hM : ∀ (i : Fin n × Fin 3), uncurry D i ≤ M
  exact ⟨max D0 M, fun f a b => ⟨le_max_of_le_left (h0 f a), fun i k => le_max_of_le_right ((hD i k f a (b i k)).trans (hM (i, k)))⟩⟩
lemma Tame.pp (hu : Tst u) (i : Fin (n + 1)) : Tame (PP hu i) := by
  refine .of ⟨_, fun f h => h ▸ nrm_TT hu.bm hu.bm (tst f).bm i⟩ fun C j k =>
    ⟨2 * ((∫ y, u y ^ 2) * (∫ y, u y ^ 2) * C + (∫ y, Dv (ee j k i) u y ^ 2) * (∫ y, u y ^ 2) * 1), fun f a b => ?_⟩
  --> C : ℝ;  j : Fin (n + 1);  k : Fin 3;  f : ↥(TS (n + 1));  a : nrm ↑f = 1
  --> b : nrm (Dv (ee j k) ↑f) ≤ C
  --> ⊢ nrm (Dv (ee j k) ↑(PP hu i f)) ≤ 2 * (((∫ (y : Space), u y ^ 2) * ∫ (y : Space), u y ^ 2) * C + ((∫ (y : Space), Dv (ee j k i) u y ^ 2) * ∫ (y : Space), u y ^ 2) * 1)
  have t := ((tst f).dv (update (ee j k) i 0)).bm
  --> t : BM (Dv (update (ee j k) i 0) ↑f)
  refine (nrm_le (bmTT hu.bm hu.bm t i) (bmTT (hu.dv (ee j k i)).bm hu.bm (tst f).bm i) 2 fun x => ?_).trans ?_
  --> x : Cfg (n + 1)
  --> ⊢ Dv (ee j k) (↑(PP hu i f)) x ^ 2 ≤ 2 * (TT i u u (Dv (update (ee j k) i 0) ↑f) x ^ 2 + TT i (Dv (ee j k i) u) u (↑f) x ^ 2)
  · simp only [PP, (tstTT hu f.2 i).2]; /-> ⊢ (… + TT i (Dv (ee j k i) u) u (↑f) x) ^ 2 ≤ 2 * (TT i u u (Dv (update (ee j k) i 0) ↑f) x ^ 2 + TT i (Dv (ee j k i) u) u (↑f) x ^ 2) -/ exact add_sq_le
  --> ⊢ 2 * (nrm (TT i u u (Dv (update (ee j k) i 0) ↑f)) + nrm (TT i (Dv (ee j k i) u) u ↑f)) ≤ …
  refine mul_le_mul_of_nonneg_left (add_le_add ((nrm_TT hu.bm hu.bm t i).trans (mul_le_mul_of_nonneg_left (le_trans ?_ b) (mul_self_nonneg _)))
    (a ▸ nrm_TT (hu.dv _).bm hu.bm (tst f).bm i)) zero_le_two
  --> ⊢ nrm (Dv (update (ee j k) i 0) ↑f) ≤ nrm (Dv (ee j k) ↑f)
  by_cases e : i = j
  --> e : i = j
  · have : update (ee j k) i 0 = 0 := by simp [ee, e, Pi.single]
    rw [this]; /-> ⊢ nrm (Dv 0 ↑f) ≤ nrm (Dv (ee j k) ↑f) -/ exact le_trans (by simp [nrm, Dv]) (nrm_nonneg _)
  --> e : ¬i = j
  · rw [update_eq_self_iff.2 (by simp [ee, e])]

lemma TT_perm (q : Equiv.Perm (Fin n)) (i p h f x) : TT i p h f (x ∘ q) = TT (q i) p h (fun x => f (x ∘ q)) x := by
  simp [TT, update_comp_equiv]
lemma anti_TT {s : Fin n → Bool} {f} (k : Anti s f) (b p h) : Anti s fun x => ∑ i ∈ cls s b, TT i p h f x := fun i j a c x => by
  --> ⊢ (fun x => ∑ i ∈ cls s b, TT i p h f x) (x ∘ ⇑(Equiv.swap i j)) = -(fun x => ∑ i ∈ cls s b, TT i p h f x) x
  simp only [TT_perm, k i j a c]
  --> ⊢ ∑ x_1 ∈ cls s b, TT ((Equiv.swap i j) x_1) p h (fun x => -f x) x = -∑ i ∈ cls s b, TT i p h f x
  rw [sum_swap (by simp [c]) fun i => TT i p h (fun x => -f x) x]; /-> ⊢ ∑ b ∈ cls s b, TT b p h (fun x => -f x) x = -∑ i ∈ cls s b, TT i p h f x -/ simp [TT, integral_neg]

def ball (R : ℝ) : Submodule ℝ (TS n) where
  carrier := {f | ∀ x i, R < ‖x i‖ → f.1 x = 0}
  add_mem' h k x i a := by simp [h x i a, k x i a]
  zero_mem' := by simp
  smul_mem' c f h x i a := by simp [h x i a]

lemma hiJ {f : Cfg (n + 1) → ℝ} (hu : BM u) (hf : BM f) (i) :
    HI volume (fun x => f x ^ 2 * ∫ z, u z ^ 2 * ‖z - x i‖⁻¹) (∫ X, JJ u fun y => f (ins i y X)) ∧ Integrable fun X => JJ u fun y => f (ins i y X) := by
  have := ((hf.sq.prod hu.sq).coul (μ := volume) (continuous_apply i)).integral_prod_left
  --> this : Integrable (fun x => ∫ (y : Space), f (x, y).1 ^ 2 * u (x, y).2 ^ 2 * ‖(x, y).2 - (x, y).1 i‖⁻¹) volume
  simp only [mul_assoc, integral_const_mul] at this
  --> this : Integrable (fun x => f x ^ 2 * ∫ (a : Space), u a ^ 2 * ‖a - x i‖⁻¹) volume
  exact ⟨⟨this, by simpa [JJ] using fubX i this⟩, by simpa [JJ] using intX i this⟩
lemma hiK {f : Cfg (n + 1) → ℝ} (hu : BM u) (hf : BM f) (i) :
    HI volume (fun x => u (x i) * f x * ∫ z, u z * f (update x i z) * ‖z - x i‖⁻¹) (∫ X, KK u fun y => f (ins i y X)) ∧
      Integrable fun X => KK u fun y => f (ins i y X) := by
  have : Integrable fun x => u (x i) * f x * ∫ z, u z * f (update x i z) * ‖z - x i‖⁻¹ :=
    (((bmKer hu hu hf i).mul (hf.1.comp LB.id.fst)).coul (μ := volume) (continuous_apply i)).integral_prod_left.congr
      (.of_forall fun x => by simp only [← integral_const_mul]; congr 1; ext z; /-> x : Cfg (n + 1);  z : Space  ⊢ u (x i) * (u z * f (update x i z)) * f x * ‖z - x i‖⁻¹ = u (x i) * f x * (u z * f (update x i z) * ‖z - x i‖⁻¹) -/ ring)
  exact ⟨⟨this, by simpa [KK] using fubX i this⟩, by simpa [KK] using intX i this⟩

lemma QQ_AA {f : Cfg (n + 1) → ℝ} (hu : Tst u) (hf : Tst f) {g} (hg : Tst g) (Z E i) :
    HI volume (fun y => u y * QQ Z E g fun X => f (ins i y X)) (QQ Z E g (AA i u f)) := by
  obtain ⟨B, hB⟩ := (hf.bm.split i).2; obtain ⟨C, hC⟩ := (hf.bm.split i).bdd
  --> B : ℝ;  hB : ∀ (x : Cfg n × Space), f (ins i x.2 x.1) ≠ 0 → ‖x‖ ≤ B;  C : ℝ
  --> hC : ∀ (x : Cfg n × Space), ‖f (ins i x.2 x.1)‖ ≤ C
  have b : BM fun X : Cfg n => if ‖X‖ ≤ B then (1 : ℝ) else 0 :=
    ⟨⟨.ite (measurableSet_le (by fun_prop) (by fun_prop)) (by fun_prop) (by fun_prop), fun _ => ⟨1, fun x _ => by split_ifs <;> simp⟩⟩, B, by simp⟩
  have I : Integrable (uncurry fun X y => u y * f (ins i y X) * Hop Z E g X) (volume.prod volume) :=
    (((hiQ b hg.1 Z E).1.mul_prod hu.bm.int).bdd_mul (hf.bm.split i).1.1.aestronglyMeasurable (.of_forall hC)).congr (.of_forall fun p => by
      --> p : Cfg n × Space
      --> ⊢ (fun x => f (ins i x.2 x.1) * ((if ‖x.1‖ ≤ B then 1 else 0) * Hop Z E g x.1 * u x.2)) p = uncurry (fun X y => u y * f (ins i y X) * Hop Z E g X) p
      by_cases e : f (ins i p.2 p.1) = 0
      --> e : f (ins i p.2 p.1) = 0
      · simp [e, uncurry]
      --> e : ¬f (ins i p.2 p.1) = 0
      · simp only [uncurry, (norm_fst_le p).trans (hB p e), if_true]; /-> ⊢ f (ins i p.2 p.1) * (1 * Hop Z E g p.1 * u p.2) = u p.2 * f (ins i p.2 p.1) * Hop Z E g p.1 -/ ring)
  refine HI.congr ⟨I.integral_prod_right, (integral_integral_swap I).symm.trans ?_⟩ fun y => ?_
  --> ⊢ ∫ (x : Cfg n) (y : Space), u y * f (ins i y x) * Hop Z E g x = QQ Z E g (AA i u f)
  · simp only [integral_mul_const]; /-> ⊢ ∫ (x : Cfg n), (∫ (a : Space), u a * f (ins i a x)) * Hop Z E g x = QQ Z E g (AA i u f) -/ exact QQ_symm (tstAA hu hf i) hg
  --> y : Space  ⊢ ∫ (x : Cfg n), uncurry (fun X y => u y * f (ins i y X) * Hop Z E g X) (x, y) = …
  · rw [QQ_symm hg (hf.rest i y)]; /-> ⊢ … = u y * QQ Z E (fun X => f (ins i y X)) g -/ simp [mul_assoc, integral_const_mul, QQ]

/-- Adding an electron in the orbital `u` doesn't lower the energy. -/
lemma addition (hu : Tst u) (hR : ∀ y, R < ‖y‖ → u y = 0) {s : Fin (n + 1) → Bool} (b) (P : Pos Z E (sec (Fin.cons b s) ⊓ ball R))
    {f} (hf : f ∈ sec s ⊓ ball R) :
    ∑ i ∈ cls s b, (2 * QB Z E (PP hu i f) f - QQ Z E (AA i u f.1) (AA i u f.1) + ∫ X, KK u fun y => f.1 (ins i y X)) ≤
      (∫ z, u z ^ 2) * QB Z E f f + (∫ z, u z * h1 Z u z) * nrm f.1 + ∑ i, ∫ X, JJ u fun y => f.1 (ins i y X) := by
  have tf := tst f
  --> tf : Tst ↑f
  have T : Tst fun x : Cfg (n + 2) => u (x 0) * f.1 fun j => x j.succ := by
    refine .of ((hu.1.comp (by fun_prop)).mul (tf.1.comp (by fun_prop))) |R| fun x hx => (pi_norm_le_iff_of_nonneg (abs_nonneg _)).2 fun j => ?_
    --> x : Cfg (n + 2);  hx : (u (x 0) * ↑f fun j => x j.succ) ≠ 0;  j : Fin (n + 2)  ⊢ ‖x j‖ ≤ |R|
    refine le_trans (not_lt.1 fun h => hx ?_) (le_abs_self R)
    --> h : R < ‖x j‖  ⊢ (u (x 0) * ↑f fun j => x j.succ) = 0
    induction j using Fin.cases with
    --> h : R < ‖x 0‖
    | zero => simp [hR _ h]
    --> j : Fin (n + 1);  h : R < ‖x j.succ‖
    | succ j => simp [hf.2 (fun j => x j.succ) j h]
  let F : TS (n + 2) := ⟨_, T⟩
  have is (z) (x : Cfg (n + 1)) (j : Fin (n + 1)) : ins 0 z x j.succ = x j := ins_above 0 z x j
  have er (d) : (cls (Fin.cons b s) d).erase 0 = (cls s d).map (Fin.succEmb _) := by
    ext j; /-> j : Fin (n + 1 + 1)  ⊢ j ∈ (cls (Fin.cons b s) d).erase 0 ↔ j ∈ Finset.map (Fin.succEmb (n + 1)) (cls s d) -/ induction j using Fin.cases <;> simp
  --> er : ∀ (d : Bool), (cls (Fin.cons b s) d).erase 0 = Finset.map (Fin.succEmb (n + 1)) (cls s d)
  have an (d) : AntiOn ((cls (Fin.cons b s) d).erase 0) F := by
    simp only [er, AntiOn, forall_mem_map]; intro i hi j hj e
    --> i : Fin (n + 1);  hi : i ∈ cls s d;  j : Fin (n + 1);  hj : j ∈ cls s d
    --> e : (Fin.succEmb (n + 1)) i ≠ (Fin.succEmb (n + 1)) j
    --> ⊢ (pm (Equiv.swap ((Fin.succEmb (n + 1)) i) ((Fin.succEmb (n + 1)) j))) F = -F
    refine Subtype.ext (funext fun x => ?_)
    --> x : Cfg (n + 1 + 1)
    --> ⊢ ↑((pm (Equiv.swap ((Fin.succEmb (n + 1)) i) ((Fin.succEmb (n + 1)) j))) F) x = ↑(-F) x
    have := hf.1 i j (by simpa using e) (by simp_all) fun j => x j.succ
    --> this : ↑f ((fun j => x j.succ) ∘ ⇑(Equiv.swap i j)) = -↑f fun j => x j.succ
    simp only [comp_def] at this
    --> this : (↑f fun x_1 => x ((Equiv.swap i j) x_1).succ) = -↑f fun j => x j.succ
    simp [pm_apply, F, (Fin.succ_injective _).swap_apply, this, Equiv.swap_apply_of_ne_of_ne (Fin.succ_ne_zero i).symm (Fin.succ_ne_zero j).symm]
  have bl : F ∈ ball R := fun x j h => by
    --> x : Cfg (n + 2);  j : Fin (n + 2);  h : R < ‖x j‖  ⊢ ↑F x = 0
    induction j using Fin.cases with
    --> h : R < ‖x 0‖
    | zero => simp [F, hR _ h]
    --> j : Fin (n + 1);  h : R < ‖x j.succ‖
    | succ j => simp [F, hf.2 (fun j => x j.succ) j h]
  have key := join_pos (a := 0) (by simp) (an b) (QB Z E) QB_pm (P _ ⟨join_sec an, sub_mem bl (sum_mem fun c _ x j h =>
    bl _ (Equiv.swap 0 c j) (by simpa using h))⟩)
  --> key : ∑ b ∈ (cls (Fin.cons b s) b).erase 0, ((QB Z E) ((pm (Equiv.swap 0 b)) F)) F ≤ ((QB Z E) F) F
  have HF (z x) : Hop Z E F.1 (ins 0 z x) = u z * Hop Z E f.1 x + f.1 x * (h1 Z u z + u z * ∑ j, ‖z - x j‖⁻¹) := by
    simp only [Hop_ins (n := n + 1), oI_ins (n := n + 1), F, ins_same, is, Hop_cmul]
    --> ⊢ u z * Hop Z E (fun x => ↑f fun j => x j) x + (h1 Z (fun y => u y * ↑f fun j => x j) z + (u z * ↑f fun j => x j) * ∑ j, ‖z - x j‖⁻¹) = …
    simp only [mul_comm _ (f.1 x), h1_cmul]; /-> ⊢ … + (↑f x * h1 Z u z + ↑f x * u z * ∑ j, ‖z - x j‖⁻¹) = … -/ ring
  have sp (G : TS (n + 2)) : HI volume (fun x => ∫ z, G.1 (ins 0 z x) * Hop Z E F.1 (ins 0 z x)) (QB Z E G F) :=
    have k := (hiQ (tst G).bm T.1 Z E).1
    ⟨intX 0 k, (fubX 0 k).symm⟩
  rw [er, sum_map] at key
  --> key : ∑ x ∈ cls s b, ((QB Z E) ((pm (Equiv.swap 0 ((Fin.succEmb (n + 1)) x))) F)) F ≤ ((QB Z E) F) F
  refine le_trans (le_of_eq (sum_congr rfl fun i _ => ?_)) (key.trans (le_of_eq ?_))
  --> i : Fin (n + 1);  x✝ : i ∈ cls s b
  --> ⊢ … = ((QB Z E) ((pm (Equiv.swap 0 ((Fin.succEmb (n + 1)) i))) F)) F
  · have tp := (tst (PP hu i f)).bm
    --> tp : BM ↑(PP hu i f)
    have k := (((sp (pm (.swap 0 i.succ) F)).sub (hiQ tp tf.1 Z E)).sub (hiK hu.bm tf.bm i).1).congr
      (g := fun x => f.1 x * TT i u u (oI Z i f.1) x) fun x => by
        --> x : Cfg (n + 1)
        --> ⊢ (∫ (z : Space), ↑((pm (Equiv.swap 0 i.succ)) F) (ins 0 z x) * Hop Z E (↑F) (ins 0 z x)) - ↑(PP hu i f) x * Hop Z E (↑f) x - u (x i) * ↑f x * ∫ (z : Space), u z * ↑f (update x i z) * ‖z - x i‖⁻¹ = ↑f x * TT i u u (oI Z i ↑f) x
        have e (z) : (pm (.swap 0 i.succ) F).1 (ins 0 z x) = u (x i) * f.1 (update x i z) := by
          simp only [pm_apply, F, comp, Equiv.swap_apply_left, is]; refine congrArg (_ * f.1 ·) (funext fun j => ?_)
          --> j : Fin (n + 1)  ⊢ ins 0 z x ((Equiv.swap 0 i.succ) j.succ) = update x i z j
          by_cases e : j = i <;> simp [e, Equiv.swap_apply_def, is]
        simp only [e, HF]
        --> ⊢ (∫ (z : Space), u (x i) * ↑f (update x i z) * (u z * Hop Z E (↑f) x + ↑f x * (h1 Z u z + u z * ∑ j, ‖z - x j‖⁻¹))) - ↑(PP hu i f) x * Hop Z E (↑f) x - … = ↑f x * TT i u u (oI Z i ↑f) x
        obtain ⟨y, X, rfl⟩ : ∃ y X, x = ins i y X := ⟨_, _, (Fin.insertNth_self_removeNth i x).symm⟩
        --> ⊢ (∫ (z : Space), u (ins i y X i) * ↑f (update (ins i y X) i z) * (u z * Hop Z E (↑f) (ins i y X) + ↑f (ins i y X) * (h1 Z u z + u z * ∑ j, ‖z - ins i y X j‖⁻¹))) - ↑(PP hu i f) (ins i y X) * Hop Z E (↑f) (ins i y X) - u (ins i y X i) * ↑f (ins i y X) * ∫ (z : Space), u z * ↑f (update (ins i y X) i z) * ‖z - ins i y X i‖⁻¹ = ↑f (ins i y X) * TT i u u (oI Z i ↑f) (ins i y X)
        have g := tf.one i X; have ug := hu.bm.mul g.bm.1
        --> g : Tst fun y => ↑f (ins i y X);  ug : BM fun x => u x * ↑f (ins i x X)
        have v := HI.sum univ fun j => hi (ug.coul1 (X j))
        --> v : HI volume (fun x => ∑ i_1, u x * ↑f (ins i x X) * ‖x - X i_1‖⁻¹) (∑ i_1, ∫ (x : Space), u x * ↑f (ins i x X) * ‖x - X i_1‖⁻¹)
        have a := (((hi (int_h1 hu.bm g.1 Z)).add v).congr (g := fun z => u z * oI Z i f.1 (ins i z X)) fun z => by
          --> z : Space
          --> ⊢ u z * h1 Z (fun y => ↑f (ins i y X)) z + ∑ i_1, u z * ↑f (ins i z X) * ‖z - X i_1‖⁻¹ = u z * oI Z i (↑f) (ins i z X)
          rw [oI_ins, ← mul_sum]; ring).2
        --> a : ∫ (x : Space), u x * oI Z i (↑f) (ins i x X) = (∫ (x : Space), u x * h1 Z (fun y => ↑f (ins i y X)) x) + ∑ i_1, ∫ (x : Space), u x * ↑f (ins i x X) * ‖x - X i_1‖⁻¹
        rw [((((hi ug.int).mul (u y * Hop Z E f.1 (ins i y X))).add ((((hi (int_h1 g.bm hu.1 Z)).add v).add (hi (ug.coul1 y))).mul (u y * f.1 (ins i y X)))).congr fun z => ?_).2]
        --> ⊢ u y * Hop Z E (↑f) (ins i y X) * ∫ (x : Space), u x * ↑f (ins i x X) ∂volume + u y * ↑f (ins i y X) * (((∫ (x : Space), ↑f (ins i x X) * h1 Z u x) + ∑ i_1, ∫ (x : Space), u x * ↑f (ins i x X) * ‖x - X i_1‖⁻¹) + ∫ (x : Space), u x * ↑f (ins i x X) * ‖x - y‖⁻¹) - … - … = …
        · simp only [PP, TT_ins, AA, a, ins_same, upd_ins, h1_symm hu g]; /-> ⊢ … - (u y * ∫ (x : Space), u x * ↑f (ins i x X)) * Hop Z E (↑f) (ins i y X) - u y * ↑f (ins i y X) * ∫ (x : Space), u x * ↑f (ins i x X) * ‖x - y‖⁻¹ = ↑f (ins i y X) * (u y * ((∫ (x : Space), ↑f (ins i x X) * h1 Z u x) + ∑ i_1, ∫ (x : Space), u x * ↑f (ins i x X) * ‖x - X i_1‖⁻¹)) -/ ring
        --> z : Space
        --> ⊢ u y * Hop Z E (↑f) (ins i y X) * (u z * ↑f (ins i z X)) + u y * ↑f (ins i y X) * (↑f (ins i z X) * h1 Z u z + ∑ i_1, u z * ↑f (ins i z X) * ‖z - X i_1‖⁻¹ + u z * ↑f (ins i z X) * ‖z - y‖⁻¹) = …
        · simp only [Fin.sum_univ_succAbove _ i, ins_same, ins_above, upd_ins, ← mul_sum]; /-> ⊢ … + u y * ↑f (ins i y X) * (↑f (ins i z X) * h1 Z u z + u z * ↑f (ins i z X) * ∑ i, ‖z - X i‖⁻¹ + u z * ↑f (ins i z X) * ‖z - y‖⁻¹) = u y * ↑f (ins i z X) * (u z * Hop Z E (↑f) (ins i y X) + ↑f (ins i y X) * (h1 Z u z + u z * (‖z - y‖⁻¹ + ∑ i, ‖z - X i‖⁻¹))) -/ ring
    --> k : HI volume (fun x => ↑f x * TT i u u (oI Z i ↑f) x) (((QB Z E) ((pm (Equiv.swap 0 i.succ)) F)) F - QQ Z E ↑(PP hu i f) ↑f - ∫ (X : Cfg n), KK u fun y => ↑f (ins i y X))
    have o : Integrable fun x => oI Z i f.1 x * TT i u u f.1 x := by simpa only [PP, mul_comm] using (hi_oI tp tf.1 Z i).1
    have e1 := (hiTT k.1).same (hiTT o) fun _ => mul_comm _ _
    --> e1 : ∫ (x : Cfg (n + 1)), ↑f x * TT i u u (oI Z i ↑f) x = ∫ (x : Cfg (n + 1)), oI Z i (↑f) x * TT i u u (↑f) x
    have e2 := (slice tp tf.1 Z E i).same (QQ_AA hu tf (tstAA hu tf i) Z E i) fun y => by simp [PP, QQ, mul_assoc, integral_const_mul]
    --> e2 : QQ Z E ↑(PP hu i f) ↑f - ∫ (x : Cfg (n + 1)), ↑(PP hu i f) x * oI Z i (↑f) x = QQ Z E (AA i u ↑f) (AA i u ↑f)
    rw [k.2] at e1; simp only [mul_comm (oI Z i f.1 _)] at e1
    --> e1 : (((QB Z E) ((pm (Equiv.swap 0 i.succ)) F)) F - QQ Z E ↑(PP hu i f) ↑f - ∫ (X : Cfg n), KK u fun y => ↑f (ins i y X)) = ∫ (x : Cfg (n + 1)), TT i u u (↑f) x * oI Z i (↑f) x
    simp only [QB_apply, PP, Fin.coe_succEmb] at e1 e2 ⊢; /-> e2 : QQ Z E (TT i u u ↑f) ↑f - ∫ (x : Cfg (n + 1)), TT i u u (↑f) x * oI Z i (↑f) x = QQ Z E (AA i u ↑f) (AA i u ↑f);  e1 : (QQ Z E ↑((pm (Equiv.swap 0 i.succ)) F) ↑F - QQ Z E (TT i u u ↑f) ↑f - …) = …  ⊢ (2 * QQ Z E (TT i u u ↑f) ↑f - QQ Z E (AA i u ↑f) (AA i u ↑f) + …) = QQ Z E ↑((pm (Equiv.swap 0 i.succ)) F) ↑F -/ linarith
  --> ⊢ ((QB Z E) F) F = …
  · refine (sp F).same ((((hiQ tf.bm tf.1 Z E).mul _).add ((hi tf.bm.sq.int).mul _)).add (HI.sum univ fun i => (hiJ hu.bm tf.bm i).1)) fun x => ?_
    --> x : Cfg (n + 1)
    --> ⊢ ∫ (z : Space), ↑F (ins 0 z x) * Hop Z E (↑F) (ins 0 z x) = (∫ (z : Space), u z ^ 2) * (↑f x * Hop Z E (↑f) x) + (∫ (z : Space), u z * h1 Z u z) * ↑f x ^ 2 + ∑ i, ↑f x ^ 2 * ∫ (z : Space), u z ^ 2 * ‖z - x i‖⁻¹
    rw [(((((hi hu.bm.sq.int).mul (f.1 x * Hop Z E f.1 x)).add ((hi (int_h1 hu.bm hu.1 Z)).mul (f.1 x ^ 2))).add
      (HI.sum univ fun i => (hi (hu.bm.sq.coul1 (x i))).mul (f.1 x ^ 2))).congr fun z => ?_).2]
    --> ⊢ (↑f x * Hop Z E (↑f) x * ∫ (x : Space), u x ^ 2 ∂volume + ↑f x ^ 2 * ∫ (x : Space), u x * h1 Z u x) + ∑ i, ↑f x ^ 2 * ∫ (x_1 : Space), u x_1 ^ 2 * ‖x_1 - x i‖⁻¹ = …
    · ring
    --> z : Space
    --> ⊢ ↑f x * Hop Z E (↑f) x * u z ^ 2 + ↑f x ^ 2 * (u z * h1 Z u z) + ∑ i, ↑f x ^ 2 * (u z ^ 2 * ‖z - x i‖⁻¹) = …
    · rw [HF]; simp only [F, ins_same, is, ← mul_sum]; /-> ⊢ … + ↑f x ^ 2 * (u z ^ 2 * ∑ i, ‖z - x i‖⁻¹) = (u z * ↑f fun j => x j) * (u z * Hop Z E (↑f) x + ↑f x * (h1 Z u z + u z * ∑ i, ‖z - x i‖⁻¹)) -/ ring

/-- The Schrödinger equation, multiplied by a Lipschitz weight. -/
lemma multiplier {s : Fin n → Bool} (P : Pos Z E (sec s ⊓ ball R)) (hR : 0 < R) {w : ℝ → ℝ} (hw : LocallyLipschitz w) {ε : ℝ} (hε : 0 < ε) :
    ∀ᶠ f in near Z E (sec s ⊓ ball R), ∑ i, QQ Z E (fun x => w ‖x i‖ * f.1 x) f.1 ≤ ε := by
  obtain ⟨K, hK⟩ := hw.locallyLipschitzOn.exists_lipschitzOnWith_of_compact (isCompact_Icc (a := 0) (b := R))
  --> K : NNReal;  hK : LipschitzOnWith K w (Set.Icc 0 R)
  obtain ⟨M, hM⟩ := (isCompact_Icc (a := 0) (b := R)).exists_bound_of_continuousOn hw.continuous.continuousOn
  --> M : ℝ;  hM : ∀ x ∈ Set.Icc 0 R, ‖w x‖ ≤ M
  let v (y : Space) := w (min ‖y‖ R)
  have mem (y : Space) : min ‖y‖ R ∈ Set.Icc 0 R := ⟨by positivity, min_le_right _ _⟩
  have lip (x y) : |v x - v y| ≤ K * ‖x - y‖ := (hK.dist_le_mul _ (mem x) _ (mem y)).trans (by
    --> x y : Space  ⊢ ↑K * dist (min ‖x‖ R) (min ‖y‖ R) ≤ ↑K * ‖x - y‖
    gcongr; /-> ⊢ dist (min ‖x‖ R) (min ‖y‖ R) ≤ ‖x - y‖ -/ simpa [dist_eq_norm] using (lipschitzWith_one_norm.min_const R).dist_le_mul x y)
  have ex (f : TS n) : ∃ g : Space → ℝ, Sm g ∧ (∀ y, |g y| ≤ M) ∧ LipschitzWith K g ∧
      ∑ i, QQ Z E (fun x => v (x i) * f.1 x) f.1 ≤ ∑ i, QQ Z E (fun x => g (x i) * f.1 x) f.1 + ε / 2 := by
    have tf := tst f
    --> tf : Tst ↑f
    obtain ⟨t, ht, k⟩ := exists_pos_mul_lt (half_pos hε) (n * K * ∫ x, |f.1 x * Hop Z E f.1 x|)
    --> t : ℝ;  ht : 0 < t;  k : (↑n * ↑K * ∫ (x : Cfg n), |↑f x * Hop Z E (↑f) x|) * t < ε / 2
    obtain ⟨g, sg, hg⟩ := mollify (f := v) (hw.continuous.comp (by fun_prop)) ht
    --> g : Space → ℝ;  sg : ContDiff ℝ (↑⊤) g
    --> hg : ∀ (x y : Space) (a b C : ℝ), (∀ (z : Space), ‖z‖ < t → |v (x - z) - a * v (y - z) - b| ≤ C) → |g x - a * g y - b| ≤ C
    refine ⟨g, sg, fun y => by simpa using hg y y 0 0 M fun z _ => by simpa using hM _ (mem (y - z)),
      .of_dist_le_mul fun x y => by simpa [dist_eq_norm] using hg x y 1 0 _ fun z _ => by simpa using lip (x - z) (y - z), ?_⟩
    --> ⊢ ∑ i, QQ Z E (fun x => v (x i) * ↑f x) ↑f ≤ ∑ i, QQ Z E (fun x => g (x i) * ↑f x) ↑f + ε / 2
    refine (sum_le_sum fun i _ => (hiQ (tf.bm.lmul (lbAt (w := v) (LB.cont (hw.continuous.comp (by fun_prop))) i)) tf.1 Z E).le
      ((hiQ (tf.bm.lmul (lbAt (smLB sg) i)) tf.1 Z E).add ((hi (hiQ tf.bm tf.1 Z E).1.abs).mul (K * t))) fun x => ?_).trans ?_
    --> i : Fin n;  x✝ : i ∈ univ;  x : Cfg n
    --> ⊢ v (x i) * ↑f x * Hop Z E (↑f) x ≤ g (x i) * ↑f x * Hop Z E (↑f) x + ↑K * t * |↑f x * Hop Z E (↑f) x|
    · have : |g (x i) - v (x i)| ≤ K * t := by
        simpa using hg (x i) 0 0 (v (x i)) (K * t) fun z hz => by
          --> z : Space;  hz : ‖z‖ < t  ⊢ |v (x i - z) - 0 * v (0 - z) - v (x i)| ≤ ↑K * t
          rw [zero_mul, sub_zero]; /-> ⊢ |v (x i - z) - v (x i)| ≤ ↑K * t -/ exact (lip _ _).trans (by gcongr; /-> ⊢ ‖x i - z - x i‖ ≤ t -/ simpa using hz.le)
      have := mul_le_mul_of_nonneg_right this (abs_nonneg (f.1 x * Hop Z E f.1 x))
      --> this : |g (x i) - v (x i)| * |↑f x * Hop Z E (↑f) x| ≤ ↑K * t * |↑f x * Hop Z E (↑f) x|
      rw [← abs_mul] at this; /-> this : |(g (x i) - v (x i)) * (↑f x * Hop Z E (↑f) x)| ≤ ↑K * t * |↑f x * Hop Z E (↑f) x| -/ linarith [(abs_le.1 this).1]
    --> ⊢ ∑ i, (QQ Z E (fun x => g (x i) * ↑f x) ↑f + ↑K * t * ∫ (x : Cfg n), |↑f x * Hop Z E (↑f) x|) ≤ …
    · simp [sum_add_distrib, -abs_mul]; /-> ⊢ ↑n * (↑K * t * ∫ (x : Cfg n), |↑f x * Hop Z E (↑f) x|) ≤ ε / 2 -/ linarith
  choose g sg g1 g2 g3 using ex
  --> g : ↥(TS n) → Space → ℝ;  sg : ∀ (f : ↥(TS n)), ContDiff ℝ (↑⊤) (g f)
  --> g1 : ∀ (f : ↥(TS n)) (y : Space), |g f y| ≤ M;  g2 : ∀ (f : ↥(TS n)), LipschitzWith K (g f)
  --> g3 : ∀ (f : ↥(TS n)), ∑ i, QQ Z E (fun x => v (x i) * ↑f x) ↑f ≤ ∑ i, QQ Z E (fun x => g f (x i) * ↑f x) ↑f + ε / 2
  let A (i : Fin n) (f : TS n) : TS n := ⟨fun x => g f (x i) * f.1 x, (tst f).lmul ((sg f).comp (by fun_prop))⟩
  have sq {a b : ℝ} (h : |a| ≤ b) (c : ℝ) : (a * c) ^ 2 ≤ b ^ 2 * c ^ 2 := by rw [mul_pow, ← sq_abs a]; /-> ⊢ |a| ^ 2 * c ^ 2 ≤ b ^ 2 * c ^ 2 -/ gcongr
  have tame (i) : Tame (A i) := by
    refine .of ⟨M ^ 2 / 2 * (1 + 1), fun f h => (nrm_le (tst f).bm (tst f).bm (M ^ 2 / 2) fun x => by simp only [A]; linarith [sq (g1 f (x i)) (f.1 x)]).trans (by rw [h])⟩
      fun C j k => ⟨2 * (M ^ 2 + (K * ‖ee j k i‖) ^ 2) * (C + 1), fun f a b => ?_⟩
    --> C : ℝ;  j : Fin n;  k : Fin 3;  f : ↥(TS n);  a : nrm ↑f = 1;  b : nrm (Dv (ee j k) ↑f) ≤ C
    --> ⊢ nrm (Dv (ee j k) ↑(A i f)) ≤ 2 * (M ^ 2 + (↑K * ‖ee j k i‖) ^ 2) * (C + 1)
    refine (nrm_le ((tst f).dv (ee j k)).bm (tst f).bm (2 * (M ^ 2 + (K * ‖ee j k i‖) ^ 2)) fun x => ?_).trans (by rw [a]; /-> ⊢ 2 * (M ^ 2 + (↑K * ‖ee j k i‖) ^ 2) * (nrm (Dv (ee j k) ↑f) + 1) ≤ … -/ gcongr)
    --> x : Cfg n
    --> ⊢ Dv (ee j k) (↑(A i f)) x ^ 2 ≤ 2 * (M ^ 2 + (↑K * ‖ee j k i‖) ^ 2) * (Dv (ee j k) (↑f) x ^ 2 + ↑f x ^ 2)
    have d : |Dv (ee j k i) (g f) (x i)| ≤ K * ‖ee j k i‖ := (fderiv ℝ (g f) (x i)).le_of_opNorm_le (norm_fderiv_le_of_lipschitz ℝ (g2 f)) _
    simp only [A]; rw [Dv_mul (by exact (sg f).comp (by fun_prop)) (tst f).1, Dv_comp (sg f) (A := fun x : Cfg n => x i) (by fun_prop) (v := ee j k) (w := ee j k i) fun _ _ => rfl]
    --> ⊢ (fun x => g f (x i) * Dv (ee j k) (↑f) x + ↑f x * (fun x => Dv (ee j k i) (g f) (x i)) x) x ^ 2 ≤ …
    refine add_sq_le.trans ?_
    --> ⊢ 2 * ((g f (x i) * Dv (ee j k) (↑f) x) ^ 2 + (↑f x * …) ^ 2) ≤ …
    linarith [sq (g1 f (x i)) (Dv (ee j k) f.1 x), sq d (f.1 x), sq_nonneg (M * f.1 x), sq_nonneg (K * ‖ee j k i‖ * Dv (ee j k) f.1 x)]
  have l := near_lim P ((Tame.sum univ tame).bdd _ _ _) fun f hf => ⟨fun i j a b x => by
    --> f : ↥(TS n);  hf : f ∈ sec s ⊓ ball R;  i j : Fin n;  a : i ≠ j;  b : s i = s j;  x : Fin n → Space
    --> ⊢ ↑(∑ i, A i f) (x ∘ ⇑(Equiv.swap i j)) = -↑(∑ i, A i f) x
    simp [A, hf.1 i j a b, Equiv.sum_comp (.swap i j) fun k => g f (x k) * f.1 x], fun x i h => by simp [A, hf.2 x i h]⟩
  --> l : Tendsto (fun f => ((QB Z E) (∑ i, A i f)) f) (near Z E (sec s ⊓ ball R)) (𝓝 0)
  filter_upwards [l.eventually_le_const (half_pos hε), near_mem] with f h hf
  --> f : ↥(TS n);  h : ((QB Z E) (∑ i, A i f)) f ≤ ε / 2;  hf : f ∈ sec s ⊓ ball R ∧ nrm ↑f = 1
  simp only [map_sum, LinearMap.sum_apply, QB_apply, A] at h
  --> h : ∑ d, QQ Z E (fun x => g f (x d) * ↑f x) ↑f ≤ ε / 2
  refine le_trans (le_of_eq ?_) ((g3 f).trans (by linarith))
  --> ⊢ ∑ i, QQ Z E (fun x => w ‖x i‖ * ↑f x) ↑f = ∑ i, QQ Z E (fun x => v (x i) * ↑f x) ↑f
  congr 1; ext i; congr 1; ext x
  --> i : Fin n;  x : Cfg n  ⊢ w ‖x i‖ * ↑f x = v (x i) * ↑f x
  by_cases e : R < ‖x i‖
  --> e : R < ‖x i‖
  · simp [hf.1.2 x i e]
  --> e : ¬R < ‖x i‖
  · simp [v, not_lt.1 e]

lemma ins_swap (i : Fin (n + 1)) (y X a b) : ins i y (X ∘ Equiv.swap a b) = ins i y X ∘ Equiv.swap (i.succAbove a) (i.succAbove b) := by
  funext j; induction j using Fin.succAboveCases i with
  --> ⊢ ins i y (X ∘ ⇑(Equiv.swap a b)) i = (ins i y X ∘ ⇑(Equiv.swap (i.succAbove a) (i.succAbove b))) i
  | x => simp [Equiv.swap_apply_def]
  --> j : Fin n  ⊢ ins i y (X ∘ ⇑(Equiv.swap a b)) (i.succAbove j) = (ins i y X ∘ …) (i.succAbove j)
  | p j => simp [Fin.succAbove_right_injective.swap_apply]
lemma Anti.rest {s : Fin (n + 1) → Bool} {f} (h : Anti s f) (i y) : Anti (fun j => s (Fin.succAbove i j)) fun X => f (ins i y X) :=
  fun a b c d X => by simp only [ins_swap]; /-> ⊢ f (ins i y X ∘ ⇑(Equiv.swap (i.succAbove a) (i.succAbove b))) = -f (ins i y X) -/ exact h _ _ (by simpa) d _

/-- Bessel's inequality for the energy of the other electrons. -/
lemma bessel {ι : Type} (I : Finset ι) {u : ι → Space → ℝ} (hu : ∀ k, Tst (u k)) {w v : Space → ℝ} (hw : LB w) (hv : LB v) (w0 : ∀ y, 0 ≤ w y)
    (wv : ∀ y, 1 ≤ w y * v y ∨ ∀ k, u k y = 0) (G : ∀ k ∈ I, ∑ m ∈ I, |∫ y, u k y * u m y * v y| ≤ 1) {s : Fin (n + 1) → Bool} (i)
    (P : Pos Z E (sec (fun j => s (Fin.succAbove i j)) ⊓ ball R)) {f} (hf : f ∈ sec s ⊓ ball R) :
    ∑ k ∈ I, QQ Z E (AA i (u k) f.1) (AA i (u k) f.1) ≤ ∫ y, w y * QY Z E i f.1 y := by
  have tf := tst f
  --> tf : Tst ↑f
  let a (k) : TS n := ⟨_, tstAA (hu k) tf i⟩
  let b (y) : TS n := ⟨_, tf.rest i y⟩
  have hb (y) : b y ∈ sec (fun j => s (Fin.succAbove i j)) ⊓ ball R := ⟨Anti.rest hf.1 i y, fun X j h => hf.2 _ (i.succAbove j) (by simpa)⟩
  have ha (k) : a k ∈ sec (fun j => s (Fin.succAbove i j)) ⊓ ball R :=
    ⟨fun p q c d X => by have this (y) := Anti.rest hf.1 i y p q c d X; simp only at this; /-> k : ι;  p q : Fin n;  c : p ≠ q;  d : (fun j => s (i.succAbove j)) p = (fun j => s (i.succAbove j)) q;  X : Fin n → Space;  this : ∀ (y : Space), ↑f (ins i y (X ∘ ⇑(Equiv.swap p q))) = -↑f (ins i y X)  ⊢ ↑(a k) (X ∘ ⇑(Equiv.swap p q)) = -↑(a k) X -/ simp [a, AA, this, integral_neg],
      fun X j h => by have this (y) := hf.2 (ins i y X) (i.succAbove j) (by simpa); /-> k : ι;  X : Cfg n;  j : Fin n;  h : R < ‖X j‖;  this : ∀ (y : Space), ↑f (ins i y X) = 0  ⊢ ↑(a k) X = 0 -/ simp [a, AA, this]⟩
  have h1 := ((HI.sum I fun k => QQ_AA (hu k) tf (a k).2 Z E i).mul 2).le ((hi (sliceW tf hw Z E i).1).add
    (HI.sum I fun k => HI.sum I fun m => (hi (((hu k).bm.mul (hu m).bm.1).mul hv).int).mul (QB Z E (a m) (a k)))) fun y => by
      --> y : Space
      --> ⊢ (2 * ∑ i_1 ∈ I, u i_1 y * QQ Z E ↑(a i_1) fun X => ↑f (ins i y X)) ≤ w y * QY Z E i (↑f) y + ∑ i ∈ I, ∑ i_1 ∈ I, ((QB Z E) (a i_1)) (a i) * (u i y * u i_1 y * v y)
      obtain h | h := wv y
      --> h : 1 ≤ w y * v y
      · have vp : 0 < v y := by nlinarith [w0 y]
        have e1 : ∑ k ∈ I, u k y * QB Z E (a k) (b y) = QB Z E (∑ k ∈ I, u k y • a k) (b y) := by simp
        have e2 : ∑ k ∈ I, ∑ m ∈ I, QB Z E (a m) (a k) * (u k y * u m y * v y) = v y * QB Z E (∑ k ∈ I, u k y • a k) (∑ k ∈ I, u k y • a k) := by
          simp only [map_sum, map_smul, LinearMap.sum_apply, LinearMap.smul_apply, smul_eq_mul, mul_sum]
          --> ⊢ … = ∑ x ∈ I, ∑ i ∈ I, v y * (u x y * (u i y * ((QB Z E) (a i)) (a x)))
          exact sum_congr rfl fun _ _ => sum_congr rfl fun _ _ => by ring
        change 2 * ∑ k ∈ I, u k y * QB Z E (a k) (b y) ≤ w y * QB Z E (b y) (b y) + _
        --> ⊢ 2 * ∑ k ∈ I, u k y * ((QB Z E) (a k)) (b y) ≤ w y * ((QB Z E) (b y)) (b y) + …
        rw [e1, e2]
        --> ⊢ 2 * ((QB Z E) (∑ k ∈ I, u k y • a k)) (b y) ≤ w y * ((QB Z E) (b y)) (b y) + v y * ((QB Z E) (∑ k ∈ I, u k y • a k)) (∑ k ∈ I, u k y • a k)
        have p := P _ (sub_mem (hb y) (Submodule.smul_mem _ (v y) (sum_mem fun k (_ : k ∈ I) => Submodule.smul_mem _ (u k y) (ha k))))
        --> p : 0 ≤ ((QB Z E) (b y - v y • ∑ c ∈ I, u c y • a c)) (b y - v y • ∑ c ∈ I, u c y • a c)
        generalize ∑ k ∈ I, u k y • a k = c at p ⊢
        --> c : ↥(TS n);  p : 0 ≤ ((QB Z E) (b y - v y • c)) (b y - v y • c)
        --> ⊢ 2 * ((QB Z E) c) (b y) ≤ w y * ((QB Z E) (b y)) (b y) + v y * ((QB Z E) c) c
        simp only [map_sub, map_smul, LinearMap.sub_apply, LinearMap.smul_apply, smul_eq_mul, QB_symm (b y) c] at p
        --> p : 0 ≤ ((QB Z E) (b y)) (b y) - v y * ((QB Z E) c) (b y) - v y * (((QB Z E) c) (b y) - v y * ((QB Z E) c) c)
        refine le_of_mul_le_mul_left ?_ vp
        --> ⊢ v y * (2 * ((QB Z E) c) (b y)) ≤ v y * (w y * ((QB Z E) (b y)) (b y) + v y * ((QB Z E) c) c)
        nlinarith [P _ (hb y)]
      --> h : ∀ (k : ι), u k y = 0
      · simp only [h, zero_mul, mul_zero, sum_const_zero, add_zero]; /-> ⊢ 0 ≤ w y * QY Z E i (↑f) y -/ exact mul_nonneg (w0 y) (P _ (hb y))
  --> h1 : 2 * ∑ i_1 ∈ I, QQ Z E (↑(a i_1)) (AA i (u i_1) ↑f) ≤ (∫ (x : Space), w x * QY Z E i (↑f) x) + ∑ i ∈ I, ∑ i_1 ∈ I, ((QB Z E) (a i_1)) (a i) * ∫ (x : Space), u i x * u i_1 x * v x ∂volume
  have h2 (k m) (g : ℝ) : 2 * (QB Z E (a m) (a k) * g) ≤ QB Z E (a k) (a k) * |g| + QB Z E (a m) (a m) * |g| := by
    have p := P _ (sub_mem (ha k) (ha m)); have q := P _ (add_mem (ha k) (ha m))
    --> p : 0 ≤ ((QB Z E) (a k - a m)) (a k - a m);  q : 0 ≤ ((QB Z E) (a k + a m)) (a k + a m)
    simp only [map_sub, map_add, LinearMap.sub_apply, LinearMap.add_apply, QB_symm (a k) (a m)] at p q
    --> p : 0 ≤ ((QB Z E) (a k)) (a k) - ((QB Z E) (a m)) (a k) - (((QB Z E) (a m)) (a k) - ((QB Z E) (a m)) (a m))
    --> q : 0 ≤ ((QB Z E) (a k)) (a k) + ((QB Z E) (a m)) (a k) + (((QB Z E) (a m)) (a k) + ((QB Z E) (a m)) (a m))
    rcases abs_cases g with ⟨e, h⟩ | ⟨e, h⟩ <;> rw [e] <;> nlinarith
  have h3 := sum_le_sum fun k (_ : k ∈ I) => sum_le_sum fun m (_ : m ∈ I) => h2 k m (∫ y, u k y * u m y * v y)
  --> h3 : ∑ i ∈ I, ∑ i_1 ∈ I, 2 * (((QB Z E) (a i_1)) (a i) * ∫ (y : Space), u i y * u i_1 y * v y) ≤ ∑ i ∈ I, ∑ i_1 ∈ I, (((QB Z E) (a i)) (a i) * |∫ (y : Space), u i y * u i_1 y * v y| + ((QB Z E) (a i_1)) (a i_1) * |∫ (y : Space), u i y * u i_1 y * v y|)
  have h4 := sum_le_sum fun k hk => mul_le_mul_of_nonneg_left (G k hk) (P _ (ha k))
  --> h4 : ∑ i ∈ I, ((QB Z E) (a i)) (a i) * ∑ m ∈ I, |∫ (y : Space), u i y * u m y * v y| ≤ ∑ i ∈ I, ((QB Z E) (a i)) (a i) * 1
  simp only [sum_add_distrib] at h3
  --> h3 : … ≤ ∑ x ∈ I, ∑ x_1 ∈ I, ((QB Z E) (a x)) (a x) * |∫ (y : Space), u x y * u x_1 y * v y| + ∑ x ∈ I, ∑ x_1 ∈ I, ((QB Z E) (a x_1)) (a x_1) * |∫ (y : Space), u x y * u x_1 y * v y|
  conv_rhs at h3 => enter [2]; rw [sum_comm]; enter [2, k, 2, m, 2, 1, 2, y, 1]; rw [mul_comm]
  --> h3 : … ≤ … + ∑ k ∈ I, ∑ m ∈ I, ((QB Z E) (a k)) (a k) * |∫ (y : Space), u k y * u m y * v y|
  simp only [← mul_sum, mul_one, QB_apply, a] at h1 h3 h4
  --> h1 : 2 * ∑ x ∈ I, QQ Z E (AA i (u x) ↑f) (AA i (u x) ↑f) ≤ … + ∑ i_1 ∈ I, ∑ i_2 ∈ I, QQ Z E (AA i (u i_2) ↑f) (AA i (u i_1) ↑f) * ∫ (x : Space), u i_1 x * u i_2 x * v x ∂volume
  --> h3 : 2 * ∑ i_1 ∈ I, ∑ i_2 ∈ I, QQ Z E (AA i (u i_2) ↑f) (AA i (u i_1) ↑f) * ∫ (y : Space), u i_1 y * u i_2 y * v y ≤ ∑ x ∈ I, QQ Z E (AA i (u x) ↑f) (AA i (u x) ↑f) * ∑ i ∈ I, |∫ (y : Space), u x y * u i y * v y| + ∑ k ∈ I, QQ Z E (AA i (u k) ↑f) (AA i (u k) ↑f) * ∑ i ∈ I, |∫ (y : Space), u k y * u i y * v y|
  --> h4 : ∑ i_1 ∈ I, QQ Z E (AA i (u i_1) ↑f) (AA i (u i_1) ↑f) * ∑ m ∈ I, |∫ (y : Space), u i_1 y * u m y * v y| ≤ ∑ i_1 ∈ I, QQ Z E (AA i (u i_1) ↑f) (AA i (u i_1) ↑f)
  linarith

/-- What the multiplier argument shows to be at most zero in a bound state. -/
def Ineq {ι : Type} (I : Finset ι) (u : ι → Space → ℝ) (w l : ℝ → ℝ) (Z T : ℝ) (f : Cfg (n + 1) → ℝ) : ℝ :=
  ∑ i, ((∫ x, w ‖x i‖ * f x * oI Z i f x) + ∫ y, l ‖y‖ * QY Z T i f y) - ∑ k ∈ I, (2 * (∫ z, u k z * h1 Z (u k) z) * nrm f +
    ∑ i, (2 * (∫ X, JJ (u k) fun y => f (ins i y X)) - ∫ X, KK (u k) fun y => f (ins i y X)))

theorem unbound {N : ℕ} {T : ℝ} (hT : ∀ E, (∀ s : Fin N → Bool, Pos Z E (sec s)) → E ≤ T) {ι : Type} (I : Finset ι) {u : ι → Space → ℝ}
    (hu : ∀ k, Tst (u k)) {w l : ℝ → ℝ} {v : Space → ℝ} (hw : LocallyLipschitz w) (hl : LB l) (hv : LB v) (lw : ∀ r, 0 ≤ r → 0 ≤ l r ∧ l r ≤ w r) {R0 : ℝ}
    (u0 : ∀ k y, R0 < ‖y‖ → u k y = 0) (wv : ∀ y, ‖y‖ ≤ R0 → 1 ≤ (w ‖y‖ - l ‖y‖) * v y) (G : ∀ k ∈ I, ∑ m ∈ I, |∫ y, u k y * u m y * v y| ≤ 1)
    {δ : ℝ} (hδ : 0 < δ) (H : ∀ n ≥ N, ∀ s (f : Cfg (n + 1) → ℝ), Tst f → Anti s f → δ * nrm f ≤ Ineq I u w l Z T f) : ExtraElectronUnbound N Z := by
  intro E hE
  --> E : ℝ;  hE : EnergyAtLeast N ((N + 1) / 2) [(Z, !₂[0, 0, 0])] E
  --> ⊢ EnergyAtLeast (N + 1) ((N + 2) / 2) [(Z, !₂[0, 0, 0])] E
  have PN := all_spins hE
  --> PN : ∀ (s : Fin N → Bool), Pos Z E (sec s)
  refine (energy_iff _).2 fun f0 hf0 => ?_
  --> f0 : ↥(TS (N + 1));  hf0 : f0 ∈ sec fun i => decide (↑i < (N + 2) / 2)  ⊢ 0 ≤ ((QB Z E) f0) f0
  obtain ⟨B, hB⟩ := (tst f0).supp
  --> B : ℝ;  hB : ∀ (x : Cfg (N + 1)), ↑f0 x ≠ 0 → ‖x‖ ≤ B
  obtain ⟨R, hR, R1, R2⟩ := ((eventually_gt_atTop (0 : ℝ)).and ((eventually_ge_atTop R0).and (eventually_ge_atTop B))).exists
  --> R : ℝ;  hR : 0 < R;  R1 : R0 ≤ R;  R2 : B ≤ R
  suffices h : ∀ n ≥ N, ∀ s : Fin (n + 1) → Bool, Pos Z E (sec s ⊓ ball R) from
    h N le_rfl _ f0 ⟨hf0, fun x i h => by by_contra e; /-> h✝ : ∀ n ≥ N, ∀ (s : Fin (n + 1) → Bool), Pos Z E (sec s ⊓ ball R);  x : Cfg (N + 1);  i : Fin (N + 1);  h : R < ‖x i‖;  e : ¬↑f0 x = 0  ⊢ False -/ linarith [hB x e, norm_le_pi_norm x i]⟩
  --> ⊢ ∀ n ≥ N, ∀ (s : Fin (n + 1) → Bool), Pos Z E (sec s ⊓ ball R)
  obtain ⟨M, hM⟩ : ∃ M, ∀ n ≥ M, ∀ s : Fin (n + 1) → Bool, Pos Z E (sec s ⊓ ball R) := by
    refine ⟨⌈2 * (|E| + Z ^ 2) * (2 * R)⌉₊, fun n hn s f hf => le_trans ?_ (QQ_lower (tst f) Z E (c := 2 * (|E| + Z ^ 2)) fun i => ?_)⟩
    --> n : ℕ;  hn : n ≥ ⌈2 * (|E| + Z ^ 2) * (2 * R)⌉₊;  s : Fin (n + 1) → Bool;  f : ↥(TS (n + 1))
    --> hf : f ∈ sec s ⊓ ball R
    --> ⊢ 0 ≤ (∑ i, kinI i ↑f) / 4 + (↑(n + 1) * (2 * (|E| + Z ^ 2) / 2 - Z ^ 2) - E) * nrm ↑f
    · exact add_nonneg (div_nonneg (sum_nonneg fun i _ => kinI_nonneg _ _) (by norm_num))
        (mul_nonneg (by push_cast; nlinarith [le_abs_self E, abs_nonneg E, n.cast_nonneg (α := ℝ)]) (nrm_nonneg _))
    --> n : ℕ;  hn : n ≥ ⌈2 * (|E| + Z ^ 2) * (2 * R)⌉₊;  s : Fin (n + 1) → Bool;  f : ↥(TS (n + 1))
    --> hf : f ∈ sec s ⊓ ball R;  i : Fin (n + 1)
    --> ⊢ 2 * (|E| + Z ^ 2) * nrm ↑f ≤ ∫ (x : Cfg (n + 1)), ↑f x ^ 2 * vI i x
    refine ((hi (tst f).bm.sq.int).mul _).ae (hi (int_vI (tst f).bm.sq i)) (ae_ne.mono fun x hx => ?_)
    --> x : Cfg (n + 1);  hx : ∀ (i j : Fin (n + 1)), i ≠ j → x i ≠ x j
    --> ⊢ 2 * (|E| + Z ^ 2) * ↑f x ^ 2 ≤ ↑f x ^ 2 * vI i x
    by_cases e : f.1 x = 0
    --> e : ↑f x = 0
    · simp [e]
    --> e : ¬↑f x = 0
    have b (j) : ‖x j‖ ≤ R := not_lt.1 fun h => e (hf.2 x j h)
    rw [mul_comm]; gcongr
    --> ⊢ 2 * (|E| + Z ^ 2) ≤ vI i x
    rw [vI, Fin.sum_univ_succAbove _ i, sub_self, norm_zero, inv_zero, zero_add]
    --> ⊢ 2 * (|E| + Z ^ 2) ≤ ∑ i_1, ‖x i - x (i.succAbove i_1)‖⁻¹
    refine le_trans ?_ (sum_le_sum (f := fun _ => (2 * R)⁻¹) fun j _ => inv_anti₀ (norm_pos_iff.2 (sub_ne_zero.2 (hx _ _ (by simp))))
      (by linarith [norm_sub_le (x i) (x (i.succAbove j)), b i, b (i.succAbove j)]))
    --> ⊢ 2 * (|E| + Z ^ 2) ≤ ∑ i, (2 * R)⁻¹
    rw [sum_const, card_univ, Fintype.card_fin, nsmul_eq_mul, le_mul_inv_iff₀ (by positivity)]; /-> ⊢ 2 * (|E| + Z ^ 2) * (2 * R) ≤ ↑n -/ exact Nat.ceil_le.1 hn
  refine creep (P := fun E => ∀ n ≥ N, ∀ s : Fin (n + 1) → Bool, Pos Z E (sec s ⊓ ball R)) (a := -(M * Z ^ 2)) ?_ (fun n _ s => ?_) fun F hF P => ?_
  --> ⊢ IsClosed {E | ∀ n ≥ N, ∀ (s : Fin (n + 1) → Bool), Pos Z E (sec s ⊓ ball R)}
  · simp only [Set.setOf_forall]; /-> ⊢ IsClosed (⋂ i, ⋂ (_ : i ≥ N), ⋂ i_1, {x | Pos Z x (sec i_1 ⊓ ball R)}) -/ exact isClosed_iInter fun _ => isClosed_iInter fun _ => isClosed_iInter fun _ => Pos.closed _ _
  --> n : ℕ;  x✝ : n ≥ N;  s : Fin (n + 1) → Bool  ⊢ Pos Z (min (-(↑M * Z ^ 2)) E) (sec s ⊓ ball R)
  · obtain h | h := le_or_gt M n
    --> h : M ≤ n
    · exact (hM n h s).mono (min_le_right _ _)
    --> h : n < M
    · exact Pos.low (min_le_of_left_le (by gcongr; /-> ⊢ n + 1 ≤ M -/ exact h))
  --> F : ℝ;  hF : F < E;  P : ∀ n ≥ N, ∀ (s : Fin (n + 1) → Bool), Pos Z F (sec s ⊓ ball R)
  --> ⊢ ∀ᶠ (E' : ℝ) in 𝓝[>] F, ∀ n ≥ N, ∀ (s : Fin (n + 1) → Bool), Pos Z E' (sec s ⊓ ball R)
  suffices h : ∀ᶠ E' in 𝓝[>] F, ∀ n ∈ Ico N M, ∀ s : Fin (n + 1) → Bool, Pos Z E' (sec s ⊓ ball R) by
    --> h : ∀ᶠ (E' : ℝ) in 𝓝[>] F, ∀ n ∈ Ico N M, ∀ (s : Fin (n + 1) → Bool), Pos Z E' (sec s ⊓ ball R)
    filter_upwards [h, Ioo_mem_nhdsGT hF] with E' a b n hn s
    --> E' : ℝ;  a : ∀ n ∈ Ico N M, ∀ (s : Fin (n + 1) → Bool), Pos Z E' (sec s ⊓ ball R)
    --> b : E' ∈ Set.Ioo F E;  n : ℕ;  hn : n ≥ N;  s : Fin (n + 1) → Bool
    obtain h | h := le_or_gt M n
    --> h : M ≤ n
    exacts [(hM n h s).mono b.2.le, a n (mem_Ico.2 ⟨hn, h⟩) s]
  refine (eventually_all_finset _).2 fun n hn => eventually_all.2 fun s => ?_
  --> n : ℕ;  hn : n ∈ Ico N M;  s : Fin (n + 1) → Bool  ⊢ ∀ᶠ (x : ℝ) in 𝓝[>] F, Pos Z x (sec s ⊓ ball R)
  replace hn := (mem_Ico.1 hn).1
  --> hn : N ≤ n
  have Pn (s : Fin n → Bool) : Pos Z F (sec s ⊓ ball R) := by
    cases hn with
    --> s✝ : Fin (N + 1) → Bool;  s : Fin N → Bool
    | refl => exact fun f hf => (PN s).mono hF.le f hf.1
    --> h : N.le m✝;  s✝ : Fin (m✝.succ + 1) → Bool;  s : Fin m✝.succ → Bool
    | step h => exact P _ h s
  have uR (k y) (h : R < ‖y‖) : u k y = 0 := u0 k y (by linarith)
  have l1 (k b) := near_lim (P n hn s) ((Tame.sum (cls s b) (Tame.pp (hu k))).bdd _ _ _) fun f hf =>
    ⟨fun i j a c x => by simpa [PP] using anti_TT hf.1 b (u k) (u k) i j a c x, fun x j h => by
      --> k : ι;  b : Bool;  f : ↥(TS (n + 1));  hf : f ∈ sec s ⊓ ball R;  x : Cfg (n + 1);  j : Fin (n + 1)
      --> h : R < ‖x j‖  ⊢ ↑(∑ i ∈ cls s b, PP ⋯ i f) x = 0
      simp only [Submodule.coe_sum, Finset.sum_apply, PP, TT]
      --> ⊢ ∑ c ∈ cls s b, u k (x c) * ∫ (y : Space), u k y * ↑f (update x c y) = 0
      refine sum_eq_zero fun i _ => ?_
      --> i : Fin (n + 1);  x✝ : i ∈ cls s b  ⊢ u k (x i) * ∫ (y : Space), u k y * ↑f (update x i y) = 0
      by_cases e : j = i
      --> e : j = i
      · simp [← e, uR k _ h]
      --> e : ¬j = i
      · simp [fun y => hf.2 (update x i y) j (by simpa [e])]⟩
  --> l1 : ∀ (k : ι) (b : Bool), Tendsto (fun f => ((QB Z F) (∑ i ∈ cls s b, PP ⋯ i f)) f) (near Z F (sec s ⊓ ball R)) (𝓝 0)
  have l2 := tendsto_finset_sum I fun k _ => (near_zero.const_mul (∫ z, u k z ^ 2)).sub ((l1 k true).add (l1 k false))
  --> l2 : Tendsto (fun b => ∑ c ∈ I, ((∫ (z : Space), u c z ^ 2) * ((QB Z F) b) b - (((QB Z F) (∑ i ∈ cls s true, PP ⋯ i b)) b + ((QB Z F) (∑ i ∈ cls s false, PP ⋯ i b)) b))) (near Z F (sec s ⊓ ball R)) (𝓝 (∑ c ∈ I, ((∫ (z : Space), u c z ^ 2) * 0 - (0 + 0))))
  refine gap_of_bot (P n hn s) ?_
  --> ⊢ ∀ᶠ (x : ↥(TS (n + 1))) in near Z F (sec s ⊓ ball R), False
  filter_upwards [near_mem, multiplier (P n hn s) hR hw (half_pos hδ), l2.eventually_lt_const (u := δ / 4) (by simpa)] with f hf m1 m2
  --> f : ↥(TS (n + 1));  hf : f ∈ sec s ⊓ ball R ∧ nrm ↑f = 1
  --> m1 : ∑ i, QQ Z F (fun x => w ‖x i‖ * ↑f x) ↑f ≤ δ / 2
  --> m2 : ∑ c ∈ I, ((∫ (z : Space), u c z ^ 2) * ((QB Z F) f) f - (((QB Z F) (∑ i ∈ cls s true, PP ⋯ i f)) f + ((QB Z F) (∑ i ∈ cls s false, PP ⋯ i f)) f)) < δ / 4
  have tf := tst f
  --> tf : Tst ↑f
  have W : LB fun y : Space => w ‖y‖ := (LB.cont hw.continuous).comp lbNorm
  have L : LB fun y : Space => l ‖y‖ := hl.comp lbNorm
  have h1 := sum_le_sum fun k (_ : k ∈ I) => add_le_add (addition (hu k) (uR k) true (P _ (by omega) _) hf.1) (addition (hu k) (uR k) false (P _ (by omega) _) hf.1)
  have h2 := sum_le_sum fun i (_ : i ∈ univ) => (bessel I hu (W.sub L) hv (fun y => sub_nonneg.2 (lw _ (norm_nonneg y)).2)
    (fun y => (le_or_gt ‖y‖ R0).imp (wv y) fun h k => u0 k y h) G i (Pn _) hf.1).trans
    ((hi (sliceW tf (W.sub L) Z F i).1).le ((sliceW tf W Z F i).sub (hi (sliceW tf L Z T i).1)) fun y => by
      --> i : Fin (n + 1);  x✝ : i ∈ univ;  y : Space
      --> ⊢ (w ‖y‖ - l ‖y‖) * QY Z F i (↑f) y ≤ w ‖y‖ * QY Z F i (↑f) y - l ‖y‖ * QY Z T i (↑f) y
      have := QQ_shift (Z := Z) (tf.rest i y) (tf.rest i y) T F
      --> this : (QQ Z T (fun X => ↑f (ins i y X)) fun X => ↑f (ins i y X)) = (QQ Z F (fun X => ↑f (ins i y X)) fun X => ↑f (ins i y X)) + (F - T) * ∫ (x : Cfg n), ↑f (ins i y x) * ↑f (ins i y x)
      rw [nrm_eq] at this; simp only [QY, this]
      --> this : … = … + (F - T) * nrm fun x => ↑f (ins i y x)
      --> ⊢ ((w ‖y‖ - l ‖y‖) * QQ Z F (fun X => ↑f (ins i y X)) fun X => ↑f (ins i y X)) ≤ (w ‖y‖ * QQ Z F (fun X => ↑f (ins i y X)) fun X => ↑f (ins i y X)) - l ‖y‖ * ((QQ Z F (fun X => ↑f (ins i y X)) fun X => ↑f (ins i y X)) + (F - T) * nrm fun X => ↑f (ins i y X))
      linarith [mul_nonneg (lw _ (norm_nonneg y)).1 (mul_nonneg (sub_nonneg.2 (hF.le.trans (hT E PN))) (nrm_nonneg fun X => f.1 (ins i y X)))])
  --> h2 : ∑ i, ∑ k ∈ I, QQ Z F (AA i (u k) ↑f) (AA i (u k) ↑f) ≤ ∑ i, ((QQ Z F (fun x => w ‖x i‖ * ↑f x) ↑f - ∫ (x : Cfg (n + 1)), w ‖x i‖ * ↑f x * oI Z i (↑f) x) - ∫ (x : Space), l ‖x‖ * QY Z T i (↑f) x)
  have h3 := H n hn s f.1 tf hf.1.1
  --> h3 : δ * nrm ↑f ≤ Ineq I u w l Z T ↑f
  have tot (g : Fin (n + 1) → ℝ) : ∑ i ∈ cls s true, g i + ∑ i ∈ cls s false, g i = ∑ i, g i := by
    simpa [cls] using sum_filter_add_sum_filter_not univ (s · = true) g
  simp only [tot] at h1
  rw [sum_comm] at h2
  --> h2 : ∑ y ∈ I, ∑ x, QQ Z F (AA x (u y) ↑f) (AA x (u y) ↑f) ≤ …
  simp only [Ineq, hf.2, mul_one, sum_add_distrib, sum_sub_distrib, ← mul_sum, map_sum, LinearMap.sum_apply, tot] at h1 h2 h3 m2
  --> h2 : … ≤ (∑ x, QQ Z F (fun x_1 => w ‖x_1 x‖ * ↑f x_1) ↑f - ∑ x, ∫ (x_1 : Cfg (n + 1)), w ‖x_1 x‖ * ↑f x_1 * oI Z x (↑f) x_1) - ∑ x, ∫ (x_1 : Space), l ‖x_1‖ * QY Z T x (↑f) x_1
  --> h3 : δ ≤ ((∑ x, ∫ (x_1 : Cfg (n + 1)), w ‖x_1 x‖ * ↑f x_1 * oI Z x (↑f) x_1) + ∑ x, ∫ (y : Space), l ‖y‖ * QY Z T x (↑f) y) - ((2 * ∑ i ∈ I, ∫ (z : Space), u i z * MB.h1 Z (u i) z) + ((2 * ∑ i ∈ I, ∑ i_1, ∫ (X : Cfg n), JJ (u i) fun y => ↑f (ins i_1 y X)) - ∑ x ∈ I, ∑ x_1, ∫ (X : Cfg n), KK (u x) fun y => ↑f (ins x_1 y X)))
  --> m2 : ∑ x ∈ I, (∫ (z : Space), u x z ^ 2) * ((QB Z F) f) f - ∑ x ∈ I, ∑ d, ((QB Z F) (PP ⋯ d f)) f < δ / 4
  linarith
end Mult

/-! ## Legendre polynomials and spherical harmonics -/

section Sphere
def legs : ℕ → ℝ → ℝ × ℝ × ℝ
  | 0, _ => (1, 0, 0)
  | l + 1, t => (t * (legs l t).1 - (1 - t ^ 2) * (legs l t).2.1 / (l + 1), t * (legs l t).2.1 + (l + 1) * (legs l t).1, t * (legs l t).2.2 + (l + 2) * (legs l t).2.1)
def P0 (l : ℕ) (t : ℝ) := (legs l t).1
def P1 (l : ℕ) (t : ℝ) := (legs l t).2.1
def P2 (l : ℕ) (t : ℝ) := (legs l t).2.2
@[simp] lemma P0_zero : P0 0 = fun _ => 1 := rfl
@[simp] lemma P1_zero : P1 0 = fun _ => 0 := rfl
@[simp] lemma P2_zero : P2 0 = fun _ => 0 := rfl
lemma P0_succ (l) : P0 (l + 1) = fun t => t * P0 l t - (1 - t ^ 2) * P1 l t / (l + 1) := rfl
lemma P1_succ (l) : P1 (l + 1) = fun t => t * P1 l t + (l + 1) * P0 l t := rfl
lemma P2_succ (l) : P2 (l + 1) = fun t => t * P2 l t + (l + 2) * P1 l t := rfl
lemma leg_ode (l : ℕ) (t) : (1 - t ^ 2) * P2 l t = 2 * t * P1 l t - l * (l + 1) * P0 l t := by
  induction l with
  --> ⊢ (1 - t ^ 2) * P2 0 t = 2 * t * P1 0 t - ↑0 * (↑0 + 1) * P0 0 t
  | zero => simp
  --> ih : (1 - t ^ 2) * P2 l t = 2 * t * P1 l t - ↑l * (↑l + 1) * P0 l t
  --> ⊢ (1 - t ^ 2) * P2 (l + 1) t = 2 * t * P1 (l + 1) t - ↑(l + 1) * (↑(l + 1) + 1) * P0 (l + 1) t
  | succ l ih => simp only [P0_succ, P1_succ, P2_succ]; push_cast; field_simp; /-> ⊢ (1 - t ^ 2) * (t * P2 l t + (↑l + 2) * P1 l t) = t * 2 * (t * P1 l t + (↑l + 1) * P0 l t) - (↑l + 1 + 1) * (t * (↑l + 1) * P0 l t - (1 - t ^ 2) * P1 l t) -/ linear_combination t * ih
lemma leg_deriv (l t) : HasDerivAt (P0 l) (P1 l t) t ∧ HasDerivAt (P1 l) (P2 l t) t := by
  induction l with
  --> ⊢ HasDerivAt (P0 0) (P1 0 t) t ∧ HasDerivAt (P1 0) (P2 0 t) t
  | zero => exact ⟨hasDerivAt_const _ _, hasDerivAt_const _ _⟩
  | succ l ih =>
    --> ih : HasDerivAt (P0 l) (P1 l t) t ∧ HasDerivAt (P1 l) (P2 l t) t
    --> ⊢ HasDerivAt (P0 (l + 1)) (P1 (l + 1) t) t ∧ HasDerivAt (P1 (l + 1)) (P2 (l + 1) t) t
    have i := hasDerivAt_id' t
    --> i : HasDerivAt (fun x => x) 1 t
    simp only [P0_succ, P1_succ, P2_succ]
    --> ⊢ HasDerivAt (fun t => t * P0 l t - (1 - t ^ 2) * P1 l t / (↑l + 1)) (t * P1 l t + (↑l + 1) * P0 l t) t ∧ HasDerivAt (fun t => t * P1 l t + (↑l + 1) * P0 l t) (t * P2 l t + (↑l + 2) * P1 l t) t
    refine ⟨((i.fun_mul ih.1).fun_sub ((((i.fun_pow 2).const_sub 1).fun_mul ih.2).div_const _)).congr_deriv ?_,
      ((i.fun_mul ih.2).fun_add (ih.1.const_mul _)).congr_deriv (by ring)⟩
    --> ⊢ 1 * P0 l t + t * P1 l t - (-(↑2 * t ^ (2 - 1) * 1) * P1 l t + (1 - t ^ 2) * P2 l t) / (↑l + 1) = t * P1 l t + (↑l + 1) * P0 l t
    rw [leg_ode]; field_simp; norm_num; /-> ⊢ (P0 l t + t * P1 l t) * (↑l + 1) - (-(P1 l t * 2 * t) + (t * P1 l t * 2 - P0 l t * ↑l * (↑l + 1))) = (↑l + 1) * (t * P1 l t + P0 l t * (↑l + 1)) -/ ring
lemma leg_sm (l) : Sm (P0 l) ∧ Sm (P1 l) := by
  induction l with
  --> ⊢ ContDiff ℝ (↑⊤) (P0 0) ∧ ContDiff ℝ (↑⊤) (P1 0)
  | zero => exact ⟨contDiff_const, contDiff_const⟩
  --> ih : ContDiff ℝ (↑⊤) (P0 l) ∧ ContDiff ℝ (↑⊤) (P1 l)
  --> ⊢ ContDiff ℝ (↑⊤) (P0 (l + 1)) ∧ ContDiff ℝ (↑⊤) (P1 (l + 1))
  | succ l ih => obtain ⟨a, b⟩ := ih; rw [P0_succ, P1_succ]; /-> a : ContDiff ℝ (↑⊤) (P0 l);  b : ContDiff ℝ (↑⊤) (P1 l)  ⊢ (ContDiff ℝ ↑⊤ fun t => t * P0 l t - (1 - t ^ 2) * P1 l t / (↑l + 1)) ∧ ContDiff ℝ ↑⊤ fun t => t * P1 l t + (↑l + 1) * P0 l t -/ constructor <;> fun_prop
@[fun_prop] lemma contP0 (l) : Continuous (P0 l) := (leg_sm l).1.continuous
@[fun_prop] lemma lbP0 (l) : LB (P0 l) := smLB (leg_sm l).1
@[fun_prop] lemma lbP1 (l) : LB (P1 l) := smLB (leg_sm l).2
lemma leg_rec (l : ℕ) (t) : (l + 1) * P0 (l + 1) t = (2 * l + 1) * t * P0 l t - l * P0 (l - 1) t := by
  cases l with
  --> ⊢ (↑0 + 1) * P0 (0 + 1) t = (2 * ↑0 + 1) * t * P0 0 t - ↑0 * P0 (0 - 1) t
  | zero => simp [P0_succ]
  --> ⊢ (↑(l + 1) + 1) * P0 (l + 1 + 1) t = (2 * ↑(l + 1) + 1) * t * P0 (l + 1) t - ↑(l + 1) * P0 (l + 1 - 1) t
  | succ l => simp only [P0_succ, P1_succ, Nat.add_sub_cancel]; push_cast; field_simp; /-> ⊢ (↑l + 1 + 1) * t * ((↑l + 1) * t * P0 l t - (1 - t ^ 2) * P1 l t) - (↑l + 1) * (1 - t ^ 2) * (t * P1 l t + (↑l + 1) * P0 l t) = t * ((↑l + 1) * t * P0 l t - (1 - t ^ 2) * P1 l t) * ((↑l + 1) * 2 + 1) - (↑l + 1) ^ 2 * P0 l t -/ ring
lemma deg_pos (l) : 0 < deg l := by unfold deg; positivity
lemma leg_sum (n t) : ∑ l ∈ range (n + 1), deg l * P0 l t = P1 (n + 1) t + P1 n t := by
  induction n with
  --> ⊢ ∑ l ∈ range (0 + 1), deg l * P0 l t = P1 (0 + 1) t + P1 0 t
  | zero => simp [deg, P1_succ]
  --> ih : ∑ l ∈ range (n + 1), deg l * P0 l t = P1 (n + 1) t + P1 n t
  --> ⊢ ∑ l ∈ range (n + 1 + 1), deg l * P0 l t = P1 (n + 1 + 1) t + P1 (n + 1) t
  | succ n ih => rw [sum_range_succ, ih]; simp only [P0_succ, P1_succ, deg]; push_cast; field_simp; /-> ⊢ (↑n + 1) * (t * P1 n t + (↑n + 1) * P0 n t + P1 n t) + ((↑n + 1) * 2 + 1) * (t * (↑n + 1) * P0 n t - P1 n t * (1 - t ^ 2)) = t * (↑n + 1) * (t * P1 n t + (↑n + 1) * P0 n t) + (t * (↑n + 1) * P0 n t - P1 n t * (1 - t ^ 2)) * (↑n + 1 + 1) + (↑n + 1) * (t * P1 n t + (↑n + 1) * P0 n t) -/ ring

variable {f g : Space → ℝ} {l n : ℕ} {x y : Space}
lemma smCo (k) : Sm fun x : Space => x k := (EuclideanSpace.proj k : Space →L[ℝ] ℝ).contDiff
@[fun_prop] lemma lbCo (k) : LB fun x : Space => x k := smLB (smCo k)
lemma Dv_co (v : Space) (k) : Dv v (fun x : Space => x k) = fun _ => v k := by
  ext x; /-> x : Space  ⊢ Dv v (fun x => x.ofLp k) x = v.ofLp k -/ exact congr($((EuclideanSpace.proj k : Space →L[ℝ] ℝ).fderiv (x := x)) v)
lemma Dv_sub (hf : Sm f) (hg : Sm g) (v) : Dv v (fun x => f x - g x) = fun x => Dv v f x - Dv v g x := by
  ext x; /-> x : Space  ⊢ Dv v (fun x => f x - g x) x = Dv v f x - Dv v g x -/ exact congr($(((smd hf x).sub (smd hg x)).fderiv) v)
/-- The generators of rotations, the squared angular momentum, and Euler's operator. -/
def Ro (k : Fin 3) (f : Space → ℝ) : Space → ℝ := fun x => x (k + 1) * Dv (bv (k + 2)) f x - x (k + 2) * Dv (bv (k + 1)) f x
def L2 (f : Space → ℝ) : Space → ℝ := fun x => -∑ k, Ro k (Ro k f) x
def Eu (f : Space → ℝ) : Space → ℝ := fun x => ∑ k, x k * Dv (bv k) f x
lemma smRo (h : Sm f) (k) : Sm (Ro k f) := ((smCo _).mul (smDv h _)).sub ((smCo _).mul (smDv h _))
lemma smL2 (h : Sm f) : Sm (L2 f) := (ContDiff.sum fun k _ => smRo (smRo h k) k).neg
lemma Ro_mul (hf : Sm f) (hg : Sm g) (k x) : Ro k (fun x => f x * g x) x = f x * Ro k g x + Ro k f x * g x := by
  simp only [Ro, Dv_mul hf hg]; /-> ⊢ x.ofLp (k + 1) * (f x * Dv (bv (k + 2)) g x + g x * Dv (bv (k + 2)) f x) - x.ofLp (k + 2) * (f x * Dv (bv (k + 1)) g x + g x * Dv (bv (k + 1)) f x) = f x * (x.ofLp (k + 1) * Dv (bv (k + 2)) g x - x.ofLp (k + 2) * Dv (bv (k + 1)) g x) + (x.ofLp (k + 1) * Dv (bv (k + 2)) f x - x.ofLp (k + 2) * Dv (bv (k + 1)) f x) * g x -/ ring
lemma Ro_lin (hf : Sm f) (hg : Sm g) (c : ℝ) (k) : Ro k (fun x => f x + c * g x) = fun x => Ro k f x + c * Ro k g x := by
  ext x; simp only [Ro, Dv_add hf (contDiff_const.mul hg), Dv_cmul hg]; /-> x : Space  ⊢ x.ofLp (k + 1) * (Dv (bv (k + 2)) f x + c * Dv (bv (k + 2)) g x) - x.ofLp (k + 2) * (Dv (bv (k + 1)) f x + c * Dv (bv (k + 1)) g x) = x.ofLp (k + 1) * Dv (bv (k + 2)) f x - x.ofLp (k + 2) * Dv (bv (k + 1)) f x + c * (x.ofLp (k + 1) * Dv (bv (k + 2)) g x - x.ofLp (k + 2) * Dv (bv (k + 1)) g x) -/ ring
lemma L2_lin (hf : Sm f) (hg : Sm g) (c : ℝ) (x) : L2 (fun x => f x + c * g x) x = L2 f x + c * L2 g x := by
  simp only [L2, Ro_lin hf hg, Ro_lin (smRo hf _) (smRo hg _), Fin.sum_univ_three]; /-> ⊢ -(Ro 0 (Ro 0 f) x + c * Ro 0 (Ro 0 g) x + (Ro 1 (Ro 1 f) x + c * Ro 1 (Ro 1 g) x) + (Ro 2 (Ro 2 f) x + c * Ro 2 (Ro 2 g) x)) = -(Ro 0 (Ro 0 f) x + Ro 1 (Ro 1 f) x + Ro 2 (Ro 2 f) x) + c * -(Ro 0 (Ro 0 g) x + Ro 1 (Ro 1 g) x + Ro 2 (Ro 2 g) x) -/ ring
lemma L2_eq (h : Sm f) (x) : L2 f x = ∑ k, x k * Eu (Dv (bv k) f) x + 2 * Eu f x - ‖x‖ ^ 2 * lap f x := by
  unfold L2 Ro
  --> ⊢ -∑ k, (x.ofLp (k + 1) * Dv (bv (k + 2)) (fun x => x.ofLp (k + 1) * Dv (bv (k + 2)) f x - x.ofLp (k + 2) * Dv (bv (k + 1)) f x) x - x.ofLp (k + 2) * Dv (bv (k + 1)) (fun x => x.ofLp (k + 1) * Dv (bv (k + 2)) f x - x.ofLp (k + 2) * Dv (bv (k + 1)) f x) x) = …
  simp only [Dv_sub ((smCo _).mul (smDv h _)) ((smCo _).mul (smDv h _)), Dv_mul (smCo _) (smDv h _), Dv_co, Eu, lap, ← dot_self, dot, Fin.sum_univ_three]
  simp [bv]; ring

lemma int_Ro (h : Sm f) (k) : ∫ w, Ro k f w ∂sph = 0 := by
  let H (r : ℝ) := ∫ w, Ro k f (r • w) ∂sph
  have c : Continuous H := by
    simpa using (param (μ := sph) (u := fun _ => 1) (integrable_const _) (ae_sph.mono fun _ h _ => h.le)
      (G := fun (r : ℝ) w => Ro k f (r • w)) ((smRo h k).comp (by fun_prop))).1.continuous
  by_contra e
  --> e : ¬∫ (w : Space), Ro k f w ∂sph = 0  ⊢ False
  have e : 0 < H 1 * H 1 := mul_self_pos.2 (by simpa [H])
  obtain ⟨δ, hδ, p⟩ := Metric.eventually_nhds_iff.1 (((c.tendsto 1).mul_const (H 1)).eventually_const_lt e)
  --> δ : ℝ;  hδ : δ > 0;  p : ∀ ⦃y : ℝ⦄, dist y 1 < δ → 0 < H y * H 1
  let φ : ContDiffBump (1 : ℝ) := ⟨δ / 2, δ, by positivity, by linarith⟩
  have sp {r : ℝ} (hr : 0 ≤ r) (k : φ (r ^ 2) ≠ 0) : |r - 1| < δ := by
    have : |r ^ 2 - 1| < δ := (φ.support_eq ▸ k : r ^ 2 ∈ Metric.ball 1 δ)
    rw [abs_lt] at this ⊢; /-> this : -δ < r ^ 2 - 1 ∧ r ^ 2 - 1 < δ  ⊢ -δ < r - 1 ∧ r - 1 < δ -/ constructor <;> nlinarith
  have s2 : Sm fun x : Space => ‖x‖ ^ 2 := contDiff_norm_sq ℝ
  have bd (x : Space) (k : φ (‖x‖ ^ 2) ≠ 0) : ‖x‖ ≤ 1 + δ := by linarith [(abs_lt.1 (sp (norm_nonneg x) k)).2]
  have T : Tst fun x : Space => φ (‖x‖ ^ 2) := .of (φ.contDiff.comp s2) _ bd
  have d (j x) : Dv (bv j) (fun x : Space => φ (‖x‖ ^ 2)) x = deriv φ (‖x‖ ^ 2) * (2 * x j) := by
    have := ((φ.contDiff (n := 1)).differentiable (by simp) (‖x‖ ^ 2)).hasDerivAt.comp_hasFDerivAt x (hasStrictFDerivAt_norm_sq x).hasFDerivAt
    --> this : HasFDerivAt (↑φ ∘ fun x => ‖x‖ ^ 2) (deriv (↑φ) (‖x‖ ^ 2) • 2 • (innerSL ℝ) x) x
    refine congr($(this.fderiv) (bv j)).trans ?_
    --> ⊢ (deriv (↑φ) (‖x‖ ^ 2) • 2 • (innerSL ℝ) x) (bv j) = deriv (↑φ) (‖x‖ ^ 2) * (2 * x.ofLp j)
    simp [bv, EuclideanSpace.inner_single_right]
  have I (a b) : HI volume (fun x : Space => x a * φ (‖x‖ ^ 2) * Dv (bv b) f x + Dv (bv b) (fun x : Space => x a * φ (‖x‖ ^ 2)) x * f x) 0 := by
    have := (hi ((T.lmul (smCo a)).bm.mul (smLB (smDv h (bv b)))).int).add (hi (((T.lmul (smCo a)).dv (bv b)).bm.mul (smLB h)).int (μ := volume))
    --> this : HI volume (fun x => x.ofLp a * ↑φ (‖x‖ ^ 2) * Dv (bv b) f x + Dv (bv b) (fun x => x.ofLp a * ↑φ (‖x‖ ^ 2)) x * f x) (∫ (x : Space), x.ofLp a * ↑φ (‖x‖ ^ 2) * Dv (bv b) f x ∂volume + ∫ (x : Space), Dv (bv b) (fun x => x.ofLp a * ↑φ (‖x‖ ^ 2)) x * f x)
    rwa [ibp (T.lmul (smCo a)) h, neg_add_cancel] at this
  have z := ((I (k + 1) (k + 2)).sub (I (k + 2) (k + 1))).congr (g := fun x => φ (‖x‖ ^ 2) * Ro k f x) fun x => by
    --> x : Space
    --> ⊢ x.ofLp (k + 1) * ↑φ (‖x‖ ^ 2) * Dv (bv (k + 2)) f x + Dv (bv (k + 2)) (fun x => x.ofLp (k + 1) * ↑φ (‖x‖ ^ 2)) x * f x - (x.ofLp (k + 2) * ↑φ (‖x‖ ^ 2) * Dv (bv (k + 1)) f x + Dv (bv (k + 1)) (fun x => x.ofLp (k + 2) * ↑φ (‖x‖ ^ 2)) x * f x) = ↑φ (‖x‖ ^ 2) * Ro k f x
    simp only [Dv_mul (smCo _) T.1, d, Dv_co, Ro]; simp [bv]; ring
  --> z : HI volume (fun x => ↑φ (‖x‖ ^ 2) * Ro k f x) (0 - 0)
  have q := polarB z.1 le_rfl (b := 1 + δ) (by positivity) (fun x hx => ⟨norm_nonneg _, bd x (left_ne_zero_of_mul hx)⟩)
    (G := fun r w => r ^ 2 * φ (r ^ 2) * Ro k f (r • w)) fun r w hr hw => by rw [norm_ray hr hw, mul_assoc]
  --> q : ∫ (x : Space), ↑φ (‖x‖ ^ 2) * Ro k f x = ∫ (r : ℝ) in 0..1 + δ, ∫ (w : Space), r ^ 2 * ↑φ (r ^ 2) * Ro k f (r • w) ∂sph
  have cφ := φ.continuous
  --> cφ : Continuous ↑φ
  have := intervalIntegral.integral_pos (f := fun r => r ^ 2 * φ (r ^ 2) * (H r * H 1)) (a := 0) (b := 1 + δ) (by positivity) (by fun_prop)
    (fun r hr => by
      --> r : ℝ;  hr : r ∈ Set.Ioc 0 (1 + δ)  ⊢ 0 ≤ r ^ 2 * ↑φ (r ^ 2) * (H r * H 1)
      by_cases k : φ (r ^ 2) = 0
      --> e✝ : ¬∫ (w : Space), Ro k✝ f w ∂sph = 0;  z : HI volume (fun x => ↑φ (‖x‖ ^ 2) * Ro k✝ f x) (0 - 0)
      --> q : ∫ (x : Space), ↑φ (‖x‖ ^ 2) * Ro k✝ f x = ∫ (r : ℝ) in 0..1 + δ, ∫ (w : Space), r ^ 2 * ↑φ (r ^ 2) * Ro k✝ f (r • w) ∂sph
      --> k : ↑φ (r ^ 2) = 0
      · simp [k]
      --> e✝ : ¬∫ (w : Space), Ro k✝ f w ∂sph = 0;  z : HI volume (fun x => ↑φ (‖x‖ ^ 2) * Ro k✝ f x) (0 - 0)
      --> q : ∫ (x : Space), ↑φ (‖x‖ ^ 2) * Ro k✝ f x = ∫ (r : ℝ) in 0..1 + δ, ∫ (w : Space), r ^ 2 * ↑φ (r ^ 2) * Ro k✝ f (r • w) ∂sph
      --> k : ¬↑φ (r ^ 2) = 0
      · exact mul_nonneg (mul_nonneg (sq_nonneg _) φ.nonneg) (p (sp hr.1.le k)).le)
    ⟨1, ⟨zero_le_one, by linarith⟩, by rwa [one_pow, φ.one_of_mem_closedBall (Metric.mem_closedBall_self φ.rIn_pos.le), one_mul, one_mul]⟩
  --> this : 0 < ∫ (x : ℝ) in 0..1 + δ, x ^ 2 * ↑φ (x ^ 2) * (H x * H 1)
  simp only [integral_const_mul, z.2] at q
  --> q : 0 - 0 = ∫ (r : ℝ) in 0..1 + δ, r ^ 2 * ↑φ (r ^ 2) * ∫ (a : Space), Ro k f (r • a) ∂sph
  simp only [← mul_assoc, intervalIntegral.integral_mul_const, H, ← q] at this
  --> this : 0 < (0 - 0) * ∫ (w : Space), Ro k f (1 • w) ∂sph
  simp at this
lemma Ro_ibp (hf : Sm f) (hg : Sm g) (k) : ∫ w, f w * Ro k g w ∂sph = -∫ w, Ro k f w * g w ∂sph := by
  rw [eq_neg_iff_add_eq_zero, ← integral_add (smLB (hf.mul (smRo hg k))).si (smLB ((smRo hf k).mul hg)).si]
  --> ⊢ ∫ (a : Space), f a * Ro k g a + Ro k f a * g a ∂sph = 0
  simpa only [Ro_mul hf hg] using int_Ro (hf.mul hg) k
lemma L2_form (hf : Sm f) (hg : Sm g) : ∫ w, f w * L2 g w ∂sph = ∑ k, ∫ w, Ro k f w * Ro k g w ∂sph := by
  simp only [L2, mul_neg, mul_sum, integral_neg]
  --> ⊢ -∫ (a : Space), ∑ i, f a * Ro i (Ro i g) a ∂sph = ∑ k, ∫ (w : Space), Ro k f w * Ro k g w ∂sph
  rw [integral_finset_sum _ fun k _ => (smLB (hf.mul (smRo (smRo hg k) k))).si]; /-> ⊢ -∑ i, ∫ (a : Space), f a * Ro i (Ro i g) a ∂sph = ∑ k, ∫ (w : Space), Ro k f w * Ro k g w ∂sph -/ simp [Ro_ibp hf (smRo hg _)]

/-- Polynomials of degree less than `n`. -/
inductive Pol : ℕ → (Space → ℝ) → Prop
  | zero (n : ℕ) : Pol n fun _ => 0
  | one (n : ℕ) : Pol (n + 1) fun _ => 1
  | lin {n : ℕ} {f g : Space → ℝ} (c : ℝ) : Pol n f → Pol n g → Pol n fun x => f x + c * g x
  | mul {n : ℕ} {f : Space → ℝ} (k : Fin 3) : Pol n f → Pol (n + 1) fun x => x k * f x
lemma Pol.congr (h : Pol n f) (e : ∀ x, f x = g x) : Pol n g := funext e ▸ h
lemma Pol.sm (h : Pol n f) : Sm f := by
  induction h with
  | zero | one => exact contDiff_const
  --> c : ℝ;  a✝¹ : Pol n✝ f✝;  a✝ : Pol n✝ g✝;  a : ContDiff ℝ (↑⊤) f✝;  b : ContDiff ℝ (↑⊤) g✝
  --> ⊢ ContDiff ℝ ↑⊤ fun x => f✝ x + c * g✝ x
  | lin c _ _ a b => exact a.add (contDiff_const.mul b)
  --> k : Fin 3;  a✝ : Pol n✝ f✝;  a : ContDiff ℝ (↑⊤) f✝  ⊢ ContDiff ℝ ↑⊤ fun x => x.ofLp k * f✝ x
  | mul k _ a => exact (smCo k).mul a
lemma Pol.mono (h : Pol n f) {m} (k : n ≤ m) : Pol m f := by
  induction h generalizing m with
  --> k : n✝ ≤ m  ⊢ Pol m fun x => 0
  | zero => exact .zero _
  --> k : n✝ + 1 ≤ m  ⊢ Pol m fun x => 1
  | one => obtain _ | m := m; omega; /-> k : n✝ + 1 ≤ m + 1  ⊢ Pol (m + 1) fun x => 1 -/ exact .one _
  --> c : ℝ;  a✝¹ : Pol n✝ f✝;  a✝ : Pol n✝ g✝;  a : ∀ {m : ℕ}, n✝ ≤ m → Pol m f✝
  --> b : ∀ {m : ℕ}, n✝ ≤ m → Pol m g✝;  k : n✝ ≤ m  ⊢ Pol m fun x => f✝ x + c * g✝ x
  | lin c _ _ a b => exact .lin c (a k) (b k)
  --> j : Fin 3;  a✝ : Pol n✝ f✝;  a : ∀ {m : ℕ}, n✝ ≤ m → Pol m f✝;  k : n✝ + 1 ≤ m
  --> ⊢ Pol m fun x => x.ofLp j * f✝ x
  | mul j _ a => obtain _ | m := m; omega; /-> k : n✝ + 1 ≤ m + 1  ⊢ Pol (m + 1) fun x => x.ofLp j * f✝ x -/ exact .mul j (a (by omega))
lemma Pol.nil (h : Pol n f) (e : n = 0) (x) : f x = 0 := by induction h <;> simp_all
lemma Pol.mul' (h : Pol (n - 1) f) (k) : Pol n fun x => x k * f x := by
  obtain _ | n := n
  --> h : Pol (0 - 1) f  ⊢ Pol 0 fun x => x.ofLp k * f x
  exacts [(Pol.zero _).congr (by simp [h.nil rfl]), h.mul k]
lemma Pol.sum {ι : Type} (s : Finset ι) (c : ι → ℝ) {f : ι → Space → ℝ} (h : ∀ i, Pol n (f i)) : Pol n fun x => ∑ i ∈ s, c i * f i x := by
  induction s using Finset.cons_induction with
  --> ⊢ Pol n fun x => ∑ i ∈ ∅, c i * f i x
  | empty => exact .zero n
  --> a : ι;  ha : a ∉ s;  ih : Pol n fun x => ∑ i ∈ s, c i * f i x
  --> ⊢ Pol n fun x => ∑ i ∈ cons a s ha, c i * f i x
  | cons a s ha ih => exact (ih.lin (c a) (h a)).congr fun x => by rw [sum_cons, add_comm]
lemma Pol.dv (h : Pol n f) (v) : Pol (n - 1) (Dv v f) := by
  induction h with
  | zero | one => rw [Dv_const]; exact .zero _
  --> c : ℝ;  p : Pol n✝ f✝;  q : Pol n✝ g✝;  a : Pol (n✝ - 1) (Dv v f✝);  b : Pol (n✝ - 1) (Dv v g✝)
  --> ⊢ Pol (n✝ - 1) (Dv v fun x => f✝ x + c * g✝ x)
  | lin c p q a b => rw [Dv_add p.sm (contDiff_const.mul q.sm), Dv_cmul q.sm]; /-> ⊢ Pol (n✝ - 1) fun x => Dv v f✝ x + (fun x => c * Dv v g✝ x) x -/ exact a.lin c b
  --> k : Fin 3;  p : Pol n✝ f✝;  a : Pol (n✝ - 1) (Dv v f✝)
  --> ⊢ Pol (n✝ + 1 - 1) (Dv v fun x => x.ofLp k * f✝ x)
  | mul k p a => rw [Dv_mul (smCo k) p.sm, Dv_co]; /-> ⊢ Pol (n✝ + 1 - 1) fun x => x.ofLp k * Dv v f✝ x + f✝ x * (fun x => v.ofLp k) x -/ exact ((a.mul' k).lin (v k) p).congr fun x => by ring
lemma Pol.eu (h : Pol n f) : Pol (n - 1) fun x => Eu f x - (n - 1) * f x := by
  induction h with
  --> ⊢ Pol (n✝ - 1) fun x => Eu (fun x => 0) x - (↑n✝ - 1) * (fun x => 0) x
  | zero => exact (Pol.zero _).congr (by simp [Eu])
  --> ⊢ Pol (n + 1 - 1) fun x => Eu (fun x => 1) x - (↑(n + 1) - 1) * (fun x => 1) x
  | one n => obtain _ | n := n; exact (Pol.zero _).congr (by simp [Eu]); /-> ⊢ Pol (n + 1 + 1 - 1) fun x => Eu (fun x => 1) x - (↑(n + 1 + 1) - 1) * (fun x => 1) x -/ exact ((Pol.zero _).lin (-(n + 1)) (.one n)).congr (by simp [Eu])
  --> c : ℝ;  p : Pol n✝ f✝;  q : Pol n✝ g✝;  a : Pol (n✝ - 1) fun x => Eu f✝ x - (↑n✝ - 1) * f✝ x
  --> b : Pol (n✝ - 1) fun x => Eu g✝ x - (↑n✝ - 1) * g✝ x
  --> ⊢ Pol (n✝ - 1) fun x => Eu (fun x => f✝ x + c * g✝ x) x - (↑n✝ - 1) * (fun x => f✝ x + c * g✝ x) x
  | lin c p q a b => exact (a.lin c b).congr fun x => by simp only [Eu, Dv_add p.sm (contDiff_const.mul q.sm), Dv_cmul q.sm, Fin.sum_univ_three]; /-> x : Space  ⊢ x.ofLp 0 * Dv (bv 0) f✝ x + x.ofLp 1 * Dv (bv 1) f✝ x + x.ofLp 2 * Dv (bv 2) f✝ x - (↑n✝ - 1) * f✝ x + c * (x.ofLp 0 * Dv (bv 0) g✝ x + x.ofLp 1 * Dv (bv 1) g✝ x + x.ofLp 2 * Dv (bv 2) g✝ x - (↑n✝ - 1) * g✝ x) = x.ofLp 0 * (Dv (bv 0) f✝ x + c * Dv (bv 0) g✝ x) + x.ofLp 1 * (Dv (bv 1) f✝ x + c * Dv (bv 1) g✝ x) + x.ofLp 2 * (Dv (bv 2) f✝ x + c * Dv (bv 2) g✝ x) - (↑n✝ - 1) * (f✝ x + c * g✝ x) -/ ring
  --> k : Fin 3;  p : Pol n✝ f✝;  a : Pol (n✝ - 1) fun x => Eu f✝ x - (↑n✝ - 1) * f✝ x
  --> ⊢ Pol (n✝ + 1 - 1) fun x => Eu (fun x => x.ofLp k * f✝ x) x - (↑(n✝ + 1) - 1) * (fun x => x.ofLp k * f✝ x) x
  | mul k p a => exact (a.mul' k).congr fun x => by simp only [Eu, ← Dv_sum]; simp only [Dv_mul (smCo k) p.sm, Dv_co]; push_cast; /-> x : Space  ⊢ x.ofLp k * (Dv x f✝ x - (↑n✝ - 1) * f✝ x) = x.ofLp k * Dv x f✝ x + f✝ x * x.ofLp k - (↑n✝ + 1 - 1) * (x.ofLp k * f✝ x) -/ ring
lemma Pol.ro (h : Pol n f) (k) : Pol n (Ro k f) :=
  (((h.dv (bv (k + 2))).mul' (k + 1)).lin (-1) ((h.dv (bv (k + 1))).mul' (k + 2))).congr fun x => by rw [Ro]; /-> ⊢ x.ofLp (k + 1) * Dv (bv (k + 2)) f x + -1 * (x.ofLp (k + 2) * Dv (bv (k + 1)) f x) = x.ofLp (k + 1) * Dv (bv (k + 2)) f x - x.ofLp (k + 2) * Dv (bv (k + 1)) f x -/ ring

/-- Spherical harmonics of degree `l`. -/
def Har (l : ℕ) (f : Space → ℝ) : Prop := Pol (l + 1) f ∧ ∀ w, ‖w‖ = 1 → L2 f w = l * (l + 1) * f w
lemma Har.lin (hf : Har l f) (hg : Har l g) (c : ℝ) : Har l fun x => f x + c * g x :=
  ⟨hf.1.lin c hg.1, fun w h => by rw [L2_lin hf.1.sm hg.1.sm, hf.2 w h, hg.2 w h]; /-> ⊢ ↑l * (↑l + 1) * f w + c * (↑l * (↑l + 1) * g w) = ↑l * (↑l + 1) * (fun x => f x + c * g x) w -/ ring⟩
lemma Har.zero : Har l fun _ => 0 := ⟨.zero _, by unfold L2 Ro; /-> ⊢ ∀ (w : Space), ‖w‖ = 1 → -∑ k, (w.ofLp (k + 1) * Dv (bv (k + 2)) (fun x => x.ofLp (k + 1) * Dv (bv (k + 2)) (fun x => 0) x - x.ofLp (k + 2) * Dv (bv (k + 1)) (fun x => 0) x) w - w.ofLp (k + 2) * Dv (bv (k + 1)) (fun x => x.ofLp (k + 1) * Dv (bv (k + 2)) (fun x => 0) x - x.ofLp (k + 2) * Dv (bv (k + 1)) (fun x => 0) x) w) = ↑l * (↑l + 1) * (fun x => 0) w -/ simp⟩
lemma Har.L2 (hg : Har l g) (hf : Sm f) : ∫ w, g w * L2 f w ∂sph = l * (l + 1) * ∫ w, g w * f w ∂sph := by
  rw [L2_form hg.1.sm hf, ← integral_const_mul]; simp only [mul_comm (Ro _ g _)]; rw [← L2_form hf hg.1.sm]
  --> ⊢ ∫ (w : Space), f w * MB.L2 g w ∂sph = ∫ (a : Space), ↑l * (↑l + 1) * (g a * f a) ∂sph
  exact sph_congr fun w h => by rw [hg.2 w h]; /-> w : Space;  h : ‖w‖ = 1  ⊢ f w * (↑l * (↑l + 1) * g w) = ↑l * (↑l + 1) * (g w * f w) -/ ring
lemma Har.perp (hg : Har l g) (hf : Pol n f) (h : n ≤ l) : HI sph (fun w => g w * f w) 0 := by
  refine ⟨(smLB (hg.1.sm.mul hf.sm)).si, ?_⟩
  --> ⊢ ∫ (x : Space), g x * f x ∂sph = 0
  induction n generalizing f with
  --> hf : Pol 0 f;  h : 0 ≤ l
  | zero => simp [hf.nil rfl]
  | succ n ih =>
    --> ih : ∀ {f : Space → ℝ}, Pol n f → n ≤ l → ∫ (x : Space), g x * f x ∂sph = 0;  hf : Pol (n + 1) f
    --> h : n + 1 ≤ l
    have p := ((Pol.sum univ (fun _ => 1) fun k => (hf.dv (bv k)).eu.mul' k).lin (n + 1) hf.eu).lin (-1)
      ((Pol.sum univ (fun _ => 1) fun k => (hf.dv (bv k)).dv (bv k)).mono (by omega))
    --> p : Pol (n + 1 - 1) fun x => ∑ i, 1 * (x.ofLp i * (Eu (Dv (bv i) f) x - (↑(n + 1 - 1) - 1) * Dv (bv i) f x)) + (↑n + 1) * (Eu f x - (↑(n + 1) - 1) * f x) + -1 * ∑ i, 1 * Dv (bv i) (Dv (bv i) f) x
    have := (hg.L2 hf.sm).symm.trans ((sph_congr fun w hw => by rw [L2_eq hf.sm, hw]; simp [lap, Eu, Fin.sum_univ_three]; ring).trans
      ((HI.mk (smLB (hg.1.sm.mul p.sm)).si (ih p (by omega))).add ((hi (smLB (hg.1.sm.mul hf.sm)).si).mul (n * (n + 1)))).2)
    --> this : ↑l * (↑l + 1) * ∫ (w : Space), g w * f w ∂sph = 0 + ↑n * (↑n + 1) * ∫ (x : Space), g x * f x ∂sph
    rw [zero_add] at this
    --> this : ↑l * (↑l + 1) * ∫ (w : Space), g w * f w ∂sph = ↑n * (↑n + 1) * ∫ (x : Space), g x * f x ∂sph
    exact (mul_eq_mul_right_iff.1 this).resolve_left (by norm_cast; /-> ⊢ ¬l * (l + 1) = n * (n + 1) -/ nlinarith)
lemma har_zon (l) (hy : ‖y‖ = 1) : Har l (fun x => P0 l (dot x y)) ∧
    ∀ k, Ro k (fun x => P0 l (dot x y)) = fun x => P1 l (dot x y) * (x (k + 1) * y (k + 2) - x (k + 2) * y (k + 1)) := by
  have d {p q : ℝ → ℝ} (h : ∀ t, HasDerivAt p (q t) t) (k x) : Dv (bv k) (fun x => p (dot x y)) x = q (dot x y) * y k := by
    simp only [dot_comm _ y, dot_inner]
    --> ⊢ Dv (bv k) (fun x => p (inner ℝ y x)) x = q (inner ℝ y x) * y.ofLp k
    refine congr($(((h _).comp_hasFDerivAt x (innerSL ℝ y).hasFDerivAt).fderiv) (bv k)).trans ?_
    --> ⊢ (q (((innerSL ℝ) y) x) • (innerSL ℝ) y) (bv k) = q (inner ℝ y x) * y.ofLp k
    simp [bv, EuclideanSpace.inner_single_right]
  have r (k) : Ro k (fun x => P0 l (dot x y)) = fun x => P1 l (dot x y) * (x (k + 1) * y (k + 2) - x (k + 2) * y (k + 1)) := by
    ext x; simp only [Ro, d fun t => (leg_deriv l t).1]; /-> x : Space  ⊢ x.ofLp (k + 1) * (P1 l (dot x y) * y.ofLp (k + 2)) - x.ofLp (k + 2) * (P1 l (dot x y) * y.ofLp (k + 1)) = … -/ ring
  refine ⟨⟨?_, fun w hw => ?_⟩, r⟩
  --> ⊢ Pol (l + 1) fun x => P0 l (dot x y)
  · clear r; induction l using Nat.strong_induction_on with | _ l ih
    --> ih : ∀ m < l, Pol (m + 1) fun x => P0 m (dot x y)
    obtain _ | l := l
    --> ih : ∀ m < 0, Pol (m + 1) fun x => P0 m (dot x y)  ⊢ Pol (0 + 1) fun x => P0 0 (dot x y)
    · exact .one _
    --> ih : ∀ m < l + 1, Pol (m + 1) fun x => P0 m (dot x y)
    --> ⊢ Pol (l + 1 + 1) fun x => P0 (l + 1) (dot x y)
    refine ((Pol.sum univ (fun k => (2 * l + 1) / (l + 1) * y k) fun k => (ih l (by omega)).mul k).lin (-l / (l + 1)) ((ih (l - 1) (by omega)).mono (by omega))).congr fun x => ?_
    --> x : Space
    --> ⊢ ∑ i, (2 * ↑l + 1) / (↑l + 1) * y.ofLp i * (x.ofLp i * P0 l (dot x y)) + -↑l / (↑l + 1) * P0 (l - 1) (dot x y) = P0 (l + 1) (dot x y)
    have := leg_rec l (dot x y)
    --> this : (↑l + 1) * P0 (l + 1) (dot x y) = (2 * ↑l + 1) * dot x y * P0 l (dot x y) - ↑l * P0 (l - 1) (dot x y)
    generalize P0 l (dot x y) = a, P0 (l - 1) (dot x y) = b, P0 (l + 1) (dot x y) = c at this ⊢
    --> a b c : ℝ;  this : (↑l + 1) * c = (2 * ↑l + 1) * dot x y * a - ↑l * b
    --> ⊢ ∑ i, (2 * ↑l + 1) / (↑l + 1) * y.ofLp i * (x.ofLp i * a) + -↑l / (↑l + 1) * b = c
    simp only [dot, Fin.sum_univ_three] at this ⊢; field_simp; /-> this : (↑l + 1) * c = (2 * ↑l + 1) * (x.ofLp 0 * y.ofLp 0 + x.ofLp 1 * y.ofLp 1 + x.ofLp 2 * y.ofLp 2) * a - ↑l * b  ⊢ (2 * ↑l + 1) * a * (y.ofLp 0 * x.ofLp 0 + y.ofLp 1 * x.ofLp 1 + y.ofLp 2 * x.ofLp 2) + -(↑l * b) = (↑l + 1) * c -/ linarith
  --> w : Space;  hw : ‖w‖ = 1
  --> ⊢ L2 (fun x => P0 l (dot x y)) w = ↑l * (↑l + 1) * (fun x => P0 l (dot x y)) w
  · have s : Sm fun x => P1 l (dot x y) := (leg_sm l).2.comp (ContDiff.sum fun k _ => (smCo k).mul contDiff_const)
    have c (j k) : Sm fun x : Space => x j * y k := (smCo j).mul contDiff_const
    simp only [L2, r, Ro_mul s ((c _ _).sub (c _ _))]
    --> ⊢ -∑ x, (P1 l (dot w y) * Ro x (fun x_1 => x_1.ofLp (x + 1) * y.ofLp (x + 2) - x_1.ofLp (x + 2) * y.ofLp (x + 1)) w + Ro x (fun x => P1 l (dot x y)) w * (w.ofLp (x + 1) * y.ofLp (x + 2) - w.ofLp (x + 2) * y.ofLp (x + 1))) = ↑l * (↑l + 1) * P0 l (dot w y)
    simp only [Ro, d fun t => (leg_deriv l t).2, Dv_sub (c _ _) (c _ _), Dv_mul (smCo _) contDiff_const, Dv_co, Dv_const]
    have e : dot w w * dot y y = 1 := by simp [dot_self, hw, hy]
    have o := leg_ode l (dot w y)
    --> o : (1 - dot w y ^ 2) * P2 l (dot w y) = 2 * dot w y * P1 l (dot w y) - ↑l * (↑l + 1) * P0 l (dot w y)
    --> ⊢ (long)
    generalize P0 l (dot w y) = a, P1 l (dot w y) = b, P2 l (dot w y) = c at o ⊢
    --> a b c : ℝ;  o : (1 - dot w y ^ 2) * c = 2 * dot w y * b - ↑l * (↑l + 1) * a  ⊢ (long)
    simp only [dot, Fin.sum_univ_three] at e o ⊢
    --> e : (w.ofLp 0 * w.ofLp 0 + w.ofLp 1 * w.ofLp 1 + w.ofLp 2 * w.ofLp 2) * (y.ofLp 0 * y.ofLp 0 + y.ofLp 1 * y.ofLp 1 + y.ofLp 2 * y.ofLp 2) = 1
    --> o : (1 - (w.ofLp 0 * y.ofLp 0 + w.ofLp 1 * y.ofLp 1 + w.ofLp 2 * y.ofLp 2) ^ 2) * c = 2 * (w.ofLp 0 * y.ofLp 0 + w.ofLp 1 * y.ofLp 1 + w.ofLp 2 * y.ofLp 2) * b - ↑l * (↑l + 1) * a
    --> ⊢ (long)
    simp [bv]; linear_combination -o - c * e

lemma reproduce {m} (h : Pol m f) (hm : m ≤ n + 1) (hy : ‖y‖ = 1) :
    HI sph (fun x => (∑ l ∈ range (n + 1), deg l * P0 l (dot x y)) * f x) (area * f y) := by
  induction h with
  --> hm : n✝ ≤ n + 1
  --> ⊢ HI sph (fun x => (∑ l ∈ range (n + 1), deg l * P0 l (dot x y)) * (fun x => 0) x) (area * (fun x => 0) y)
  | zero => exact ⟨by simp, by simp⟩
  | one =>
    --> hm : n✝ + 1 ≤ n + 1
    --> ⊢ HI sph (fun x => (∑ l ∈ range (n + 1), deg l * P0 l (dot x y)) * (fun x => 1) x) (area * (fun x => 1) y)
    convert (HI.sum (range n) fun l => ((har_zon (l + 1) hy).1.perp (.one 0) (by omega)).mul (deg (l + 1))).add (hi (integrable_const 1)) using 1
    --> ⊢ … = fun x => ∑ i ∈ range n, deg (i + 1) * (P0 (i + 1) (dot x y) * 1) + 1
    · simp [sum_range_succ', deg]
    --> ⊢ area * (fun x => 1) y = ∑ i ∈ range n, deg (i + 1) * 0 + ∫ (x : Space), 1 ∂sph
    · simp [area]
  --> c : ℝ;  a✝¹ : Pol n✝ f✝;  a✝ : Pol n✝ g✝
  --> a : n✝ ≤ n + 1 → HI sph (fun x => (∑ l ∈ range (n + 1), deg l * P0 l (dot x y)) * f✝ x) (area * f✝ y)
  --> b : n✝ ≤ n + 1 → HI sph (fun x => (∑ l ∈ range (n + 1), deg l * P0 l (dot x y)) * g✝ x) (area * g✝ y)
  --> hm : n✝ ≤ n + 1
  --> ⊢ HI sph (fun x => … * (fun x => f✝ x + c * g✝ x) x) (area * (fun x => f✝ x + c * g✝ x) y)
  | lin c _ _ a b => convert (a hm).add ((b hm).mul c) using 1; ext; ring; /-> ⊢ area * (fun x => f✝ x + c * g✝ x) y = area * f✝ y + c * (area * g✝ y) -/ ring
  | @mul m f k p a =>
    --> k : Fin 3;  p : Pol m f
    --> a : m ≤ n + 1 → HI sph (fun x => (∑ l ∈ range (n + 1), deg l * P0 l (dot x y)) * f x) (area * f y)
    --> hm : m + 1 ≤ n + 1
    --> ⊢ HI sph (fun x => … * (fun x => x.ofLp k * f x) x) (area * (fun x => x.ofLp k * f x) y)
    have u (l) (h : m ≤ l) := (har_zon l hy).1.perp p h
    --> u : ∀ (l : ℕ), m ≤ l → HI sph (fun w => P0 l (dot w y) * f w) 0
    have v (l) (h : m ≤ l) (j) : HI sph (fun x => Ro j (fun x => P0 l (dot x y)) x * f x) 0 :=
      have s := (har_zon l hy).1.1.sm
      ⟨(smLB ((smRo s j).mul p.sm)).si, by rw [← neg_eq_zero, ← Ro_ibp s p.sm, ((har_zon l hy).1.perp (p.ro j) h).2]⟩
    have w (j) := (v (n + 1) (by omega) j).add (v n (by omega) j)
    --> w : ∀ (j : Fin 3), HI sph (fun x => Ro j (fun x => P0 (n + 1) (dot x y)) x * f x + Ro j (fun x => P0 n (dot x y)) x * f x) (0 + 0)
    convert ((((a (by omega)).mul (y k)).add (((u (n + 1) (by omega)).sub (u n (by omega))).mul ((n + 1) * y k))).add
      ((w (k + 2)).mul (y (k + 1)))).sub ((w (k + 1)).mul (y (k + 2))) using 1
    --> ⊢ … = fun x => y.ofLp k * ((∑ l ∈ range (n + 1), deg l * P0 l (dot x y)) * f x) + (↑n + 1) * y.ofLp k * (P0 (n + 1) (dot x y) * f x - P0 n (dot x y) * f x) + y.ofLp (k + 1) * (Ro (k + 2) (fun x => P0 (n + 1) (dot x y)) x * f x + Ro (k + 2) (fun x => P0 n (dot x y)) x * f x) - y.ofLp (k + 2) * (Ro (k + 1) (fun x => P0 (n + 1) (dot x y)) x * f x + Ro (k + 1) (fun x => P0 n (dot x y)) x * f x)
    · ext x; simp only [(har_zon _ hy).2, leg_sum]
      --> x : Space  ⊢ (long)
      have e : x k = dot x y * y k + y (k + 1) * (x (k + 2 + 1) * y (k + 2 + 2) - x (k + 2 + 2) * y (k + 2 + 1))
          - y (k + 2) * (x (k + 1 + 1) * y (k + 1 + 2) - x (k + 1 + 2) * y (k + 1 + 1)) := by
        have : x k * dot y y = x k := by simp [dot_self, hy]
        fin_cases k <;> simp [dot, Fin.sum_univ_three] at this ⊢ <;> linarith
      have c (t) : (t - 1) * (P1 (n + 1) t + P1 n t) = (n + 1) * (P0 (n + 1) t - P0 n t) := by simp only [P0_succ, P1_succ]; field_simp; /-> ⊢ (t - 1) * (t * P1 n t + (↑n + 1) * P0 n t + P1 n t) = t * (↑n + 1) * P0 n t - P1 n t * (1 - t ^ 2) - (↑n + 1) * P0 n t -/ ring
      linear_combination (P1 (n + 1) (dot x y) + P1 n (dot x y)) * f x * e + y k * f x * c (dot x y)
    --> ⊢ area * (fun x => x.ofLp k * f x) y = y.ofLp k * (area * f y) + (↑n + 1) * y.ofLp k * (0 - 0) + y.ofLp (k + 1) * (0 + 0) - y.ofLp (k + 2) * (0 + 0)
    · ring
lemma Har.orth {k} (hf : Har l f) (hg : Har k g) (h : l ≠ k) : HI sph (fun w => f w * g w) 0 := by
  obtain h | h := h.lt_or_gt
  --> h : l < k
  exacts [(hg.perp hf.1 h).congr fun _ => mul_comm _ _, hf.perp hg.1 h]
lemma Har.funk (h : Har l f) (k) (hy : ‖y‖ = 1) : HI sph (fun x => P0 k (dot x y) * f x) (if k = l then area / deg l * f y else 0) := by
  split_ifs with e
  --> e : k = l  ⊢ HI sph (fun x => P0 k (dot x y) * f x) (area / deg l * f y)
  · subst e
    --> h : Har k f  ⊢ HI sph (fun x => P0 k (dot x y) * f x) (area / deg k * f y)
    have I (k) := hi (smLB ((har_zon k hy).1.1.sm.mul h.1.sm)).si
    --> I : ∀ (k : ℕ), HI sph (fun x => P0 k (dot x y) * f x) (∫ (x : Space), P0 k (dot x y) * f x ∂sph)
    have := (reproduce h.1 le_rfl hy).same (HI.sum (range (k + 1)) fun l => (I l).mul (deg l)) fun x => by simp only [sum_mul, mul_assoc]
    --> this : area * f y = ∑ i ∈ range (k + 1), deg i * ∫ (x : Space), P0 i (dot x y) * f x ∂sph
    rw [sum_eq_single k (fun l _ e => by rw [((har_zon l hy).1.orth h e).2, mul_zero]) (by simp)] at this
    --> this : area * f y = deg k * ∫ (x : Space), P0 k (dot x y) * f x ∂sph
    exact ⟨(I k).1, by have := deg_pos k; field_simp; /-> this : 0 < deg k  ⊢ (∫ (x : Space), P0 k (dot x y) * f x ∂sph) * deg k = area * f y -/ linarith⟩
  --> e : ¬k = l  ⊢ HI sph (fun x => P0 k (dot x y) * f x) 0
  · exact (har_zon k hy).1.orth h e
lemma P0_one (l : ℕ) : P0 l 1 = 1 := by induction l <;> simp_all [P0_succ]

lemma exists_Y (l : ℕ) : ∃ Y : ℕ → Space → ℝ, (∀ m, Har l (Y m)) ∧ (∀ a < 2 * l + 1, ∀ b < 2 * l + 1, HI sph (fun x => Y a x * Y b x) (if a = b then 1 else 0)) ∧
    ∀ x y, ‖x‖ = 1 → ‖y‖ = 1 → ∑ m ∈ range (2 * l + 1), Y m y * Y m x = deg l / area * P0 l (dot x y) := by
  have ap := area_pos; have dp := deg_pos l
  --> ap : 0 < area;  dp : 0 < deg l
  let ρ (Y : ℕ → Space → ℝ) (n y x) := deg l / area * P0 l (dot x y) - ∑ m ∈ range n, Y m y * Y m x
  let d (Y : ℕ → Space → ℝ) (n y) := deg l / area - ∑ m ∈ range n, Y m y * Y m y
  have key (Y : ℕ → Space → ℝ) (n) (H : ∀ m, Har l (Y m)) (O : ∀ a < n, ∀ b < n, HI sph (fun x => Y a x * Y b x) (if a = b then 1 else 0)) :
      ∫ y, d Y n y ∂sph = deg l - n ∧ ∀ y, ‖y‖ = 1 → Har l (ρ Y n y) ∧ (∀ a < n, HI sph (fun x => ρ Y n y x * Y a x) 0) ∧
        HI sph (fun x => ρ Y n y x * ρ Y n y x) (d Y n y) := by
    have I {f g} (a : Har l f) (b : Har l g) := hi (smLB (a.1.sm.mul b.1.sm)).si
    --> I : ∀ {f g : Space → ℝ}, Har l f → Har l g → HI sph (fun x => f x * g x) (∫ (x : Space), f x * g x ∂sph)
    refine ⟨?_, fun y hy => ?_⟩
    --> ⊢ ∫ (y : Space), d Y n y ∂sph = deg l - ↑n
    · rw [((hi (integrable_const _)).sub (HI.sum _ fun m => I (H m) (H m))).2, sum_congr rfl fun m h => (O m (mem_range.1 h) m (mem_range.1 h)).2]
      --> ⊢ (∫ (x : Space), deg l / area ∂sph - ∑ m ∈ range n, if m = m then 1 else 0) = deg l - ↑n
      simp; rw [← area]; /-> ⊢ area * (deg l / area) = deg l -/ field_simp
    --> y : Space;  hy : ‖y‖ = 1
    have h : Har l (ρ Y n y) := by
      clear O; induction n with
      --> ⊢ Har l (ρ Y 0 y)
      | zero => simpa [ρ] using Har.zero.lin (har_zon l hy).1 (deg l / area)
      --> ih : Har l (ρ Y n y)  ⊢ Har l (ρ Y (n + 1) y)
      | succ n ih => convert ih.lin (H n) (-Y n y) using 1; ext x; simp only [ρ, sum_range_succ]; /-> x : Space  ⊢ deg l / area * P0 l (dot x y) - (∑ x_1 ∈ range n, Y x_1 y * Y x_1 x + Y n y * Y n x) = deg l / area * P0 l (dot x y) - ∑ m ∈ range n, Y m y * Y m x + -Y n y * Y n x -/ ring
    have e {f} (hf : Har l f) : HI sph (fun x => ρ Y n y x * f x) (f y - ∑ m ∈ range n, Y m y * ∫ x, Y m x * f x ∂sph) := by
      convert ((hf.funk l hy).mul (deg l / area)).sub (HI.sum (range n) fun m => (I (H m) hf).mul (Y m y)) using 1
      --> ⊢ (fun x => ρ Y n y x * f x) = fun x => deg l / area * (P0 l (dot x y) * f x) - ∑ i ∈ range n, Y i y * (Y i x * f x)
      · simp only [ρ, sub_mul, sum_mul, mul_assoc]
      --> ⊢ f y - … = (deg l / area * if l = l then area / deg l * f y else 0) - ∑ i ∈ range n, Y i y * ∫ (x : Space), Y i x * f x ∂sph
      · simp; /-> ⊢ f y = deg l / area * (area / deg l * f y) -/ field_simp
    have o (a) (ha : a < n) : HI sph (fun x => ρ Y n y x * Y a x) 0 := by
      convert e (H a); rw [sum_congr rfl fun m h => by rw [(O m (mem_range.1 h) a ha).2]]; /-> ⊢ 0 = Y a y - ∑ m ∈ range n, Y m y * if m = a then 1 else 0 -/ simp [ha]
    refine ⟨h, o, ?_⟩
    --> ⊢ HI sph (fun x => ρ Y n y x * ρ Y n y x) (d Y n y)
    convert e h using 1; rw [sum_eq_zero fun m hm => by simp only [mul_comm _ (ρ Y n y _), (o m (mem_range.1 hm)).2, mul_zero]]
    --> ⊢ d Y n y = ρ Y n y y - 0
    simp [ρ, d, dot_self, hy, P0_one]
  have ex (n) (hn : n ≤ 2 * l + 1) : ∃ Y : ℕ → Space → ℝ, (∀ m, Har l (Y m)) ∧ ∀ a < n, ∀ b < n, HI sph (fun x => Y a x * Y b x) (if a = b then 1 else 0) := by
    induction n with
    --> hn : 0 ≤ 2 * l + 1
    --> ⊢ ∃ Y, (∀ (m : ℕ), Har l (Y m)) ∧ ∀ a < 0, ∀ b < 0, HI sph (fun x => Y a x * Y b x) (if a = b then 1 else 0)
    | zero => exact ⟨fun _ _ => 0, fun _ => .zero, by simp⟩
    | succ n ih =>
      --> ih : n ≤ 2 * l + 1 → ∃ Y, (∀ (m : ℕ), Har l (Y m)) ∧ ∀ a < n, ∀ b < n, HI sph (fun x => Y a x * Y b x) (if a = b then 1 else 0)
      --> hn : n + 1 ≤ 2 * l + 1  ⊢ ∃ Y, (∀ (m : ℕ), Har l (Y m)) ∧ ∀ a < n + 1, ∀ b < n + 1, …
      obtain ⟨Y, H, O⟩ := ih (by omega); obtain ⟨t, k⟩ := key Y n H O
      --> Y : ℕ → Space → ℝ;  H : ∀ (m : ℕ), Har l (Y m)
      --> O : ∀ a < n, ∀ b < n, HI sph (fun x => Y a x * Y b x) (if a = b then 1 else 0)
      --> t : ∫ (y : Space), d Y n y ∂sph = deg l - ↑n
      --> k : ∀ (y : Space), ‖y‖ = 1 → Har l (ρ Y n y) ∧ (∀ a < n, HI sph (fun x => ρ Y n y x * Y a x) 0) ∧ HI sph (fun x => ρ Y n y x * ρ Y n y x) (d Y n y)
      obtain ⟨y, hy, p⟩ : ∃ y, ‖y‖ = 1 ∧ 0 < d Y n y := by
        by_contra! h
        --> h : ∀ (y : Space), ‖y‖ = 1 → d Y n y ≤ 0  ⊢ False
        have := integral_nonpos_of_ae (ae_sph.mono h); rw [t, deg] at this; rify at hn; /-> this : 2 * ↑l + 1 - ↑n ≤ 0;  hn : ↑n + 1 ≤ 2 * ↑l + 1 -/ linarith
      obtain ⟨k1, k2, k3⟩ := k y hy
      --> k1 : Har l (ρ Y n y);  k2 : ∀ a < n, HI sph (fun x => ρ Y n y x * Y a x) 0
      --> k3 : HI sph (fun x => ρ Y n y x * ρ Y n y x) (d Y n y)
      refine ⟨fun m => if m = n then fun x => 0 + (√(d Y n y))⁻¹ * ρ Y n y x else Y m, fun m => by dsimp only; split_ifs; exacts [Har.zero.lin k1 _, H m], fun a ha b hb => ?_⟩
      --> a : ℕ;  ha : a < n + 1;  b : ℕ;  hb : b < n + 1
      --> ⊢ HI sph (fun x => (fun m => if m = n then fun x => 0 + (√(d Y n y))⁻¹ * ρ Y n y x else Y m) a x * (fun m => if m = n then fun x => 0 + (√(d Y n y))⁻¹ * ρ Y n y x else Y m) b x) (if a = b then 1 else 0)
      by_cases e1 : a = n <;> by_cases e2 : b = n <;> simp only [e1, e2, if_true, if_false]
      --> e1 : a = n;  e2 : b = n
      --> ⊢ HI sph (fun x => (0 + (√(d Y n y))⁻¹ * ρ Y n y x) * (0 + (√(d Y n y))⁻¹ * ρ Y n y x)) 1
      · convert k3.mul ((√(d Y n y))⁻¹ ^ 2) using 1; ext; ring; /-> ⊢ 1 = (√(d Y n y))⁻¹ ^ 2 * d Y n y -/ simp [p.le, p.ne']
      --> e1 : a = n;  e2 : ¬b = n
      --> ⊢ HI sph (fun x => (0 + (√(d Y n y))⁻¹ * ρ Y n y x) * Y b x) (if n = b then 1 else 0)
      · convert (k2 b (by omega)).mul (√(d Y n y))⁻¹ using 1; ext; ring; /-> ⊢ (if n = b then 1 else 0) = (√(d Y n y))⁻¹ * 0 -/ simp [Ne.symm e2]
      --> e1 : ¬a = n;  e2 : b = n  ⊢ HI sph (fun x => Y a x * (0 + (√(d Y n y))⁻¹ * ρ Y n y x)) 0
      · convert (k2 a (by omega)).mul (√(d Y n y))⁻¹ using 1; ext; ring; /-> ⊢ 0 = (√(d Y n y))⁻¹ * 0 -/ simp
      --> e1 : ¬a = n;  e2 : ¬b = n  ⊢ HI sph (fun x => Y a x * Y b x) (if a = b then 1 else 0)
      · exact O a (by omega) b (by omega)
  obtain ⟨Y, H, O⟩ := ex _ le_rfl; obtain ⟨t, k⟩ := key Y _ H O
  --> Y : ℕ → Space → ℝ;  H : ∀ (m : ℕ), Har l (Y m)
  --> O : ∀ a < 2 * l + 1, ∀ b < 2 * l + 1, HI sph (fun x => Y a x * Y b x) (if a = b then 1 else 0)
  --> t : ∫ (y : Space), d Y (2 * l + 1) y ∂sph = deg l - ↑(2 * l + 1)
  --> k : ∀ (y : Space), ‖y‖ = 1 → Har l (ρ Y (2 * l + 1) y) ∧ (∀ a < 2 * l + 1, HI sph (fun x => ρ Y (2 * l + 1) y x * Y a x) 0) ∧ HI sph (fun x => ρ Y (2 * l + 1) y x * ρ Y (2 * l + 1) y x) (d Y (2 * l + 1) y)
  refine ⟨Y, H, O, fun x y hx hy => ?_⟩
  --> x y : Space;  hx : ‖x‖ = 1;  hy : ‖y‖ = 1
  have c (m) := (H m).1.sm.continuous
  --> c : ∀ (m : ℕ), Continuous (Y m)
  have z := sph_zero (f := d Y (2 * l + 1)) (by fun_prop) (fun w h => (k w h).2.2.pos fun _ => mul_self_nonneg _) (by simp [t, deg]) hy
  --> z : d Y (2 * l + 1) y = 0
  have c := (k y hy).1.1.sm.continuous
  --> c : Continuous (ρ Y (2 * l + 1) y)
  exact (sub_eq_zero.1 (mul_self_eq_zero.1 (sph_zero (c.mul c) (fun _ _ => mul_self_nonneg _) ((k y hy).2.2.2.trans z) hx))).symm

def YY (l : ℕ) : ℕ → Space → ℝ := (exists_Y l).choose
lemma harY (l m) : Har l (YY l m) := (exists_Y l).choose_spec.1 m
lemma smY (l m) : Sm (YY l m) := (harY l m).1.sm
@[fun_prop] lemma lbY (l m) : LB (YY l m) := smLB (smY l m)
@[fun_prop] lemma contY (l m) : Continuous (YY l m) := (smY l m).continuous
abbrev ms (l : ℕ) := range (2 * l + 1)
lemma Y_add (l) (hx : ‖x‖ = 1) (hy : ‖y‖ = 1) : ∑ m ∈ ms l, YY l m x * YY l m y = deg l / area * P0 l (dot x y) :=
  dot_comm x y ▸ (exists_Y l).choose_spec.2.2 y x hy hx
lemma Y_add' (l) (hx : ‖x‖ = 1) (hy : ‖y‖ = 1) : P0 l (dot x y) = area / deg l * ∑ m ∈ ms l, YY l m x * YY l m y := by
  have := area_pos; have := deg_pos l; rw [Y_add l hx hy]; /-> this✝ : 0 < area;  this : 0 < deg l  ⊢ P0 l (dot x y) = area / deg l * (deg l / area * P0 l (dot x y)) -/ field_simp
lemma Y_on {l k a b} (ha : a ∈ ms l) (hb : b ∈ ms k) : ∫ x, YY l a x * YY k b x ∂sph = if l = k ∧ a = b then 1 else 0 := by
  by_cases e : l = k
  --> e : l = k
  · subst e; /-> hb : b ∈ ms l  ⊢ ∫ (x : Space), YY l a x * YY l b x ∂sph = if l = l ∧ a = b then 1 else 0 -/ simpa [YY] using ((exists_Y l).choose_spec.2.1 a (mem_range.1 ha) b (mem_range.1 hb)).2
  --> e : ¬l = k
  · simp [e, ((harY l a).orth (harY k b) e).2]
lemma sum_ms (l) (c : ℝ) : ∑ _m ∈ ms l, c = deg l * c := by simp [deg]
lemma P0_psd {ι : Type} (s : Finset ι) (l) (c : ι → ℝ) {w : ι → Space} (h : ∀ i, ‖w i‖ = 1) : 0 ≤ ∑ i ∈ s, ∑ j ∈ s, P0 l (dot (w i) (w j)) * (c i * c j) := by
  have := area_pos; have := deg_pos l
  --> this✝ : 0 < area;  this : 0 < deg l
  refine le_of_le_of_eq (b := area / deg l * ∑ m ∈ ms l, (∑ i ∈ s, c i * YY l m (w i)) ^ 2) (by positivity) ?_
  --> ⊢ area / deg l * ∑ m ∈ ms l, (∑ i ∈ s, c i * YY l m (w i)) ^ 2 = …
  simp only [Y_add' l (h _) (h _), sq, sum_mul, mul_sum]
  --> ⊢ ∑ x ∈ ms l, ∑ x_1 ∈ s, ∑ i ∈ s, area / deg l * (c i * YY l x (w i) * (c x_1 * YY l x (w x_1))) = ∑ x ∈ s, ∑ x_1 ∈ s, ∑ i ∈ ms l, area / deg l * (YY l i (w x) * YY l i (w x_1)) * (c x * c x_1)
  rw [sum_comm]; refine sum_congr rfl fun i _ => ?_
  --> i : ι;  x✝ : i ∈ s
  --> ⊢ ∑ x ∈ ms l, ∑ i_1 ∈ s, area / deg l * (c i_1 * YY l x (w i_1) * (c i * YY l x (w i))) = ∑ x ∈ s, ∑ i_1 ∈ ms l, area / deg l * (YY l i_1 (w i) * YY l i_1 (w x)) * (c i * c x)
  rw [sum_comm]; /-> ⊢ ∑ y ∈ s, ∑ x ∈ ms l, area / deg l * (c y * YY l x (w y) * (c i * YY l x (w i))) = … -/ exact sum_congr rfl fun j _ => sum_congr rfl fun m _ => by ring
lemma P0_le (l) {t : ℝ} (h : |t| ≤ 1) : |P0 l t| ≤ 1 := by
  have e := Real.mul_self_sqrt (sub_nonneg.2 ((sq_le_one_iff_abs_le_one t).2 h))
  --> e : √(1 - t ^ 2) * √(1 - t ^ 2) = 1 - t ^ 2
  have k (c : ℝ) := P0_psd univ l ![1, c] (w := ![!₂[1, 0, 0], !₂[t, √(1 - t ^ 2), 0]]) fun i => by
    --> c : ℝ;  i : Fin (Nat.succ 0).succ  ⊢ ‖![!₂[1, 0, 0], !₂[t, √(1 - t ^ 2), 0]] i‖ = 1
    rw [← pow_eq_one_iff_of_nonneg (norm_nonneg _) two_ne_zero, ← dot_self]; fin_cases i <;> simp [dot, Fin.sum_univ_three, e]; /-> ⊢ t * t + (1 - t ^ 2) = 1 -/ ring
  --> k : ∀ (c : ℝ), 0 ≤ ∑ i, ∑ j, P0 l (dot (![!₂[1, 0, 0], !₂[t, √(1 - t ^ 2), 0]] i) (![!₂[1, 0, 0], !₂[t, √(1 - t ^ 2), 0]] j)) * (![1, c] i * ![1, c] j)
  simp [dot, Fin.sum_univ_three, e, show t * t + (1 - t ^ 2) = 1 by ring, P0_one] at k
  --> k : ∀ (c : ℝ), 0 ≤ 1 + P0 l t * c + (P0 l t * c + c * c)
  rw [abs_le]; /-> ⊢ -1 ≤ P0 l t ∧ P0 l t ≤ 1 -/ constructor <;> linarith [k 1, k (-1)]

def Ix (n : ℕ) : Finset (Σ _ : ℕ, ℕ) := (range n).sigma ms
def co (f : Space → ℝ) (p : Σ _ : ℕ, ℕ) : ℝ := ∫ w, YY p.1 p.2 w * f w ∂sph
lemma pyth (hf : LB f) (hg : LB g) (n) (a b : (Σ _ : ℕ, ℕ) → ℝ) :
    HI sph (fun w => (f w - ∑ p ∈ Ix n, a p * YY p.1 p.2 w) * (g w - ∑ p ∈ Ix n, b p * YY p.1 p.2 w))
      (∫ w, f w * g w ∂sph - ∑ p ∈ Ix n, (a p * co g p + b p * (co f p - a p))) := by
  have k {g} (hg : LB g) : HI sph (fun w => (f w - ∑ p ∈ Ix n, a p * YY p.1 p.2 w) * g w) (∫ w, f w * g w ∂sph - ∑ p ∈ Ix n, a p * co g p) :=
    ((hi (hf.mul hg).si).sub (HI.sum _ fun p => (hi ((lbY p.1 p.2).mul hg).si).mul (a p))).congr fun w => by simp only [sub_mul, sum_mul, mul_assoc]
  convert (k hg).sub (HI.sum (Ix n) fun p => (k (lbY p.1 p.2)).mul (b p)) using 1
  --> ⊢ … = fun x => (f x - ∑ p ∈ Ix n, a p * YY p.fst p.snd x) * g x - ∑ i ∈ Ix n, b i * ((f x - ∑ p ∈ Ix n, a p * YY p.fst p.snd x) * YY i.fst i.snd x)
  · ext w; rw [mul_sub, mul_sum]; /-> w : Space  ⊢ … * g w - ∑ i ∈ Ix n, (f w - ∑ p ∈ Ix n, a p * YY p.fst p.snd w) * (b i * YY i.fst i.snd w) = (f w - ∑ p ∈ Ix n, a p * YY p.fst p.snd w) * g w - ∑ i ∈ Ix n, b i * ((f w - ∑ p ∈ Ix n, a p * YY p.fst p.snd w) * YY i.fst i.snd w) -/ simp only [mul_left_comm]
  --> ⊢ ∫ (w : Space), f w * g w ∂sph - … = ∫ (w : Space), f w * g w ∂sph - ∑ p ∈ Ix n, a p * co g p - ∑ i ∈ Ix n, b i * (∫ (w : Space), f w * YY i.fst i.snd w ∂sph - ∑ p ∈ Ix n, a p * co (YY i.fst i.snd) p)
  · rw [sum_add_distrib, sub_sub]; congr 2; refine sum_congr rfl fun p hp => ?_
    --> p : (_ : ℕ) × ℕ;  hp : p ∈ Ix n
    --> ⊢ b p * (co f p - a p) = b p * (∫ (w : Space), f w * YY p.fst p.snd w ∂sph - ∑ p_1 ∈ Ix n, a p_1 * co (YY p.fst p.snd) p_1)
    rw [sum_eq_single_of_mem p hp fun q hq e => ?_]
    --> ⊢ b p * (co f p - a p) = b p * (∫ (w : Space), f w * YY p.fst p.snd w ∂sph - a p * co (YY p.fst p.snd) p)
    · simp [co, Y_on (mem_sigma.1 hp).2 (mem_sigma.1 hp).2, mul_comm]
    --> q : (_ : ℕ) × ℕ;  hq : q ∈ Ix n;  e : q ≠ p  ⊢ a q * co (YY p.fst p.snd) q = 0
    · rw [co, Y_on (mem_sigma.1 hq).2 (mem_sigma.1 hp).2, if_neg fun h => e (Sigma.ext h.1 (heq_of_eq h.2)), mul_zero]

lemma parseval (hf : Continuous f) {ε : ℝ} (hε : 0 < ε) : ∀ᶠ n in atTop, ∫ w, f w * f w ∂sph ≤ ∑ p ∈ Ix n, co f p ^ 2 + ε := by
  let A : Subalgebra ℝ C(Space, ℝ) :=
    { carrier := {f | ∃ n, Pol n f}
      add_mem' := fun ⟨n, a⟩ ⟨m, b⟩ => ⟨n + m, ((a.mono (by omega)).lin 1 (b.mono (by omega))).congr (by simp)⟩
      algebraMap_mem' := fun c => ⟨1, ((Pol.zero 1).lin c (.one 0)).congr (by simp)⟩
      mul_mem' := fun {f g} ⟨n, a⟩ ⟨m, b⟩ => ⟨m + n, by
        --> hf : Continuous f✝;  f g : C(Space, ℝ);  x✝¹ : f ∈ {f | ∃ n, Pol n ⇑f};  x✝ : g ∈ {f | ∃ n, Pol n ⇑f}
        --> n : ℕ;  a : Pol n ⇑f;  m : ℕ;  b : Pol m ⇑g  ⊢ Pol (m + n) ⇑(f * g)
        change Pol _ fun x => f x * g x
        --> ⊢ Pol (m + n) fun x => f x * g x
        generalize ⇑f = f at a; clear * - a b
        --> f : Space → ℝ;  a : Pol n f
        induction a with
        --> ⊢ Pol (m + n✝) fun x => (fun x => 0) x * g x
        | zero => simpa using .zero _
        --> ⊢ Pol (m + (n✝ + 1)) fun x => (fun x => 1) x * g x
        | one => simpa using b.mono (by omega)
        --> c : ℝ;  a✝¹ : Pol n✝ f✝;  a✝ : Pol n✝ g✝;  p : Pol (m + n✝) fun x => f✝ x * g x
        --> q : Pol (m + n✝) fun x => g✝ x * g x  ⊢ Pol (m + n✝) fun x => (fun x => f✝ x + c * g✝ x) x * g x
        | lin c _ _ p q => exact (p.lin c q).congr fun x => by ring
        --> k : Fin 3;  a✝ : Pol n✝ f✝;  p : Pol (m + n✝) fun x => f✝ x * g x
        --> ⊢ Pol (m + (n✝ + 1)) fun x => (fun x => x.ofLp k * f✝ x) x * g x
        | mul k _ p => exact (p.mul k).congr fun x => by ring⟩ }
  have ap := area_pos
  --> ap : 0 < area
  obtain ⟨g, ⟨m, hg⟩, k⟩ := ContinuousMap.exists_mem_subalgebra_near_continuous_of_isCompact_of_separatesPoints (A := A) (fun x y h => by
    --> x y : Space;  h : x ≠ y  ⊢ ∃ f ∈ (fun f => ⇑f) '' ↑A, f x ≠ f y
    obtain ⟨k, hk⟩ := not_forall.1 (mt PiLp.ext h)
    --> k : Fin 3;  hk : ¬x.ofLp k = y.ofLp k
    exact ⟨_, ⟨⟨_, (smCo k).continuous⟩, ⟨2, ((Pol.one 0).mul k).congr (by simp)⟩, rfl⟩, hk⟩) ⟨f, hf⟩ (isCompact_sphere 0 1) (Real.sqrt_pos.2 (div_pos hε ap))
  --> g : C(Space, ℝ)
  --> k : ∀ x ∈ Metric.sphere 0 1, ‖g x - { toFun := f, continuous_toFun := hf } x‖ < √(ε / area);  m : ℕ
  --> hg : Pol m ⇑g
  filter_upwards [eventually_gt_atTop m] with n hn
  --> n : ℕ;  hn : m < n
  obtain _ | n := n; /-> hn : m < 0  ⊢ ∫ (w : Space), f w * f w ∂sph ≤ ∑ p ∈ Ix 0, co f p ^ 2 + ε -/ omega
  --> hn : m < n + 1  ⊢ ∫ (w : Space), f w * f w ∂sph ≤ ∑ p ∈ Ix (n + 1), co f p ^ 2 + ε
  have e (y) (hy : ‖y‖ = 1) : ∑ p ∈ Ix (n + 1), co g p * YY p.1 p.2 y = g y := by
    refine mul_left_cancel₀ ap.ne' ?_; simp only [mul_comm (co _ _)]
    --> ⊢ area * ∑ x ∈ Ix (n + 1), YY x.fst x.snd y * co (⇑g) x = area * g y
    refine ((HI.sum _ fun p : Σ _ : ℕ, ℕ => (hi ((lbY p.1 p.2).mul (smLB hg.sm)).si).mul (YY p.1 p.2 y)).mul area).2.symm.trans
      ((sph_congr fun x hx => ?_).trans (reproduce hg hn.le hy).2)
    --> x : Space;  hx : ‖x‖ = 1
    --> ⊢ area * ∑ i ∈ Ix (n + 1), YY i.fst i.snd y * (YY i.fst i.snd x * g x) = (∑ l ∈ range (n + 1), deg l * P0 l (dot x y)) * g x
    simp only [Ix, sum_sigma, Y_add' _ hx hy, mul_sum, sum_mul]
    --> ⊢ ∑ x_1 ∈ range (n + 1), ∑ i ∈ ms x_1, area * (YY x_1 i y * (YY x_1 i x * g x)) = ∑ x_1 ∈ range (n + 1), ∑ i ∈ ms x_1, deg x_1 * (area / deg x_1 * (YY x_1 i x * YY x_1 i y)) * g x
    exact sum_congr rfl fun l _ => sum_congr rfl fun m _ => by have := deg_pos l; /-> hg : Pol m✝ ⇑g;  hn : m✝ < n + 1;  l : ℕ;  x✝¹ : l ∈ range (n + 1);  x✝ : m ∈ ms l;  this : 0 < deg l  ⊢ area * (YY l m y * (YY l m x * g x)) = deg l * (area / deg l * (YY l m x * YY l m y)) * g x -/ field_simp
  have h := (pyth (.cont hf) (.cont hf) (n + 1) (co g) (co g)).ae (hi (integrable_const (ε / area))) (ae_sph.mono fun w hw => by
    --> w : Space;  hw : ‖w‖ = 1
    --> ⊢ (f w - ∑ p ∈ Ix (n + 1), co (⇑g) p * YY p.fst p.snd w) * (f w - ∑ p ∈ Ix (n + 1), co (⇑g) p * YY p.fst p.snd w) ≤ ε / area
    rw [e w hw, ← sq, ← sq_abs, abs_sub_comm]; /-> ⊢ |g w - f w| ^ 2 ≤ ε / area -/ exact ((Real.lt_sqrt (abs_nonneg _)).1 (k w (by simpa))).le)
  --> h : ∫ (w : Space), f w * f w ∂sph - ∑ p ∈ Ix (n + 1), (co (⇑g) p * co f p + co (⇑g) p * (co f p - co (⇑g) p)) ≤ ∫ (x : Space), ε / area ∂sph
  rw [integral_const, ← area, smul_eq_mul, mul_div_cancel₀ _ ap.ne', sub_le_iff_le_add'] at h
  --> h : ∫ (w : Space), f w * f w ∂sph ≤ ∑ p ∈ Ix (n + 1), (co (⇑g) p * co f p + co (⇑g) p * (co f p - co (⇑g) p)) + ε
  refine h.trans ?_; gcongr with p; /-> p : (_ : ℕ) × ℕ;  a✝ : p ∈ Ix (n + 1)  ⊢ co (⇑g) p * co f p + co (⇑g) p * (co f p - co (⇑g) p) ≤ co f p ^ 2 -/ linarith [sq_nonneg (co f p - co g p)]

/-- The spectral gap of the squared angular momentum. -/
lemma gap (hf : Sm f) (n : ℕ) : n * (n + 1) * (∫ w, f w * f w ∂sph - ∑ p ∈ Ix n, co f p ^ 2) + ∑ p ∈ Ix n, p.1 * (p.1 + 1) * co f p ^ 2 ≤ ∫ w, f w * L2 f w ∂sph := by
  refine le_of_forall_pos_le_add fun ε hε => ?_
  --> ε : ℝ;  hε : 0 < ε  ⊢ … ≤ ∫ (w : Space), f w * L2 f w ∂sph + ε
  obtain ⟨t, ht, k⟩ := exists_pos_mul_lt hε (n * (n + 1))
  --> t : ℝ;  ht : 0 < t;  k : ↑n * (↑n + 1) * t < ε
  obtain ⟨m, h1, h2⟩ := ((parseval hf.continuous ht).and (eventually_ge_atTop n)).exists
  --> m : ℕ;  h1 : ∫ (w : Space), f w * f w ∂sph ≤ ∑ p ∈ Ix m, co f p ^ 2 + t;  h2 : n ≤ m
  have s (S : Finset (Σ _ : ℕ, ℕ)) : Sm fun w => f w - ∑ p ∈ S, co f p * YY p.1 p.2 w := hf.sub (.sum fun p _ => contDiff_const.mul (smY _ _))
  have l (S : Finset (Σ _ : ℕ, ℕ)) (w) (hw : ‖w‖ = 1) :
      L2 (fun w => f w - ∑ p ∈ S, co f p * YY p.1 p.2 w) w = L2 f w - ∑ p ∈ S, p.1 * (p.1 + 1) * co f p * YY p.1 p.2 w := by
    induction S using Finset.cons_induction with
    --> ⊢ L2 (fun w => f w - ∑ p ∈ ∅, co f p * YY p.fst p.snd w) w = L2 f w - ∑ p ∈ ∅, …
    | empty => simp
    | cons p S hp ih =>
      --> p : (_ : ℕ) × ℕ;  hp : p ∉ S
      --> ih : L2 (fun w => f w - ∑ p ∈ S, co f p * YY p.fst p.snd w) w = L2 f w - ∑ p ∈ S, ↑p.fst * (↑p.fst + 1) * co f p * YY p.fst p.snd w
      --> ⊢ L2 (fun w => f w - ∑ p ∈ cons p S hp, co f p * YY p.fst p.snd w) w = L2 f w - ∑ p ∈ cons p S hp, …
      convert L2_lin (s S) (smY p.1 p.2) (-co f p) w using 1
      --> ⊢ … = L2 (fun x => f x - ∑ p ∈ S, co f p * YY p.fst p.snd x + -co f p * YY p.fst p.snd x) w
      · congr 1; ext; rw [sum_cons]; /-> ⊢ f x✝ - (co f p * YY p.fst p.snd x✝ + ∑ x ∈ S, co f x * YY x.fst x.snd x✝) = f x✝ - ∑ p ∈ S, co f p * YY p.fst p.snd x✝ + -co f p * YY p.fst p.snd x✝ -/ ring
      --> ⊢ … = L2 (fun w => f w - ∑ p ∈ S, co f p * YY p.fst p.snd w) w + -co f p * L2 (YY p.fst p.snd) w
      · rw [ih, sum_cons, (harY _ _).2 w hw]; /-> ⊢ L2 f w - (… + ∑ x ∈ S, ↑x.fst * (↑x.fst + 1) * co f x * YY x.fst x.snd w) = L2 f w - ∑ p ∈ S, ↑p.fst * (↑p.fst + 1) * co f p * YY p.fst p.snd w + -co f p * (↑p.fst * (↑p.fst + 1) * YY p.fst p.snd w) -/ ring
  have b := (L2_form (s (Ix m)) (s (Ix m))).ge.trans' (sum_nonneg fun _ _ => integral_nonneg fun _ => mul_self_nonneg _)
  --> b : 0 ≤ ∫ (w : Space), (f w - ∑ p ∈ Ix m, co f p * YY p.fst p.snd w) * L2 (fun w => f w - ∑ p ∈ Ix m, co f p * YY p.fst p.snd w) w ∂sph
  rw [sph_congr fun w hw => by rw [l _ w hw], (pyth (smLB hf) (smLB (smL2 hf)) m _ _).2,
    sum_congr rfl (g := fun p => p.1 * (p.1 + 1) * co f p ^ 2) fun p _ => by simp only [co, (harY _ _).L2 hf]; ring] at b
  --> b : 0 ≤ ∫ (w : Space), f w * L2 f w ∂sph - ∑ p ∈ Ix m, ↑p.fst * (↑p.fst + 1) * co f p ^ 2
  have sub : Ix n ⊆ Ix m := sigma_mono (range_mono h2) fun _ => subset_rfl
  rw [← sum_sdiff sub] at b h1
  --> h1 : ∫ (w : Space), f w * f w ∂sph ≤ ∑ x ∈ Ix m \ Ix n, co f x ^ 2 + ∑ x ∈ Ix n, co f x ^ 2 + t
  --> b : 0 ≤ ∫ (w : Space), f w * L2 f w ∂sph - (∑ x ∈ Ix m \ Ix n, ↑x.fst * (↑x.fst + 1) * co f x ^ 2 + ∑ x ∈ Ix n, ↑x.fst * (↑x.fst + 1) * co f x ^ 2)
  have c : n * (n + 1) * ∑ p ∈ Ix m \ Ix n, co f p ^ 2 ≤ ∑ p ∈ Ix m \ Ix n, p.1 * (p.1 + 1) * co f p ^ 2 := by
    rw [mul_sum]; refine sum_le_sum fun p hp => ?_
    --> p : (_ : ℕ) × ℕ;  hp : p ∈ Ix m \ Ix n
    --> ⊢ ↑n * (↑n + 1) * co f p ^ 2 ≤ ↑p.fst * (↑p.fst + 1) * co f p ^ 2
    have : n ≤ p.1 := by simp [Ix] at hp; /-> hp : (p.fst < m ∧ p.snd ≤ 2 * p.fst) ∧ (p.fst < n → 2 * p.fst < p.snd) -/ omega
    gcongr
  linarith [mul_le_mul_of_nonneg_left h1 (show (0 : ℝ) ≤ n * (n + 1) by positivity)]

lemma P0_mul (a b) {n} (h : a + b < n) (t) : P0 a t * P0 b t = ∑ l ∈ range n, linr a b l * P0 l t := by
  induction a using Nat.strong_induction_on generalizing b with | _ a ih
  --> ih : ∀ m < a, ∀ (b : ℕ), m + b < n → P0 m t * P0 b t = ∑ l ∈ range n, linr m b l * P0 l t
  conv_rhs => enter [2, l]; rw [linr]
  --> ⊢ P0 a t * P0 b t = ∑ l ∈ range n, (if a = 0 then if l = b then 1 else 0 else ((2 * ↑a - 1) * ((↑b + 1) * linr (a - 1) (b + 1) l + ↑b * linr (a - 1) (b - 1) l) / (2 * ↑b + 1) - (↑a - 1) * linr (a - 2) b l) / ↑a) * P0 l t
  obtain _ | a := a
  --> ih : ∀ m < 0, ∀ (b : ℕ), m + b < n → P0 m t * P0 b t = ∑ l ∈ range n, linr m b l * P0 l t
  --> h : 0 + b < n
  --> ⊢ P0 0 t * P0 b t = ∑ l ∈ range n, (if 0 = 0 then if l = b then 1 else 0 else ((2 * ↑0 - 1) * ((↑b + 1) * linr (0 - 1) (b + 1) l + ↑b * linr (0 - 1) (b - 1) l) / (2 * ↑b + 1) - (↑0 - 1) * linr (0 - 2) b l) / ↑0) * P0 l t
  · simp [show b < n by omega]
  --> ih : ∀ m < a + 1, ∀ (b : ℕ), m + b < n → P0 m t * P0 b t = ∑ l ∈ range n, linr m b l * P0 l t
  --> h : a + 1 + b < n
  --> ⊢ P0 (a + 1) t * P0 b t = ∑ l ∈ range n, (if a + 1 = 0 then if l = b then 1 else 0 else ((2 * ↑(a + 1) - 1) * ((↑b + 1) * linr (a + 1 - 1) (b + 1) l + ↑b * linr (a + 1 - 1) (b - 1) l) / (2 * ↑b + 1) - (↑(a + 1) - 1) * linr (a + 1 - 2) b l) / ↑(a + 1)) * P0 l t
  have e := leg_rec a t; have k := leg_rec b t
  --> e : (↑a + 1) * P0 (a + 1) t = (2 * ↑a + 1) * t * P0 a t - ↑a * P0 (a - 1) t
  --> k : (↑b + 1) * P0 (b + 1) t = (2 * ↑b + 1) * t * P0 b t - ↑b * P0 (b - 1) t
  simp only [Nat.succ_ne_zero, if_false, Nat.add_sub_cancel, show a + 1 - 2 = a - 1 by omega]
  --> ⊢ P0 (a + 1) t * P0 b t = ∑ x ∈ range n, ((2 * ↑(a + 1) - 1) * ((↑b + 1) * linr a (b + 1) x + ↑b * linr a (b - 1) x) / (2 * ↑b + 1) - (↑(a + 1) - 1) * linr (a - 1) b x) / ↑(a + 1) * P0 x t
  trans ((2 * a + 1) * ((b + 1) * (P0 a t * P0 (b + 1) t) + b * (P0 a t * P0 (b - 1) t)) / (2 * b + 1) - a * (P0 (a - 1) t * P0 b t)) / (a + 1)
  --> ⊢ P0 (a + 1) t * P0 b t = ((2 * ↑a + 1) * ((↑b + 1) * (P0 a t * P0 (b + 1) t) + ↑b * (P0 a t * P0 (b - 1) t)) / (2 * ↑b + 1) - ↑a * (P0 (a - 1) t * P0 b t)) / (↑a + 1)
  · field_simp; /-> ⊢ P0 (a + 1) t * P0 b t * (2 * ↑b + 1) * (↑a + 1) = (2 * ↑a + 1) * P0 a t * ((↑b + 1) * P0 (b + 1) t + ↑b * P0 (b - 1) t) - P0 b t * ↑a * (2 * ↑b + 1) * P0 (a - 1) t -/ linear_combination (2 * b + 1) * P0 b t * e - (2 * a + 1) * P0 a t * k
  --> ⊢ ((2 * ↑a + 1) * ((↑b + 1) * (P0 a t * P0 (b + 1) t) + ↑b * (P0 a t * P0 (b - 1) t)) / (2 * ↑b + 1) - ↑a * (P0 (a - 1) t * P0 b t)) / (↑a + 1) = …
  rw [ih a (by omega) _ (by omega), ih a (by omega) _ (by omega), ih (a - 1) (by omega) _ (by omega)]
  --> ⊢ ((2 * ↑a + 1) * ((↑b + 1) * ∑ l ∈ range n, linr a (b + 1) l * P0 l t + ↑b * ∑ l ∈ range n, linr a (b - 1) l * P0 l t) / (2 * ↑b + 1) - ↑a * ∑ l ∈ range n, linr (a - 1) b l * P0 l t) / (↑a + 1) = …
  simp only [mul_sum, ← sum_add_distrib, sum_div, ← sum_sub_distrib]
  --> ⊢ ∑ i ∈ range n, ((2 * ↑a + 1) * ((↑b + 1) * (linr a (b + 1) i * P0 i t) + ↑b * (linr a (b - 1) i * P0 i t)) / (2 * ↑b + 1) - ↑a * (linr (a - 1) b i * P0 i t)) / (↑a + 1) = …
  exact sum_congr rfl fun l _ => by push_cast; /-> l : ℕ;  x✝ : l ∈ range n  ⊢ ((2 * ↑a + 1) * ((↑b + 1) * (linr a (b + 1) l * P0 l t) + ↑b * (linr a (b - 1) l * P0 l t)) / (2 * ↑b + 1) - ↑a * (linr (a - 1) b l * P0 l t)) / (↑a + 1) = ((2 * (↑a + 1) - 1) * ((↑b + 1) * linr a (b + 1) l + ↑b * linr a (b - 1) l) / (2 * ↑b + 1) - (↑a + 1 - 1) * linr (a - 1) b l) / (↑a + 1) * P0 l t -/ ring
end Sphere

/-! ## Piecewise linear functions of the radius -/

section Grid
def li (a b t : ℝ) : ℝ := a + (b - a) * t
lemma li_le {a b c d t : ℝ} (h : a ≤ c) (k : b ≤ d) (ht : 0 ≤ t ∧ t ≤ 1) : li a b t ≤ li c d t := by unfold li; /-> ⊢ a + (b - a) * t ≤ c + (d - c) * t -/ nlinarith [ht.1, ht.2]
@[simp] lemma li_same (a t) : li a a t = a := by simp [li]
lemma li_ub {a b c t : ℝ} (h : a ≤ c) (k : b ≤ c) (ht : 0 ≤ t ∧ t ≤ 1) : li a b t ≤ c := by simpa using li_le h k ht
lemma li_lb {a b c t : ℝ} (h : c ≤ a) (k : c ≤ b) (ht : 0 ≤ t ∧ t ≤ 1) : c ≤ li a b t := by simpa using li_le h k ht
lemma li_abs (a b) {t : ℝ} (ht : 0 ≤ t ∧ t ≤ 1) : |li a b t| ≤ li |a| |b| t :=
  abs_le'.2 ⟨li_le (le_abs_self _) (le_abs_self _) ht, (li_le (neg_le_abs a) (neg_le_abs b) ht).trans' (by unfold li; /-> ⊢ -(a + (b - a) * t) ≤ -a + (-b - -a) * t -/ linarith)⟩
lemma li_max (a b) {t : ℝ} (ht : 0 ≤ t ∧ t ≤ 1) : |li a b t| ≤ max |a| |b| := (li_abs a b ht).trans (li_ub (le_max_left _ _) (le_max_right _ _) ht)
lemma li_mul (a b c d) {t : ℝ} (ht : 0 ≤ t ∧ t ≤ 1) : |li a b t * li c d t - li (a * c) (b * d) t| ≤ |(b - a) * (d - c)| / 4 := by
  rw [show li a b t * li c d t - li (a * c) (b * d) t = (b - a) * (d - c) * (t * (t - 1)) by unfold li; ring, abs_mul, div_eq_mul_inv]
  --> ⊢ |(b - a) * (d - c)| * |t * (t - 1)| ≤ |(b - a) * (d - c)| * 4⁻¹
  gcongr; rw [abs_le]; /-> ⊢ -4⁻¹ ≤ t * (t - 1) ∧ t * (t - 1) ≤ 4⁻¹ -/ constructor <;> nlinarith [ht.1, ht.2, sq_nonneg (2 * t - 1)]
lemma li_convex {f : ℝ → ℝ} {s} (h : ConvexOn ℝ s f) {a b t : ℝ} (ha : a ∈ s) (hb : b ∈ s) (ht : 0 ≤ t ∧ t ≤ 1) : f (li a b t) ≤ li (f a) (f b) t := by
  have e (a b) : li a b t = (1 - t) • a + t • b := by simp [li]; /-> ⊢ a + (b - a) * t = (1 - t) * a + t * b -/ ring
  rw [e, e]; /-> ⊢ f ((1 - t) • a + t • b) ≤ (1 - t) • f a + t • f b -/ exact h.2 ha hb (by linarith) ht.1 (by ring)
lemma li_inv (k : ℕ) {a b t : ℝ} (ha : 0 < a) (hb : 0 < b) (ht : 0 ≤ t ∧ t ≤ 1) : 1 / li a b t ^ k ≤ li (1 / a ^ k) (1 / b ^ k) t := by
  simpa using li_convex (convexOn_zpow (-k)) ha hb ht
lemma li_sq (a b) {t : ℝ} (ht : 0 ≤ t ∧ t ≤ 1) : li a b t ^ 2 ≤ li (a ^ 2) (b ^ 2) t := li_convex even_two.convexOn_pow trivial trivial ht
lemma li_sum {ι : Type} (s : Finset ι) (a b : ι → ℝ) (t) : li (∑ i ∈ s, a i) (∑ i ∈ s, b i) t = ∑ i ∈ s, li (a i) (b i) t := by
  simp only [li, sum_add_distrib, ← sum_mul, sum_sub_distrib]
lemma li_add (a b c d t) : li (a + c) (b + d) t = li a b t + li c d t := by unfold li; /-> ⊢ a + c + (b + d - (a + c)) * t = a + (b - a) * t + (c + (d - c) * t) -/ ring
lemma li_sub (a b c d t) : li (a - c) (b - d) t = li a b t - li c d t := by unfold li; /-> ⊢ a - c + (b - d - (a - c)) * t = a + (b - a) * t - (c + (d - c) * t) -/ ring
lemma li_cmul (a b c t) : li (c * a) (c * b) t = c * li a b t := by unfold li; /-> ⊢ c * a + (c * b - c * a) * t = c * (a + (b - a) * t) -/ ring
lemma li_mulc (a b c t) : li (a * c) (b * c) t = li a b t * c := by unfold li; /-> ⊢ a * c + (b * c - a * c) * t = (a + (b - a) * t) * c -/ ring

variable (g : ℕ) {r : ℝ} {j : ℕ}
lemma hh_pos (j) : 0 < hh g j := Real.exp_pos _
lemma rr_succ (j) : rr g (j + 1) = rr g j + hh g j := sum_range_succ _ _
@[simp] lemma rr_zero : rr g 0 = 0 := rfl
lemma rr_mono : StrictMono (rr g) := strictMono_nat_of_lt_succ fun j => by linarith [rr_succ g j, hh_pos g j]
lemma rr_le {i} (h : i ≤ j) : rr g i ≤ rr g j := (rr_mono g).monotone h
lemma rr_nonneg (j) : 0 ≤ rr g j := rr_le g (Nat.zero_le j)
lemma rr_pos (h : 0 < j) : 0 < rr g j := rr_mono g h
/-- The cell that contains `r`, and the position in it. -/
def ci (r : ℝ) : ℕ := Nat.findGreatest (fun j => rr g j ≤ r) (nn g - 1)
def cl (j : ℕ) (r : ℝ) : ℝ := max 0 (min 1 ((r - rr g j) / hh g j))
def ta (r : ℝ) : ℝ := cl g (ci g r) r
def dg (A : ℕ → ℕ → ℝ) (r : ℝ) : ℝ := li (A (ci g r) 0) (A (ci g r) 1) (ta g r)
def pl (a : ℕ → ℝ) (r : ℝ) : ℝ := li (a (ci g r)) (a (ci g r + 1)) (ta g r)
lemma ta01 (r) : 0 ≤ ta g r ∧ ta g r ≤ 1 := by simp [ta, cl]
lemma ci_le (h : 0 ≤ r) : rr g (ci g r) ≤ r := Nat.findGreatest_spec (P := fun j => rr g j ≤ r) (Nat.zero_le _) h
lemma le_ci (hj : j < nn g) (h : rr g j ≤ r) : j ≤ ci g r := Nat.le_findGreatest (by omega) h
lemma ci_below (h : r < rr g j) (hj : 0 < j) : ci g r < j := by
  by_contra! k
  --> k : j ≤ ci g r  ⊢ False
  have : rr g (ci g r) ≤ r := Nat.findGreatest_of_ne_zero (P := fun j => rr g j ≤ r) rfl (hj.trans_le k).ne'
  linarith [rr_le g k]
lemma cl_zero (h : r ≤ rr g j) : cl g j r = 0 := max_eq_left (min_le_of_right_le (div_nonpos_of_nonpos_of_nonneg (by linarith) (hh_pos g j).le))
lemma cl_one (h : rr g (j + 1) ≤ r) : cl g j r = 1 := by
  rw [cl, min_eq_left ((one_le_div (hh_pos g j)).2 (by linarith [rr_succ g j]))]; /-> ⊢ max 0 1 = 1 -/ simp
lemma cl_mid (h : rr g j ≤ r) (k : r ≤ rr g (j + 1)) : cl g j r = (r - rr g j) / hh g j := by
  rw [cl, min_eq_right ((div_le_one (hh_pos g j)).2 (by linarith [rr_succ g j])), max_eq_right (div_nonneg (by linarith) (hh_pos g j).le)]
lemma cell (hj : j < nn g) (h : rr g j ≤ r) (k : r < rr g (j + 1)) : ci g r = j ∧ ta g r = (r - rr g j) / hh g j := by
  have : ci g r = j := by have := le_ci g hj h; have := ci_below g k (by omega); /-> this✝ : j ≤ ci g r;  this : ci g r < j + 1 -/ omega
  exact ⟨this, by rw [ta, this, cl_mid g h k.le]⟩
lemma lbCi (a : ℕ → ℝ) : LB fun r => a (ci g r) :=
  ⟨measurable_from_nat.comp (measurable_findGreatest fun _ _ => measurableSet_Ici), fun _ => ⟨∑ j ∈ range (nn g - 1 + 1), ‖a j‖, fun _ _ =>
    single_le_sum (fun j _ => norm_nonneg (a j)) (mem_range_succ_iff.2 (Nat.findGreatest_le _))⟩⟩
lemma lbTa : LB (ta g) := ⟨measurable_const.max (measurable_const.min ((measurable_id.sub (lbCi g _).1).div (lbCi g _).1)),
  fun _ => ⟨1, fun r _ => (abs_of_nonneg (ta01 g r).1).trans_le (ta01 g r).2⟩⟩
@[fun_prop] lemma lbDg (A) : LB (dg g A) := (lbCi g (A · 0)).add (((lbCi g (A · 1)).sub (lbCi g (A · 0))).mul (lbTa g))
@[fun_prop] lemma lbPl (a) : LB (pl g a) := lbDg g fun j x => a (j + x)

def rm : Measure ℝ := volume.restrict (Set.Ioc (rr g 1) (Rn g))
instance : IsFiniteMeasure (rm g) := by unfold rm; /-> ⊢ IsFiniteMeasure (volume.restrict (Set.Ioc (rr g 1) (Rn g))) -/ infer_instance
lemma ae_rm : ∀ᵐ r ∂rm g, rr g 1 < r ∧ r ≤ Rn g := ae_restrict_mem measurableSet_Ioc
lemma LB.ri {g} {f : ℝ → ℝ} (h : LB f) : Integrable f (rm g) := h.ii.1
def win (r : ℝ) : ℝ := if rr g 1 < r ∧ r ≤ Rn g then r⁻¹ else 0
lemma win_nonneg (r) : 0 ≤ win g r := by unfold win; split_ifs with h; /-> h : rr g 1 < r ∧ r ≤ Rn g  ⊢ 0 ≤ r⁻¹ -/ exacts [inv_nonneg.2 ((rr_nonneg g 1).trans h.1.le), le_rfl]
@[fun_prop] lemma lbWin : LB (win g) := ⟨.ite measurableSet_Ioc (by fun_prop) (by fun_prop), fun _ => ⟨(rr g 1)⁻¹, fun r _ => by
  --> ⊢ ‖win g r‖ ≤ (rr g 1)⁻¹
  have := rr_pos g one_pos
  --> this : 0 < rr g 1
  rw [Real.norm_of_nonneg (win_nonneg g r), win]; split_ifs with h; /-> h : rr g 1 < r ∧ r ≤ Rn g  ⊢ r⁻¹ ≤ (rr g 1)⁻¹ -/ exacts [inv_anti₀ this h.1.le, by positivity]⟩⟩
/-- The orbital `R(r) Y(x / r) / r`, inside the grid. -/
def ob (R : ℝ → ℝ) (Y : Space → ℝ) (x : Space) : ℝ := win g ‖x‖ * R ‖x‖ * Y (dir x)
lemma ob_supp {R Y x} (h : ob g R Y x ≠ 0) : rr g 1 < ‖x‖ ∧ ‖x‖ ≤ Rn g := by by_contra k; /-> k : ¬(rr g 1 < ‖x‖ ∧ ‖x‖ ≤ Rn g)  ⊢ False -/ exact h (by rw [ob, win, if_neg k]; /-> ⊢ 0 * R ‖x‖ * Y (dir x) = 0 -/ ring)
lemma bmOb {R Y} (hR : LB R) (hY : LB Y) : BM (ob g R Y) := ⟨by unfold ob; fun_prop, Rn g, fun _ h => (ob_supp g h).2⟩
def dl (j x : ℕ) : ℕ → ℕ → ℝ := fun i y => if y = x then if i = j then 1 else 0 else 0
/-- The moments of a one-electron density matrix, and their pairing with a kernel. -/
def Gam (f : Space → ℝ) (l i x j y : ℕ) : ℝ := ∑ m ∈ ms l, (∫ z, ob g (dg g (dl i x)) (YY l m) z * f z) * ∫ z, ob g (dg g (dl j y)) (YY l m) z * f z
def ctr (G : ℕ → ℕ → ℕ → ℕ → ℝ) : (ℕ → ℕ → ℕ → ℕ → ℝ) →ₗ[ℝ] ℝ where
  toFun X := ∑ i ∈ range (nn g), ∑ x ∈ range 2, ∑ j ∈ range (nn g), ∑ y ∈ range 2, X i x j y * G i x j y
  map_add' X Y := by simp only [Pi.add_apply, add_mul, sum_add_distrib]
  map_smul' c X := by simp [mul_sum, mul_assoc]
lemma ctr_apply (G X) : ctr g G X = ∑ i ∈ range (nn g), ∑ x ∈ range 2, ∑ j ∈ range (nn g), ∑ y ∈ range 2, X i x j y * G i x j y := rfl
lemma ctr_sum {ι : Type} (s : Finset ι) (G : ι → ℕ → ℕ → ℕ → ℕ → ℝ) (X) : ctr g (fun i x j y => ∑ m ∈ s, G m i x j y) X = ∑ m ∈ s, ctr g (G m) X := by
  have e (G) : ctr g G X = ctr g X G := by simp only [ctr_apply, mul_comm]
  simp only [e]; rw [← map_sum]; congr 1; ext; /-> ⊢ ∑ m ∈ s, G m x✝³ x✝² x✝¹ x✝ = (∑ x ∈ s, G x) x✝³ x✝² x✝¹ x✝ -/ simp
lemma HI.ctr {α : Type} [MeasurableSpace α] {μ : Measure α} {F : α → ℕ → ℕ → ℕ → ℕ → ℝ} {G : ℕ → ℕ → ℕ → ℕ → ℝ} (h : ∀ i x j y, HI μ (fun z => F z i x j y) (G i x j y)) (X) :
    HI μ (fun z => ctr g (F z) X) (ctr g G X) :=
  by simp only [ctr_apply]; /-> ⊢ HI μ (fun z => ∑ i ∈ range (nn g), ∑ x ∈ range 2, ∑ j ∈ range (nn g), ∑ y ∈ range 2, X i x j y * F z i x j y) (∑ i ∈ range (nn g), ∑ x ∈ range 2, ∑ j ∈ range (nn g), ∑ y ∈ range 2, X i x j y * G i x j y) -/ exact HI.sum _ fun i => HI.sum _ fun x => HI.sum _ fun j => HI.sum _ fun y => (h i x j y).mul (X i x j y)

class Big (g : ℕ) : Prop where big : 4 < nn g
variable [B : Big g]
lemma ci_lt (r) : ci g r < nn g := (Nat.findGreatest_le _).trans_lt (by have := B.1; /-> this : 4 < nn g  ⊢ nn g - 1 < nn g -/ omega)
lemma Rn_pos : 0 < Rn g := rr_pos g (by have := B.1; /-> this : 4 < nn g  ⊢ 0 < nn g -/ omega)
lemma r1_le : rr g 1 ≤ Rn g := rr_le g (by have := B.1; /-> this : 4 < nn g  ⊢ 1 ≤ nn g -/ omega)
lemma ci_ge (h : r ≤ Rn g) : r ≤ rr g (ci g r + 1) := by
  by_contra! k
  --> k : rr g (ci g r + 1) < r  ⊢ False
  have := le_ci g ((rr_mono g).lt_iff_lt.1 (k.trans_le h)) k.le; /-> this : ci g r + 1 ≤ ci g r -/ omega
lemma pl_rr (h : 0 ≤ r) (k : r ≤ Rn g) : li (rr g (ci g r)) (rr g (ci g r + 1)) (ta g r) = r := by
  have := hh_pos g (ci g r)
  --> this : 0 < hh g (ci g r)
  rw [ta, cl_mid g (ci_le g h) (ci_ge g k), rr_succ, li]; field_simp; /-> ⊢ rr g (ci g r) * hh g (ci g r) + (rr g (ci g r) + hh g (ci g r) - rr g (ci g r)) * (r - rr g (ci g r)) = hh g (ci g r) * r -/ ring
lemma ci_out (h : Rn g ≤ r) : ci g r + 1 = nn g ∧ ta g r = 1 := by
  have b := B.1
  --> b : 4 < nn g
  have : ci g r + 1 = nn g := by have := le_ci g (j := nn g - 1) (by omega) ((rr_le g (Nat.sub_le _ _)).trans h); have := ci_lt g r; /-> this✝ : nn g - 1 ≤ ci g r;  this : ci g r < nn g -/ omega
  exact ⟨this, cl_one g (this ▸ h)⟩
lemma pl_out (a) (h : Rn g ≤ r) : pl g a r = a (nn g) := by simp [pl, li, ci_out g h]
lemma pl_lip (a) : ∃ K, LipschitzWith K (pl g a) := by
  have e (r) : pl g a r = a 0 + ∑ j ∈ range (nn g), (a (j + 1) - a j) * cl g j r := by
    rw [← sum_subset (range_mono (ci_lt g r)) fun j h k => by
      --> j : ℕ;  h : j ∈ range (nn g);  k : j ∉ range (ci g r).succ  ⊢ (a (j + 1) - a j) * cl g j r = 0
      rw [cl_zero g (not_lt.1 fun e => k (mem_range_succ_iff.2 (le_ci g (mem_range.1 h) e.le))), mul_zero],
      sum_range_succ, sum_congr rfl fun j h => by
        --> j : ℕ;  h : j ∈ range (ci g r)  ⊢ (a (j + 1) - a j) * cl g j r = ?m.95 j
        rw [cl_one g (not_lt.1 fun e => by have := ci_below g e (by omega); have := mem_range.1 h; omega), mul_one], sum_range_sub, pl, li, ta]; /-> ⊢ a (ci g r) + (a (ci g r + 1) - a (ci g r)) * cl g (ci g r) r = a 0 + (a (ci g r) - a 0 + (a (ci g r + 1) - a (ci g r)) * cl g (ci g r) r) -/ ring
  refine ⟨_, .of_dist_le' (K := ∑ j ∈ range (nn g), |a (j + 1) - a j| / |hh g j|) fun r s => ?_⟩
  --> r s : ℝ  ⊢ dist (pl g a r) (pl g a s) ≤ (∑ j ∈ range (nn g), |a (j + 1) - a j| / |hh g j|) * dist r s
  rw [Real.dist_eq, e, e, add_sub_add_left_eq_sub, ← sum_sub_distrib, sum_mul]
  --> ⊢ |∑ x ∈ range (nn g), ((a (x + 1) - a x) * cl g x r - (a (x + 1) - a x) * cl g x s)| ≤ ∑ i ∈ range (nn g), |a (i + 1) - a i| / |hh g i| * dist r s
  refine (abs_sum_le_sum_abs _ _).trans (sum_le_sum fun j _ => ?_)
  --> j : ℕ;  x✝ : j ∈ range (nn g)
  --> ⊢ |(a (j + 1) - a j) * cl g j r - (a (j + 1) - a j) * cl g j s| ≤ |a (j + 1) - a j| / |hh g j| * dist r s
  rw [← mul_sub, abs_mul, div_mul_eq_mul_div, mul_div_assoc]; gcongr
  --> ⊢ |cl g j r - cl g j s| ≤ dist r s / |hh g j|
  simpa [Real.dist_eq, ← sub_div, abs_div, cl] using ((LipschitzWith.id.const_min 1).const_max 0).dist_le_mul ((r - rr g j) / hh g j) ((s - rr g j) / hh g j)
lemma dg_dl (A r) : dg g A r = ∑ j ∈ range (nn g), ∑ x ∈ range 2, A j x * dg g (dl j x) r := by
  simp only [dg, ← li_cmul, ← li_sum]; /-> ⊢ li (A (ci g r) 0) (A (ci g r) 1) (ta g r) = li (∑ i ∈ range (nn g), ∑ i_1 ∈ range 2, A i i_1 * dl i i_1 (ci g r) 0) (∑ i ∈ range (nn g), ∑ i_1 ∈ range 2, A i i_1 * dl i i_1 (ci g r) 1) (ta g r) -/ simp [dl, ci_lt]

lemma int_cells {F : ℝ → ℝ} (h : LB F) : ∫ r, F r ∂rm g = ∑ j ∈ range (nn g), if j = 0 then 0 else ∫ r in rr g j..rr g (j + 1), F r := by
  obtain ⟨n, hn⟩ := Nat.exists_eq_succ_of_ne_zero (n := nn g) (by have := B.1; /-> this : 4 < nn g  ⊢ nn g ≠ 0 -/ omega)
  --> n : ℕ;  hn : nn g = n.succ
  rw [rm, ← intervalIntegral.integral_of_le (r1_le g), Rn, hn, sum_range_succ']
  --> ⊢ ∫ (x : ℝ) in rr g 1..rr g n.succ, F x = (∑ k ∈ range n, if k + 1 = 0 then 0 else ∫ (r : ℝ) in rr g (k + 1)..rr g (k + 1 + 1), F r) + if 0 = 0 then 0 else ∫ (r : ℝ) in rr g 0..rr g (0 + 1), F r
  simpa using (intervalIntegral.sum_integral_adjacent_intervals (a := fun j => rr g (j + 1)) (n := n) fun _ _ => h.ii).symm
omit B in
lemma int_cell {F G : ℝ → ℝ} (hj : j < nn g) (h : ∀ r, ci g r = j → ta g r = (r - rr g j) / hh g j → F r = G r) :
    ∫ r in rr g j..rr g (j + 1), F r = ∫ r in rr g j..rr g (j + 1), G r := by
  simp only [intervalIntegral.integral_of_le (rr_le g j.le_succ), integral_Ioc_eq_integral_Ioo]
  --> ⊢ ∫ (r : ℝ) in Set.Ioo (rr g j) (rr g j.succ), F r ∂volume = ∫ (r : ℝ) in Set.Ioo (rr g j) (rr g j.succ), G r ∂volume
  exact setIntegral_congr_fun measurableSet_Ioo fun r k => h r (cell g hj k.1.le k.2).1 (cell g hj k.1.le k.2).2
lemma int_tri (A B C) : HI (rm g) (fun r => dg g A r * dg g B r * dg g C r) (∑ j ∈ range (nn g), wd g j * tri (A j 0) (A j 1) (B j 0) (B j 1) (C j 0) (C j 1)) := by
  refine ⟨LB.ri (by fun_prop), (int_cells g (by fun_prop)).trans (sum_congr rfl fun j hj => ?_)⟩
  --> j : ℕ;  hj : j ∈ range (nn g)
  --> ⊢ (if j = 0 then 0 else ∫ (r : ℝ) in rr g j..rr g (j + 1), dg g A r * dg g B r * dg g C r) = …
  unfold wd; split_ifs; /-> h✝ : j = 0  ⊢ 0 = 0 * tri (A j 0) (A j 1) (B j 0) (B j 1) (C j 0) (C j 1) -/ ring
  --> h✝ : ¬j = 0  ⊢ … = hh g j * …
  have p (a b c d e f : ℝ) : ∫ t in (0 : ℝ)..1, li a b t * li c d t * li e f t = tri a b c d e f := by
    rw [intervalIntegral.integral_congr (g := fun t => ∑ k : Fin 4, ![a * c * e, (b - a) * c * e + a * (d - c) * e + a * c * (f - e),
      (b - a) * (d - c) * e + a * (d - c) * (f - e) + (b - a) * c * (f - e), (b - a) * (d - c) * (f - e)] k * t ^ k.1) fun t _ => by simp [li, Fin.sum_univ_four]; /-> t : ℝ;  x✝ : t ∈ Set.uIcc 0 1  ⊢ (a + (b - a) * t) * (c + (d - c) * t) * (e + (f - e) * t) = a * c * e + ((b - a) * c * e + a * (d - c) * e + a * c * (f - e)) * t + ((b - a) * (d - c) * e + a * (d - c) * (f - e) + (b - a) * c * (f - e)) * t ^ 2 + (b - a) * (d - c) * (f - e) * t ^ 3 -/ ring,
      intervalIntegral.integral_finset_sum fun _ _ => LB.ii (by fun_prop)]
    --> ⊢ ∑ i, ∫ (x : ℝ) in 0..1, ![a * c * e, (b - a) * c * e + a * (d - c) * e + a * c * (f - e), (b - a) * (d - c) * e + a * (d - c) * (f - e) + (b - a) * c * (f - e), (b - a) * (d - c) * (f - e)] i * x ^ ↑i = tri a b c d e f
    simp only [intervalIntegral.integral_const_mul, integral_pow]; simp [tri, Fin.sum_univ_four]; /-> ⊢ a * c * e + ((b - a) * c * e + a * (d - c) * e + a * c * (f - e)) * (1 + 1)⁻¹ + (… + (b - a) * c * (f - e)) * (2 + 1)⁻¹ + (b - a) * (d - c) * (f - e) * (3 + 1)⁻¹ = ((a + b) * (c + d) * (e + f) + 2 * (a * c * e + b * d * f)) / 12 -/ ring
  let P (t) := li (A j 0) (A j 1) t * li (B j 0) (B j 1) t * li (C j 0) (C j 1) t
  rw [int_cell g (mem_range.1 hj) (G := fun r => P ((r - rr g j) / hh g j)) fun r a b => by simp only [dg, a, b, P],
    intervalIntegral.integral_comp_sub_right fun r => P (r / hh g j), intervalIntegral.integral_comp_div _ (hh_pos g j).ne']
  --> ⊢ hh g j • ∫ (x : ℝ) in (rr g j - rr g j) / hh g j..(rr g (j + 1) - rr g j) / hh g j, P x = …
  simp [rr_succ, (hh_pos g j).ne', P, p]
lemma int_flat (a b : ℕ → ℝ) : ∫ r, dg g (fun j _ => a j) r * dg g (fun j _ => b j) r ∂rm g = ∑ j ∈ range (nn g), wd g j * (a j * b j) := by
  have := (int_tri g (fun j _ => a j) (fun j _ => b j) fun _ _ => 1).2
  --> this : ∫ (x : ℝ), dg g (fun j x => a j) x * dg g (fun j x => b j) x * dg g (fun x x_1 => 1) x ∂rm g = ∑ j ∈ range (nn g), wd g j * tri (a j) (a j) (b j) (b j) 1 1
  simp only [dg, li_same, mul_one] at this ⊢
  --> this : ∫ (x : ℝ), a (ci g x) * b (ci g x) ∂rm g = ∑ j ∈ range (nn g), wd g j * tri (a j) (a j) (b j) (b j) 1 1
  --> ⊢ ∫ (r : ℝ), a (ci g r) * b (ci g r) ∂rm g = ∑ j ∈ range (nn g), wd g j * (a j * b j)
  exact this.trans (sum_congr rfl fun j _ => by unfold tri; /-> j : ℕ;  x✝ : j ∈ range (nn g)  ⊢ wd g j * (((a j + a j) * (b j + b j) * (1 + 1) + 2 * (a j * b j * 1 + a j * b j * 1)) / 12) = wd g j * (a j * b j) -/ ring)

lemma ob_int {R Y f} (hR : LB R) (hY : LB Y) (hf : LB f) : ∫ x, ob g R Y x * f x = ∫ r, R r * (r * ∫ w, Y w * f (r • w) ∂sph) ∂rm g := by
  rw [polarB ((bmOb g hR hY).mul hf).int (rr_nonneg g 1) (r1_le g) (fun x h => (ob_supp g (left_ne_zero_of_mul h)).imp le_of_lt id)
    (G := fun r w => r ^ 2 * win g r * R r * (Y w * f (r • w))) fun r w hr hw => by rw [ob, norm_ray hr hw, dir_ray hr hw]; /-> r : ℝ;  w : Space;  hr : 0 < r;  hw : ‖w‖ = 1  ⊢ r ^ 2 * (win g r * R r * Y w * f (r • w)) = r ^ 2 * win g r * R r * (Y w * f (r • w)) -/ ring,
    intervalIntegral.integral_of_le (r1_le g)]
  --> ⊢ ∫ (x : ℝ) in Set.Ioc (rr g 1) (Rn g), ∫ (w : Space), x ^ 2 * win g x * R x * (Y w * f (x • w)) ∂sph ∂volume = …
  refine setIntegral_congr_fun measurableSet_Ioc fun r h => ?_
  --> r : ℝ;  h : r ∈ Set.Ioc (rr g 1) (Rn g)
  --> ⊢ ∫ (w : Space), r ^ 2 * win g r * R r * (Y w * f (r • w)) ∂sph = …
  have := (rr_nonneg g 1).trans_lt h.1
  --> this : 0 < r
  simp only [integral_const_mul]; rw [win, if_pos (by exact h)]; /-> ⊢ r ^ 2 * r⁻¹ * R r * ∫ (a : Space), Y a * f (r • a) ∂sph = R r * (r * ∫ (a : Space), Y a * f (r • a) ∂sph) -/ field_simp
lemma ob_ob {R Y S W} (hR : LB R) (hY : LB Y) (hS : LB S) (hW : LB W) :
    ∫ x, ob g R Y x * ob g S W x = (∫ r, R r * S r ∂rm g) * ∫ w, Y w * W w ∂sph := by
  rw [ob_int g hR hY (bmOb g hS hW).1, ← integral_mul_const]
  --> ⊢ ∫ (r : ℝ), R r * (r * ∫ (w : Space), Y w * ob g S W (r • w) ∂sph) ∂rm g = ∫ (a : ℝ), R a * S a * ∫ (w : Space), Y w * W w ∂sph ∂rm g
  refine integral_congr_ae ((ae_rm g).mono fun r h => ?_)
  --> r : ℝ;  h : rr g 1 < r ∧ r ≤ Rn g  ⊢ (fun r => …) r = (fun a => …) r
  have hr := (rr_nonneg g 1).trans_lt h.1
  --> hr : 0 < r
  simp only [← integral_const_mul]
  --> ⊢ ∫ (a : Space), R r * (r * (Y a * ob g S W (r • a))) ∂sph = ∫ (a : Space), R r * S r * (Y a * W a) ∂sph
  exact sph_congr fun w hw => by rw [ob, norm_ray hr hw, dir_ray hr hw, win, if_pos h]; /-> w : Space;  hw : ‖w‖ = 1  ⊢ R r * (r * (Y w * (r⁻¹ * S r * W w))) = R r * S r * (Y w * W w) -/ field_simp
end Grid

/-! ## The Pauli principle, and lower bounds on density fluctuations -/

section Fluct
variable {n : ℕ}
abbrev W1 := BMs Space
abbrev WN (n : ℕ) := BMs (Cfg (n + 1))
lemma bm1 (f : W1) : BM f.1 := f.2
lemma bmN (f : WN n) : BM f.1 := f.2
def i1 : W1 →ₗ[ℝ] W1 →ₗ[ℝ] ℝ := mkSym (fun f g => ∫ x, f.1 x * g.1 x) (by simp [mul_comm])
  (fun f g h => by rw [← integral_add ((bm1 f).mul h.2.1).int ((bm1 g).mul h.2.1).int]; simp [add_mul]) (fun c f g => by simp [mul_assoc, integral_const_mul])
def iN : WN n →ₗ[ℝ] WN n →ₗ[ℝ] ℝ := mkSym (fun f g => ∫ x, f.1 x * g.1 x) (by simp [mul_comm])
  (fun f g h => by rw [← integral_add ((bmN f).mul h.2.1).int ((bmN g).mul h.2.1).int]; simp [add_mul]) (fun c f g => by simp [mul_assoc, integral_const_mul])
lemma i1_apply (f g : W1) : i1 f g = ∫ x, f.1 x * g.1 x := rfl
lemma hiN (f g : WN n) : HI volume (fun x => f.1 x * g.1 x) (iN f g) := hi ((bmN f).mul g.2.1).int
lemma i1_symm (f g : W1) : i1 f g = i1 g f := by simp only [i1_apply, mul_comm]
lemma iN_symm (f g : WN n) : iN f g = iN g f := (hiN f g).same (hiN g f) fun _ => mul_comm _ _
lemma iN_pos (f : WN n) : 0 ≤ iN f f := (hiN f f).pos fun _ => mul_self_nonneg _
lemma iN_card {ι : Type} (s : Finset ι) (f : ι → WN n) : iN (∑ i ∈ s, f i) (∑ i ∈ s, f i) ≤ #s * ∑ i ∈ s, iN (f i) (f i) :=
  (hiN _ _).le ((HI.sum s fun i => hiN _ _).mul _) fun x => by simpa [sq] using sq_sum_le_card_mul_sum_sq (s := s) (f := fun i => (f i).1 x)
lemma intUpd (h : W1) (f : WN n) (x i) : Integrable fun y => h.1 y * f.1 (update x i y) :=
  ((bm1 h).mul (f.2.1.comp (.cont (by fun_prop)))).int
def TL (i : Fin (n + 1)) : W1 →ₗ[ℝ] W1 →ₗ[ℝ] WN n →ₗ[ℝ] WN n := LinearMap.mk₂ ℝ
  (fun p h => {
    toFun f := ⟨TT i p.1 h.1 f.1, bmTT p.2 h.2 f.2 i⟩
    map_add' f g := by ext x; /-> x : Cfg (n + 1)  ⊢ ↑⟨TT i ↑p ↑h ↑(f + g), ⋯⟩ x = ↑(⟨TT i ↑p ↑h ↑f, ⋯⟩ + ⟨TT i ↑p ↑h ↑g, ⋯⟩) x -/ simp [TT, mul_add, integral_add (intUpd h f x i) (intUpd h g x i)]
    map_smul' c f := by ext x; simp [TT, mul_left_comm _ c, integral_const_mul] })
  (fun p q h => by ext f x; simp [TT, add_mul]) (fun c p h => by ext f x; /-> f : ↥(WN n);  x : Cfg (n + 1)  ⊢ ↑({ toFun := fun f => ⟨TT i ↑(c • p) ↑h ↑f, ⋯⟩, map_add' := ⋯, map_smul' := ⋯ } f) x = ↑((c • { toFun := fun f => ⟨TT i ↑p ↑h ↑f, ⋯⟩, map_add' := ⋯, map_smul' := ⋯ }) f) x -/ simp [TT, mul_assoc])
  (fun p h k => by ext f x; /-> f : ↥(WN n);  x : Cfg (n + 1)  ⊢ ↑({ toFun := fun f => ⟨TT i ↑p ↑(h + k) ↑f, ⋯⟩, map_add' := ⋯, map_smul' := ⋯ } f) x = ↑(({ toFun := fun f => ⟨TT i ↑p ↑h ↑f, ⋯⟩, map_add' := ⋯, map_smul' := ⋯ } + { toFun := fun f => ⟨TT i ↑p ↑k ↑f, ⋯⟩, map_add' := ⋯, map_smul' := ⋯ }) f) x -/ simp [TT, add_mul, mul_add, integral_add (intUpd h f x i) (intUpd k f x i)])
  (fun c p h => by ext f x; /-> f : ↥(WN n);  x : Cfg (n + 1)  ⊢ ↑({ toFun := fun f => ⟨TT i ↑p ↑(c • h) ↑f, ⋯⟩, map_add' := ⋯, map_smul' := ⋯ } f) x = ↑((c • { toFun := fun f => ⟨TT i ↑p ↑h ↑f, ⋯⟩, map_add' := ⋯, map_smul' := ⋯ }) f) x -/ simp [TT, mul_assoc, integral_const_mul, mul_left_comm _ c])
variable (p h q k : W1) (f u : WN n) {i j : Fin (n + 1)} {s : Fin (n + 1) → Bool}
lemma TL_apply (i) : (TL i p h f).1 = TT i p.1 h.1 f.1 := rfl
lemma TL_hi (i) : HI volume (fun X => AA i p.1 u.1 X * AA i h.1 f.1 X) (iN u (TL i p h f)) := hiTT (hiN u (TL i p h f)).1
lemma TL_adj (i) : iN (TL i p h f) u = iN f (TL i h p u) := iN_symm u _ ▸ (TL_hi p h f u i).same (TL_hi h p u f i) fun _ => mul_comm _ _
lemma TL_same (i) : TL i p h (TL i q k f) = i1 h q • TL i p k f := by
  ext x; /-> x : Cfg (n + 1)  ⊢ ↑((((TL i) p) h) ((((TL i) q) k) f)) x = ↑((i1 h) q • (((TL i) p) k) f) x -/ simp [TL_apply, TT, i1_apply, ← mul_assoc, integral_mul_const, mul_comm (p.1 (x i))]
lemma TL_two (e : i ≠ j) (x) : (TL i p h (TL j q k f)).1 x = p.1 (x i) * q.1 (x j) * ∫ y, ∫ z, h.1 y * k.1 z * f.1 (update (update x i y) j z) := by
  simp [TL_apply, TT, e.symm, mul_assoc, integral_const_mul, mul_left_comm _ (q.1 (x j))]
lemma TL_fub (x) : ∫ y, ∫ z, h.1 y * k.1 z * f.1 (update (update x i y) j z) = ∫ z, ∫ y, h.1 y * k.1 z * f.1 (update (update x i y) j z) :=
  integral_integral_swap (((bm1 h).prod (bm1 k)).mul (f.2.1.comp (.cont (by fun_prop)))).int
lemma TL_comm (e : i ≠ j) : TL i p h (TL j q k f) = TL j q k (TL i p h f) := by
  ext x; rw [TL_two _ _ _ _ _ e, TL_two _ _ _ _ _ e.symm, TL_fub]; /-> x : Cfg (n + 1)  ⊢ ↑p (x i) * ↑q (x j) * ∫ (z : Space) (y : Space), ↑h y * ↑k z * ↑f (update (update x i y) j z) = ↑q (x j) * ↑p (x i) * ∫ (y : Space) (z : Space), ↑k y * ↑h z * ↑f (update (update x j y) i z) -/ simp only [update_comm e, mul_comm]
lemma TL_swap (e : i ≠ j) (a : Anti s f.1) (b : s i = s j) : TL i p h (TL j q k f) = -TL i p k (TL j q h f) := by
  ext x; rw [Submodule.coe_neg, Pi.neg_apply, TL_two _ _ _ _ _ e, TL_two _ _ _ _ _ e, TL_fub, ← mul_neg]
  --> x : Cfg (n + 1)
  --> ⊢ ↑p (x i) * ↑q (x j) * ∫ (z : Space) (y : Space), ↑h y * ↑k z * ↑f (update (update x i y) j z) = ↑p (x i) * ↑q (x j) * -∫ (y : Space) (z : Space), ↑k y * ↑h z * ↑f (update (update x i y) j z)
  simp only [← integral_neg]; congr 2; ext z; congr 1; ext y
  --> z y : Space
  --> ⊢ ↑h y * ↑k z * ↑f (update (update x i y) j z) = -(↑k z * ↑h y * ↑f (update (update x i z) j y))
  rw [← mul_neg, ← a i j e b, mul_comm (h.1 y)]; refine congrArg (_ * f.1 ·) (funext fun m => ?_)
  --> m : Fin (n + 1)  ⊢ update (update x i y) j z m = (update (update x i z) j y ∘ ⇑(Equiv.swap i j)) m
  simp only [comp, update_apply]; /-> ⊢ (if m = j then z else if m = i then y else x m) = if (Equiv.swap i j) m = j then y else if (Equiv.swap i j) m = i then z else x ((Equiv.swap i j) m) -/ grind

def EC (C : Finset (Fin (n + 1))) : W1 →ₗ[ℝ] W1 →ₗ[ℝ] WN n →ₗ[ℝ] WN n := ∑ i ∈ C, TL i
lemma EC_apply (C) : EC C p h f = ∑ i ∈ C, TL i p h f := by simp [EC]
lemma EC_adj (C) : iN (EC C p h f) u = iN f (EC C h p u) := by simp [EC_apply, TL_adj]
lemma EC_two (C) : EC C p h (EC C q k f) = i1 h q • EC C p k f + ∑ i ∈ C, ∑ j ∈ C.erase i, TL i p h (TL j q k f) := by
  rw [EC_apply, EC_apply p k, smul_sum, ← sum_add_distrib]
  --> ⊢ ∑ i ∈ C, (((TL i) p) h) ((((EC C) q) k) f) = ∑ x ∈ C, ((i1 h) q • (((TL x) p) k) f + ∑ j ∈ C.erase x, (((TL x) p) h) ((((TL j) q) k) f))
  exact sum_congr rfl fun i hi => by rw [EC_apply, map_sum, ← add_sum_erase _ _ hi, TL_same]
lemma EC_comm (C) : EC C p h (EC C q k f) = EC C q k (EC C p h f) + i1 h q • EC C p k f - i1 k p • EC C q h f := by
  rw [EC_two, EC_two, sum_comm' (s' := fun i => C.erase i) (t' := C) (by simp; /-> ⊢ ∀ (x y : Fin (n + 1)), x ∈ C ∧ ¬y = x ∧ y ∈ C ↔ (¬x = y ∧ x ∈ C) ∧ y ∈ C -/ grind),
    sum_congr rfl fun j _ => sum_congr rfl fun i (hi : i ∈ C.erase j) => TL_comm p h q k f (ne_of_mem_erase hi)]; /-> ⊢ (i1 h) q • (((EC C) p) k) f + ∑ j ∈ C, ∑ i ∈ C.erase j, (((TL j) q) k) ((((TL i) p) h) f) = (i1 k) p • (((EC C) q) h) f + ∑ i ∈ C, ∑ j ∈ C.erase i, (((TL i) q) k) ((((TL j) p) h) f) + (i1 h) q • (((EC C) p) k) f - (i1 k) p • (((EC C) q) h) f -/ abel
lemma EC_nil (a : Anti s f.1) (b) : EC (cls s b) p h (EC (cls s b) q k f) + EC (cls s b) p k (EC (cls s b) q h f) =
    i1 h q • EC (cls s b) p k f + i1 k q • EC (cls s b) p h f := by
  rw [EC_two, EC_two, sum_congr rfl fun i hi => sum_congr rfl fun j hj => TL_swap p h q k f (ne_of_mem_erase hj).symm a (by simp_all)]
  --> ⊢ (i1 h) q • (((EC (cls s b)) p) k) f + ∑ i ∈ cls s b, ∑ j ∈ (cls s b).erase i, -(((TL i) p) k) ((((TL j) q) h) f) + ((i1 k) q • (((EC (cls s b)) p) h) f + ∑ i ∈ cls s b, ∑ j ∈ (cls s b).erase i, (((TL i) p) k) ((((TL j) q) h) f)) = …
  simp only [sum_neg_distrib]; /-> ⊢ (i1 h) q • (((EC (cls s b)) p) k) f + -∑ x ∈ cls s b, ∑ x_1 ∈ (cls s b).erase x, (((TL x) p) k) ((((TL x_1) q) h) f) + … = … -/ abel
lemma EC_idem (a : Anti s f.1) (b) : EC (cls s b) p h (EC (cls s b) q h f) = i1 h q • EC (cls s b) p h f := by
  linear_combination (norm := module) (1 / 2 : ℝ) • EC_nil p h q h f a b
lemma EC_pauli (a : Anti s f.1) (b) : iN f (EC (cls s b) p p f) ≤ i1 p p * iN f f := by
  have c := cauchy ((hiN f f).congr fun _ => (sq _).symm) ((hiN _ _).congr fun _ => (sq _).symm) (hiN f (EC (cls s b) p p f))
  --> c : (iN f) ((((EC (cls s b)) p) p) f) ^ 2 ≤ (iN f) f * (iN ((((EC (cls s b)) p) p) f)) ((((EC (cls s b)) p) p) f)
  rw [EC_adj, EC_idem _ _ _ _ a, map_smul, smul_eq_mul] at c
  --> c : (iN f) ((((EC (cls s b)) p) p) f) ^ 2 ≤ (iN f) f * ((i1 p) p * (iN f) ((((EC (cls s b)) p) p) f))
  have : 0 ≤ i1 p p * iN f f := mul_nonneg (integral_nonneg fun _ => mul_self_nonneg _) (iN_pos f)
  by_contra! k; /-> k : (i1 p) p * (iN f) f < (iN f) ((((EC (cls s b)) p) p) f)  ⊢ False -/ nlinarith
lemma EC_part (a : Anti s f.1) (b) (H : 0 < i1 h h) : iN (EC (cls s b) h p f) (EC (cls s b) h p f) ≤ i1 h h * iN f (EC (cls s b) p p f) := by
  rw [EC_adj, EC_two]; simp only [map_add, map_smul, map_sum, smul_eq_mul]
  --> ⊢ … + ∑ x ∈ cls s b, ∑ x_1 ∈ (cls s b).erase x, (iN f) ((((TL x) p) h) ((((TL x_1) h) p) f)) ≤ (i1 h) h * (iN f) ((((EC (cls s b)) p) p) f)
  refine add_le_of_nonpos_right (sum_nonpos fun i hi => sum_nonpos fun j hj => ?_)
  --> i : Fin (n + 1);  hi : i ∈ cls s b;  j : Fin (n + 1);  hj : j ∈ (cls s b).erase i
  --> ⊢ (iN f) ((((TL i) p) h) ((((TL j) h) p) f)) ≤ 0
  have e := ne_of_mem_erase hj
  --> e : j ≠ i
  have := (TL_hi p p (TL j h h f) (TL j h h f) i).pos fun _ => mul_self_nonneg _
  --> this : 0 ≤ (iN ((((TL j) h) h) f)) ((((TL i) p) p) ((((TL j) h) h) f))
  rw [TL_adj, TL_comm _ _ _ _ _ e, TL_same, map_smul, map_smul] at this
  --> this : 0 ≤ (i1 h) h • (iN f) ((((TL i) p) p) ((((TL j) h) h) f))
  rw [TL_swap _ _ _ _ f e.symm a (by simp_all), map_neg, neg_nonpos]; /-> ⊢ 0 ≤ (iN f) ((((TL i) p) p) ((((TL j) h) h) f)) -/ exact nonneg_of_mul_nonneg_right this H
lemma EC_hole (a : Anti s f.1) (b) (H : 0 < i1 h h) (o : i1 p h = 0) :
    iN (EC (cls s b) h p f) (EC (cls s b) h p f) ≤ i1 p p * (i1 h h * iN f f - iN f (EC (cls s b) h h f)) := by
  let u := i1 h h • f - EC (cls s b) h h f
  have au : Anti s u.1 := fun i j c d x => by
    --> i j : Fin (n + 1);  c : i ≠ j;  d : s i = s j;  x : Fin (n + 1) → Space
    --> ⊢ ↑u (x ∘ ⇑(Equiv.swap i j)) = -↑u x
    have := anti_TT a b h.1 h.1 i j c d x; simp only at this
    --> this : ∑ i_1 ∈ cls s b, TT i_1 (↑h) (↑h) (↑f) (x ∘ ⇑(Equiv.swap i j)) = -∑ i ∈ cls s b, TT i (↑h) (↑h) (↑f) x
    simp [u, EC_apply, TL_apply, this, a i j c d x]; /-> ⊢ -((i1 h) h * ↑f x) + ∑ i ∈ cls s b, TT i (↑h) (↑h) (↑f) x = ∑ i ∈ cls s b, TT i (↑h) (↑h) (↑f) x - (i1 h) h * ↑f x -/ ring
  have e : EC (cls s b) h p u = i1 h h • EC (cls s b) h p f := by
    have e1 := EC_nil h p h h f a b; have e2 := EC_comm h p h h f (cls s b)
    --> e1 : (((EC (cls s b)) h) p) ((((EC (cls s b)) h) h) f) + (((EC (cls s b)) h) h) ((((EC (cls s b)) h) p) f) = (i1 p) h • (((EC (cls s b)) h) h) f + (i1 h) h • (((EC (cls s b)) h) p) f
    --> e2 : (((EC (cls s b)) h) p) ((((EC (cls s b)) h) h) f) = (((EC (cls s b)) h) h) ((((EC (cls s b)) h) p) f) + (i1 p) h • (((EC (cls s b)) h) h) f - (i1 h) h • (((EC (cls s b)) h) p) f
    rw [o] at e1 e2; simp only [u, map_sub, map_smul]
    --> e1 : … = 0 • (((EC (cls s b)) h) h) f + (i1 h) h • (((EC (cls s b)) h) p) f
    --> e2 : … = … + 0 • (((EC (cls s b)) h) h) f - (i1 h) h • (((EC (cls s b)) h) p) f
    --> ⊢ (i1 h) h • (((EC (cls s b)) h) p) f - (((EC (cls s b)) h) p) ((((EC (cls s b)) h) h) f) = (i1 h) h • (((EC (cls s b)) h) p) f
    linear_combination (norm := module) (-1 / 2 : ℝ) • e1 - (1 / 2 : ℝ) • e2
  have := (EC_part p h u au b H).trans (mul_le_mul_of_nonneg_left (EC_pauli p u au b) H.le)
  --> this : (iN ((((EC (cls s b)) h) p) u)) ((((EC (cls s b)) h) p) u) ≤ (i1 h) h * ((i1 p) p * (iN u) u)
  rw [e] at this
  --> this : (iN ((i1 h) h • (((EC (cls s b)) h) p) f)) ((i1 h) h • (((EC (cls s b)) h) p) f) ≤ (i1 h) h * ((i1 p) p * (iN u) u)
  simp only [u, map_sub, map_smul, LinearMap.sub_apply, LinearMap.smul_apply, smul_eq_mul, EC_adj h h, EC_idem _ _ _ _ a] at this
  --> this : (i1 h) h * ((i1 h) h * (iN ((((EC (cls s b)) h) p) f)) ((((EC (cls s b)) h) p) f)) ≤ (i1 h) h * ((i1 p) p * ((i1 h) h * ((i1 h) h * (iN f) f - (iN f) ((((EC (cls s b)) h) h) f)) - ((i1 h) h * (iN f) ((((EC (cls s b)) h) h) f) - (i1 h) h * (iN f) ((((EC (cls s b)) h) h) f))))
  exact le_of_mul_le_mul_left (by linarith) (mul_pos H H)

/-- One-body operators applied to `f`, and its density matrix. -/
def EE : W1 →ₗ[ℝ] W1 →ₗ[ℝ] WN n := (EC univ).compr₂ (LinearMap.applyₗ f)
def gam : W1 →ₗ[ℝ] W1 →ₗ[ℝ] ℝ := (EE f).compr₂ (iN f)
lemma EE_apply : EE f p h = EC univ p h f := rfl
lemma gam_apply : gam f p h = iN f (EE f p h) := rfl
lemma gam_symm : gam f p h = gam f h p := by rw [gam_apply, iN_symm]; /-> ⊢ (iN (((EE f) p) h)) f = ((gam f) h) p -/ exact EC_adj ..
lemma EE_spin (s) : EE f p h = ∑ b, EC (cls s b) p h f := by simp only [EE_apply, EC_apply]; /-> ⊢ ∑ i, (((TL i) p) h) f = ∑ x, ∑ i ∈ cls s x, (((TL i) p) h) f -/ exact (sum_fiberwise _ s _).symm
lemma EE_pauli (a : Anti s f.1) : gam f p p ≤ 2 * i1 p p * iN f f := by
  rw [gam_apply, EE_spin _ _ _ s, Fintype.sum_bool, map_add]; /-> ⊢ (iN f) ((((EC (cls s true)) p) p) f) + (iN f) ((((EC (cls s false)) p) p) f) ≤ 2 * (i1 p) p * (iN f) f -/ linarith [EC_pauli p f a true, EC_pauli p f a false]
lemma EE_bound (a : Anti s f.1) (H : 0 < i1 h h) (o : i1 p h = 0) : iN (EE f h p) (EE f h p) ≤ 2 * i1 h h * gam f p p ∧
    iN (EE f h p) (EE f h p) ≤ 2 * i1 p p * (2 * i1 h h * iN f f - gam f h h) := by
  simp only [gam_apply, EE_spin _ _ _ s]
  --> ⊢ (iN (∑ b, (((EC (cls s b)) h) p) f)) (∑ b, (((EC (cls s b)) h) p) f) ≤ 2 * (i1 h) h * (iN f) (∑ b, (((EC (cls s b)) p) p) f) ∧ (iN (∑ b, (((EC (cls s b)) h) p) f)) (∑ b, (((EC (cls s b)) h) p) f) ≤ 2 * (i1 p) p * (2 * (i1 h) h * (iN f) f - (iN f) (∑ b, (((EC (cls s b)) h) h) f))
  constructor <;> refine (iN_card _ _).trans ?_ <;> simp only [Fintype.sum_bool, map_add, card_univ, Fintype.card_bool, Nat.cast_ofNat]
  --> ⊢ 2 * ((iN ((((EC (cls s true)) h) p) f)) ((((EC (cls s true)) h) p) f) + (iN ((((EC (cls s false)) h) p) f)) ((((EC (cls s false)) h) p) f)) ≤ 2 * (i1 h) h * ((iN f) ((((EC (cls s true)) p) p) f) + (iN f) ((((EC (cls s false)) p) p) f))
  · linarith [EC_part p h f a true H, EC_part p h f a false H]
  --> ⊢ 2 * ((iN ((((EC (cls s true)) h) p) f)) ((((EC (cls s true)) h) p) f) + (iN ((((EC (cls s false)) h) p) f)) ((((EC (cls s false)) h) p) f)) ≤ 2 * (i1 p) p * (2 * (i1 h) h * (iN f) f - ((iN f) ((((EC (cls s true)) h) h) f) + (iN f) ((((EC (cls s false)) h) h) f)))
  · linarith [EC_hole p h f a true H o, EC_hole p h f a false H o]
lemma EE_comm : iN (EE f p h) (EE f q k) = iN (EE f h p) (EE f k q) + i1 p q * gam f h k - i1 h k * gam f p q := by
  rw [iN_symm (EE f h p), gam_symm p q, i1_symm h k]; simp only [gam_apply, EE_apply, EC_adj]
  --> ⊢ (iN f) ((((EC univ) h) p) ((((EC univ) q) k) f)) = (iN f) ((((EC univ) q) k) ((((EC univ) h) p) f)) + (i1 p) q * (iN f) ((((EC univ) h) k) f) - (i1 k) h * (iN f) ((((EC univ) q) p) f)
  rw [EC_comm]; /-> ⊢ (iN f) ((((EC univ) q) k) ((((EC univ) h) p) f) + (i1 p) q • (((EC univ) h) k) f - (i1 k) h • (((EC univ) q) p) f) = … -/ simp
def mul1 {F : Space → ℝ} (hF : LB F) : W1 →ₗ[ℝ] W1 where
  toFun p := ⟨fun x => F x * p.1 x, (bm1 p).lmul hF⟩
  map_add' _ _ := by ext; /-> x✝ : Space  ⊢ ↑⟨fun x => F x * ↑(x✝² + x✝¹) x, ⋯⟩ x✝ = ↑(⟨fun x => F x * ↑x✝² x, ⋯⟩ + ⟨fun x => F x * ↑x✝¹ x, ⋯⟩) x✝ -/ simp [mul_add]
  map_smul' _ _ := by ext; /-> x✝ : Space  ⊢ ↑⟨fun x => F x * ↑(x✝² • x✝¹) x, ⋯⟩ x✝ = ↑((RingHom.id ℝ) x✝² • ⟨fun x => F x * ↑x✝¹ x, ⋯⟩) x✝ -/ simp [mul_left_comm]
def mulN {F : Space → ℝ} (hF : LB F) (i : Fin (n + 1)) : WN n := ⟨fun x => F (x i) * f.1 x, (bmN f).lmul (lbAt hF i)⟩
lemma EE_mul {F} (hF : LB F) (c : ℝ) : iN (∑ i, mulN f hF i - c • f) (EE f p h - EE f h p) = gam f (mul1 hF p) h - gam f (mul1 hF h) p := by
  have k (i j) : iN (mulN f hF i) (TL j p h f - TL j h p f) = if i = j then iN f (TL j (mul1 hF p) h f) - iN f (TL j (mul1 hF h) p f) else 0 := by
    rw [map_sub]; split_ifs with e
    --> e : i = j  ⊢ (iN (mulN f hF i)) ((((TL j) p) h) f) - (iN (mulN f hF i)) ((((TL j) h) p) f) = …
    · subst e; /-> ⊢ (iN (mulN f hF i)) ((((TL i) p) h) f) - (iN (mulN f hF i)) ((((TL i) h) p) f) = (iN f) ((((TL i) ((mul1 hF) p)) h) f) - (iN f) ((((TL i) ((mul1 hF) h)) p) f) -/ congr 1 <;> exact (hiN _ _).same (hiN _ _) fun x => by simp [mulN, mul1, TL_apply, TT]; ring
    --> e : ¬i = j  ⊢ (iN (mulN f hF i)) ((((TL j) p) h) f) - (iN (mulN f hF i)) ((((TL j) h) p) f) = 0
    · rw [sub_eq_zero, ← TL_adj]
      --> ⊢ (iN ((((TL j) h) p) (mulN f hF i))) f = (iN (mulN f hF i)) ((((TL j) h) p) f)
      exact (hiN _ _).same (hiN _ _) fun x => by simp [mulN, TL_apply, TT, e, mul_left_comm _ (F (x i)), integral_const_mul]; /-> x : Cfg (n + 1)  ⊢ F (x i) * (↑h (x j) * ∫ (a : Space), ↑p a * ↑f (update x j a)) * ↑f x = F (x i) * ↑f x * (↑h (x j) * ∫ (y : Space), ↑p y * ↑f (update x j y)) -/ ring
  have z : iN f (EE f p h - EE f h p) = 0 := by rw [map_sub]; /-> ⊢ (iN f) (((EE f) p) h) - (iN f) (((EE f) h) p) = 0 -/ exact sub_eq_zero.2 (gam_symm p h f)
  rw [LinearMap.map_sub₂, LinearMap.map_smul₂, z, LinearMap.map_sum₂]
  --> ⊢ ∑ i, (iN (mulN f hF i)) (((EE f) p) h - ((EE f) h) p) - c • 0 = …
  simp only [gam_apply, EE_apply, EC_apply, ← sum_sub_distrib, map_sum, k]; /-> ⊢ (∑ x, ∑ x_1, if x = x_1 then (iN f) ((((TL x_1) ((mul1 hF) p)) h) f) - (iN f) ((((TL x_1) ((mul1 hF) h)) p) f) else 0) - c • 0 = ∑ x, ((iN f) ((((TL x) ((mul1 hF) p)) h) f) - (iN f) ((((TL x) ((mul1 hF) h)) p) f)) -/ simp
end Fluct

section Angular
variable {n : ℕ} (g : ℕ) [Big g] (f : WN n) (L : ℕ)
def Gt (L M k a l b : ℕ) : ℝ := ∫ w, YY L M w * (YY k a w * YY l b w) ∂sph
lemma Gt_symm (M k a l b) : Gt L M k a l b = Gt L M l b k a := by simp only [Gt, mul_comm]
lemma kL_pos : 0 < area / deg L := div_pos area_pos (deg_pos L)
lemma gaunt1 (k l b) {x : Space} (hx : ‖x‖ = 1) : area / deg L * ∑ M ∈ ms L, ∑ a ∈ ms k, YY L M x * YY k a x * Gt L M k a l b = cc l L k * YY l b x := by
  have := area_pos; have := deg_pos k; have := deg_pos l
  --> this✝¹ : 0 < area;  this✝ : 0 < deg k;  this : 0 < deg l
  refine ((HI.sum _ fun M => HI.sum _ fun a => (hi (LB.si (f := fun w => YY L M w * (YY k a w * YY l b w)) (by fun_prop))).mul _).mul _).2.symm.trans
    ((sph_congr fun w hw => ?_).trans (((HI.sum (range (k + L + l + 1)) fun j => ((harY l b).funk j hx).mul (linr k L j)).mul (deg k / area)).2.trans ?_))
  --> w : Space;  hw : ‖w‖ = 1
  --> ⊢ area / deg L * ∑ i ∈ ms L, ∑ i_1 ∈ ms k, YY L i x * YY k i_1 x * (YY L i w * (YY k i_1 w * YY l b w)) = deg k / area * ∑ i ∈ range (k + L + l + 1), linr k L i * (P0 i (dot w x) * YY l b w)
  · simp only [← mul_assoc, ← sum_mul]; rw [← P0_mul k L (by omega), ← mul_assoc, ← Y_add k hw hx, Y_add' L hw hx]
    --> ⊢ (area / deg L * ∑ i ∈ ms L, ∑ i_1 ∈ ms k, YY L i x * YY k i_1 x * YY L i w * YY k i_1 w) * YY l b w = (∑ m ∈ ms k, YY k m w * YY k m x) * (area / deg L * ∑ m ∈ ms L, YY L m w * YY L m x) * YY l b w
    simp only [mul_sum, sum_mul]; /-> ⊢ ∑ x_1 ∈ ms L, ∑ i ∈ ms k, area / deg L * (YY L x_1 x * YY k i x * YY L x_1 w * YY k i w) * YY l b w = ∑ x_1 ∈ ms L, ∑ i ∈ ms k, YY k i w * YY k i x * (area / deg L * (YY L x_1 w * YY L x_1 x)) * YY l b w -/ exact sum_congr rfl fun _ _ => sum_congr rfl fun _ _ => by ring
  --> ⊢ (deg k / area * ∑ i ∈ range (k + L + l + 1), linr k L i * if i = l then area / deg l * YY l b x else 0) = cc l L k * YY l b x
  · simp [cc]; /-> ⊢ deg k / area * (linr k L l * (area / deg l * YY l b x)) = deg k * linr k L l / deg l * YY l b x -/ field_simp
lemma gaunt2 (k) {l b m c} (hb : b ∈ ms l) (hc : c ∈ ms m) :
    area / deg L * ∑ M ∈ ms L, ∑ a ∈ ms k, Gt L M k a l b * Gt L M k a m c = cc l L k * if l = m ∧ b = c then 1 else 0 := by
  rw [← Y_on hb hc, ← integral_const_mul]
  --> ⊢ … = ∫ (a : Space), cc l L k * (YY l b a * YY m c a) ∂sph
  refine ((HI.sum _ fun M => HI.sum _ fun a => (hi (LB.si (f := fun w => YY L M w * (YY k a w * YY m c w)) (by fun_prop))).mul _).mul _).2.symm.trans (sph_congr fun w hw => ?_)
  --> w : Space;  hw : ‖w‖ = 1
  --> ⊢ area / deg L * ∑ i ∈ ms L, ∑ i_1 ∈ ms k, Gt L i k i_1 l b * (YY L i w * (YY k i_1 w * YY m c w)) = cc l L k * (YY l b w * YY m c w)
  rw [← mul_assoc, ← gaunt1 L k l b hw]
  --> ⊢ … = (area / deg L * ∑ M ∈ ms L, ∑ a ∈ ms k, YY L M w * YY k a w * Gt L M k a l b) * YY m c w
  simp only [mul_sum, sum_mul]; /-> ⊢ ∑ x ∈ ms L, ∑ i ∈ ms k, area / deg L * (Gt L x k i l b * (YY L x w * (YY k i w * YY m c w))) = ∑ x ∈ ms L, ∑ i ∈ ms k, area / deg L * (YY L x w * YY k i w * Gt L x k i l b) * YY m c w -/ exact sum_congr rfl fun _ _ => sum_congr rfl fun _ _ => by ring

def Ow (l m : ℕ) : (ℕ → ℕ → ℝ) →ₗ[ℝ] W1 where
  toFun A := ⟨ob g (dg g A) (YY l m), bmOb g (lbDg g A) (lbY l m)⟩
  map_add' _ _ := by ext; simp [ob, dg, li]; /-> x✝ : Space  ⊢ win g ‖x✝‖ * (x✝² (ci g ‖x✝‖) 0 + x✝¹ (ci g ‖x✝‖) 0 + (x✝² (ci g ‖x✝‖) 1 + x✝¹ (ci g ‖x✝‖) 1 - (x✝² (ci g ‖x✝‖) 0 + x✝¹ (ci g ‖x✝‖) 0)) * ta g ‖x✝‖) * YY l m (dir x✝) = win g ‖x✝‖ * (x✝² (ci g ‖x✝‖) 0 + (x✝² (ci g ‖x✝‖) 1 - x✝² (ci g ‖x✝‖) 0) * ta g ‖x✝‖) * YY l m (dir x✝) + win g ‖x✝‖ * (x✝¹ (ci g ‖x✝‖) 0 + (x✝¹ (ci g ‖x✝‖) 1 - x✝¹ (ci g ‖x✝‖) 0) * ta g ‖x✝‖) * YY l m (dir x✝) -/ ring
  map_smul' _ _ := by ext; simp [ob, dg, li]; /-> x✝ : Space  ⊢ win g ‖x✝‖ * (x✝² * x✝¹ (ci g ‖x✝‖) 0 + (x✝² * x✝¹ (ci g ‖x✝‖) 1 - x✝² * x✝¹ (ci g ‖x✝‖) 0) * ta g ‖x✝‖) * YY l m (dir x✝) = x✝² * (win g ‖x✝‖ * (x✝¹ (ci g ‖x✝‖) 0 + (x✝¹ (ci g ‖x✝‖) 1 - x✝¹ (ci g ‖x✝‖) 0) * ta g ‖x✝‖) * YY l m (dir x✝)) -/ ring
lemma Ow_apply (l m A) : (Ow g l m A).1 = ob g (dg g A) (YY l m) := rfl
def rip (A B : ℕ → ℕ → ℝ) : ℝ := ∫ r, dg g A r * dg g B r ∂rm g
lemma Ow_on (A B) {l b m c} (hb : b ∈ ms l) (hc : c ∈ ms m) : i1 (Ow g l b A) (Ow g m c B) = rip g A B * if l = m ∧ b = c then 1 else 0 := by
  rw [← Y_on hb hc]; /-> ⊢ (i1 ((Ow g l b) A)) ((Ow g m c) B) = rip g A B * ∫ (x : Space), YY l b x * YY m c x ∂sph -/ exact ob_ob g (lbDg g A) (lbY _ _) (lbDg g B) (lbY _ _)
/-- The trace of a bilinear form over the harmonics of degree `l`. -/
def tr (B : W1 →ₗ[ℝ] W1 →ₗ[ℝ] ℝ) (l : ℕ) : (ℕ → ℕ → ℝ) →ₗ[ℝ] (ℕ → ℕ → ℝ) →ₗ[ℝ] ℝ := ∑ m ∈ ms l, B.compl₁₂ (Ow g l m) (Ow g l m)
lemma tr_apply (B l A C) : tr g B l A C = ∑ m ∈ ms l, B (Ow g l m A) (Ow g l m C) := by simp [tr]
def pv (M : ℕ) (A : ℕ → ℕ → ℝ) (k l b : ℕ) : W1 := ∑ a ∈ ms k, Gt L M l b k a • Ow g k a A
lemma flip {V : Type} [AddCommGroup V] [Module ℝ V] (B : W1 →ₗ[ℝ] W1 →ₗ[ℝ] V) (M A U k l) :
    ∑ b ∈ ms l, B (Ow g l b U) (pv g L M A k l b) = ∑ a ∈ ms k, B (pv g L M U l k a) (Ow g k a A) := by
  simp only [pv, map_sum, map_smul, LinearMap.sum_apply, LinearMap.smul_apply]; rw [sum_comm]; /-> ⊢ ∑ y ∈ ms k, ∑ x ∈ ms l, Gt L M l x k y • (B ((Ow g l x) U)) ((Ow g k y) A) = ∑ x ∈ ms k, ∑ x_1 ∈ ms l, Gt L M k x l x_1 • (B ((Ow g l x_1) U)) ((Ow g k x) A) -/ simp only [Gt_symm L M l _ k]
lemma pv_pv (B : W1 →ₗ[ℝ] W1 →ₗ[ℝ] ℝ) (A C k k' l) :
    area / deg L * ∑ M ∈ ms L, ∑ b ∈ ms l, B (pv g L M A k l b) (pv g L M C k' l b) = if k = k' then cc k L l * tr g B k A C else 0 := by
  trans ∑ c ∈ ms k', ∑ a ∈ ms k, (area / deg L * ∑ M ∈ ms L, ∑ b ∈ ms l, Gt L M l b k a * Gt L M l b k' c) * B (Ow g k a A) (Ow g k' c C)
  --> ⊢ … = ∑ c ∈ ms k', ∑ a ∈ ms k, (area / deg L * ∑ M ∈ ms L, ∑ b ∈ ms l, Gt L M l b k a * Gt L M l b k' c) * (B ((Ow g k a) A)) ((Ow g k' c) C)
  · simp only [pv, map_sum, map_smul, LinearMap.sum_apply, LinearMap.smul_apply, smul_eq_mul, mul_sum, sum_mul]
    --> ⊢ ∑ x ∈ ms L, ∑ x_1 ∈ ms l, ∑ x_2 ∈ ms k', ∑ i ∈ ms k, area / deg L * (Gt L x l x_1 k' x_2 * (Gt L x l x_1 k i * (B ((Ow g k i) A)) ((Ow g k' x_2) C))) = ∑ x ∈ ms k', ∑ x_1 ∈ ms k, ∑ x_2 ∈ ms L, ∑ i ∈ ms l, area / deg L * (Gt L x_2 l i k x_1 * Gt L x_2 l i k' x) * (B ((Ow g k x_1) A)) ((Ow g k' x) C)
    simp only [sum_comm (s := ms k) (t := ms L), sum_comm (s := ms k') (t := ms L), sum_comm (s := ms k) (t := ms l), sum_comm (s := ms k') (t := ms l)]
    --> ⊢ … = ∑ x ∈ ms L, ∑ y ∈ ms l, ∑ x_1 ∈ ms k', ∑ x_2 ∈ ms k, area / deg L * (Gt L x l y k x_2 * Gt L x l y k' x_1) * (B ((Ow g k x_2) A)) ((Ow g k' x_1) C)
    congr! 4; /-> a✝³ : x✝³ ∈ ms L;  a✝² : x✝² ∈ ms l;  a✝¹ : x✝¹ ∈ ms k';  a✝ : x✝ ∈ ms k  ⊢ area / deg L * (Gt L x✝³ l x✝² k' x✝¹ * (Gt L x✝³ l x✝² k x✝ * (B ((Ow g k x✝) A)) ((Ow g k' x✝¹) C))) = area / deg L * (Gt L x✝³ l x✝² k x✝ * Gt L x✝³ l x✝² k' x✝¹) * (B ((Ow g k x✝) A)) ((Ow g k' x✝¹) C) -/ ring
  --> ⊢ ∑ c ∈ ms k', ∑ a ∈ ms k, (area / deg L * ∑ M ∈ ms L, ∑ b ∈ ms l, Gt L M l b k a * Gt L M l b k' c) * (B ((Ow g k a) A)) ((Ow g k' c) C) = …
  rw [sum_congr rfl fun c hc => sum_congr rfl fun a ha => by rw [gaunt2 L l ha hc]]
  --> ⊢ ∑ c ∈ ms k', ∑ a ∈ ms k, (cc k L l * if k = k' ∧ a = c then 1 else 0) * (B ((Ow g k a) A)) ((Ow g k' c) C) = …
  split_ifs with e
  --> e : k = k'  ⊢ … = cc k L l * ((tr g B k) A) C
  · subst e; rw [tr_apply, mul_sum]; /-> ⊢ ∑ c ∈ ms k, ∑ a ∈ ms k, (cc k L l * if k = k ∧ a = c then 1 else 0) * (B ((Ow g k a) A)) ((Ow g k c) C) = ∑ i ∈ ms k, cc k L l * (B ((Ow g k i) A)) ((Ow g k i) C) -/ exact sum_congr rfl fun c hc => by simp [-mem_range, hc]
  --> e : ¬k = k'
  --> ⊢ ∑ c ∈ ms k', ∑ a ∈ ms k, (cc k L l * if k = k' ∧ a = c then 1 else 0) * (B ((Ow g k a) A)) ((Ow g k' c) C) = 0
  · simp [e]
lemma Ow_pv (B : W1 →ₗ[ℝ] W1 →ₗ[ℝ] ℝ) (A C U V k k' l l') :
    area / deg L * ∑ M ∈ ms L, ∑ c ∈ ms l', ∑ b ∈ ms l, i1 (Ow g l b U) (Ow g l' c V) * B (pv g L M A k l b) (pv g L M C k' l' c) =
      (if l = l' ∧ k = k' then cc k L l * rip g U V else 0) * tr g B k A C := by
  rw [sum_congr rfl fun M _ => sum_congr rfl fun c hc => sum_congr rfl fun b hb => by rw [Ow_on g U V hb hc]]
  --> ⊢ area / deg L * ∑ M ∈ ms L, ∑ c ∈ ms l', ∑ b ∈ ms l, (rip g U V * if l = l' ∧ b = c then 1 else 0) * … = …
  by_cases e : l = l'
  --> e : l = l'
  · subst e
    --> ⊢ area / deg L * ∑ M ∈ ms L, ∑ c ∈ ms l, ∑ b ∈ ms l, (rip g U V * if l = l ∧ b = c then 1 else 0) * (B (pv g L M A k l b)) (pv g L M C k' l c) = (if l = l ∧ k = k' then cc k L l * rip g U V else 0) * ((tr g B k) A) C
    rw [sum_congr rfl fun M _ => sum_congr rfl (g := fun b => rip g U V * B (pv g L M A k l b) (pv g L M C k' l b)) fun c hc => by simp [-mem_range, hc]]
    --> ⊢ area / deg L * ∑ M ∈ ms L, ∑ b ∈ ms l, rip g U V * (B (pv g L M A k l b)) (pv g L M C k' l b) = …
    simp only [← mul_sum, true_and]; rw [mul_left_comm, pv_pv]; /-> ⊢ (rip g U V * if k = k' then cc k L l * ((tr g B k) A) C else 0) = (if k = k' then cc k L l * rip g U V else 0) * ((tr g B k) A) C -/ split_ifs <;> ring
  --> e : ¬l = l'
  · simp [e]
lemma pv_norm (A C k k') {l b} (hb : b ∈ ms l) : area / deg L * ∑ M ∈ ms L, i1 (pv g L M A k l b) (pv g L M C k' l b) = if k = k' then cc l L k * rip g A C else 0 := by
  simp only [pv, map_sum, map_smul, LinearMap.sum_apply, LinearMap.smul_apply, smul_eq_mul]
  --> ⊢ area / deg L * ∑ M ∈ ms L, ∑ x ∈ ms k', Gt L M l b k' x * ∑ x_1 ∈ ms k, Gt L M l b k x_1 * (i1 ((Ow g k x_1) A)) ((Ow g k' x) C) = …
  rw [sum_congr rfl fun M _ => sum_congr rfl fun c hc => congrArg _ (sum_congr rfl fun a ha => by rw [Ow_on g A C ha hc])]
  --> ⊢ area / deg L * ∑ M ∈ ms L, ∑ c ∈ ms k', Gt L M l b k' c * ∑ a ∈ ms k, Gt L M l b k a * (rip g A C * if k = k' ∧ a = c then 1 else 0) = …
  split_ifs with e
  --> e : k = k'  ⊢ … = cc l L k * rip g A C
  · subst e
    --> ⊢ area / deg L * ∑ M ∈ ms L, ∑ c ∈ ms k, Gt L M l b k c * ∑ a ∈ ms k, Gt L M l b k a * (rip g A C * if k = k ∧ a = c then 1 else 0) = cc l L k * rip g A C
    rw [sum_congr rfl fun M _ => sum_congr rfl (g := fun a => Gt L M k a l b * Gt L M k a l b * rip g A C) fun c hc => by simp [-mem_range, hc, Gt_symm L M l b, mul_assoc]]
    --> ⊢ area / deg L * ∑ M ∈ ms L, ∑ a ∈ ms k, Gt L M k a l b * Gt L M k a l b * rip g A C = cc l L k * rip g A C
    simp only [← sum_mul]; rw [← mul_assoc, gaunt2 L k hb hb]; /-> ⊢ (cc l L k * if l = l ∧ b = b then 1 else 0) * rip g A C = cc l L k * rip g A C -/ simp
  --> e : ¬k = k'
  --> ⊢ area / deg L * ∑ M ∈ ms L, ∑ c ∈ ms k', Gt L M l b k' c * ∑ a ∈ ms k, Gt L M l b k a * (rip g A C * if k = k' ∧ a = c then 1 else 0) = 0
  · simp [e]

/-- Excitations and de-excitations with multipole `L`. -/
def up (M : ℕ) (A U : ℕ → ℕ → ℝ) (k l : ℕ) : WN n := ∑ b ∈ ms l, EE f (pv g L M A k l b) (Ow g l b U)
def dn (M : ℕ) (A U : ℕ → ℕ → ℝ) (k l : ℕ) : WN n := ∑ b ∈ ms l, EE f (Ow g l b U) (pv g L M A k l b)
def iL : (ℕ → WN n) →ₗ[ℝ] (ℕ → WN n) →ₗ[ℝ] ℝ := (area / deg L) • ∑ M ∈ ms L, (iN (n := n)).compl₁₂ (LinearMap.proj (φ := fun _ : ℕ => WN n) M) (LinearMap.proj (φ := fun _ : ℕ => WN n) M)
lemma iL_apply (u v : ℕ → WN n) : iL L u v = area / deg L * ∑ M ∈ ms L, iN (u M) (v M) := by simp [iL]
lemma up_up (A C U V k k' l l') : iL L (up g f L · A U k l) (up g f L · C V k' l') = iL L (dn g f L · A U k l) (dn g f L · C V k' l') +
    (if l = l' ∧ k = k' then cc l L k * rip g A C else 0) * tr g (gam f) l U V - (if l = l' ∧ k = k' then cc k L l * rip g U V else 0) * tr g (gam f) k A C := by
  have e := Ow_pv g L (gam f) U V A C l l' k k'
  --> e : area / deg L * ∑ M ∈ ms L, ∑ c ∈ ms k', ∑ b ∈ ms k, (i1 ((Ow g k b) A)) ((Ow g k' c) C) * ((gam f) (pv g L M U l k b)) (pv g L M V l' k' c) = (if k = k' ∧ l = l' then cc l L k * rip g A C else 0) * ((tr g (gam f) l) U) V
  simp only [and_comm (a := k = k')] at e
  --> e : … = (if l = l' ∧ k = k' then cc l L k * rip g A C else 0) * ((tr g (gam f) l) U) V
  rw [← e, ← Ow_pv, iL_apply, iL_apply, ← mul_add, ← mul_sub, ← sum_add_distrib, ← sum_sub_distrib]; congr 1; refine sum_congr rfl fun M _ => ?_
  --> M : ℕ;  x✝ : M ∈ ms L
  --> ⊢ (iN (up g f L M A U k l)) (up g f L M C V k' l') = (iN (dn g f L M A U k l)) (dn g f L M C V k' l') + ∑ c ∈ ms k', ∑ b ∈ ms k, (i1 ((Ow g k b) A)) ((Ow g k' c) C) * ((gam f) (pv g L M U l k b)) (pv g L M V l' k' c) - ∑ c ∈ ms l', ∑ b ∈ ms l, (i1 ((Ow g l b) U)) ((Ow g l' c) V) * ((gam f) (pv g L M A k l b)) (pv g L M C k' l' c)
  simp only [up, dn, map_sum, LinearMap.sum_apply, EE_comm (pv g L M A k l _), sum_add_distrib, sum_sub_distrib]
  congr 2
  --> ⊢ ∑ x ∈ ms l', ∑ x_1 ∈ ms l, (i1 (pv g L M A k l x_1)) (pv g L M C k' l' x) * ((gam f) ((Ow g l x_1) U)) ((Ow g l' x) V) = …
  have e1 (p q U A l k) := flip g L ((LinearMap.mul ℝ ℝ).compl₁₂ (i1.flip p) ((gam f).flip q)) M U A l k
  --> e1 : ∀ (p q : ↥W1) (U A : ℕ → ℕ → ℝ) (l k : ℕ), ∑ b ∈ ms k, (((LinearMap.mul ℝ ℝ).compl₁₂ (i1.flip p) ((gam f).flip q)) ((Ow g k b) A)) (pv g L M U l k b) = ∑ a ∈ ms l, (((LinearMap.mul ℝ ℝ).compl₁₂ (i1.flip p) ((gam f).flip q)) (pv g L M A k l a)) ((Ow g l a) U)
  have e2 (p q U A l k) := flip g L ((LinearMap.mul ℝ ℝ).compl₁₂ (i1 p) (gam f q)) M U A l k
  --> e2 : ∀ (p q : ↥W1) (U A : ℕ → ℕ → ℝ) (l k : ℕ), ∑ b ∈ ms k, (((LinearMap.mul ℝ ℝ).compl₁₂ (i1 p) ((gam f) q)) ((Ow g k b) A)) (pv g L M U l k b) = ∑ a ∈ ms l, (((LinearMap.mul ℝ ℝ).compl₁₂ (i1 p) ((gam f) q)) (pv g L M A k l a)) ((Ow g l a) U)
  simp only [LinearMap.compl₁₂_apply, LinearMap.mul_apply', LinearMap.flip_apply] at e1 e2
  --> e1 : ∀ (p q : ↥W1) (U A : ℕ → ℕ → ℝ) (l k : ℕ), ∑ b ∈ ms k, (i1 ((Ow g k b) A)) p * ((gam f) (pv g L M U l k b)) q = ∑ a ∈ ms l, (i1 (pv g L M A k l a)) p * ((gam f) ((Ow g l a) U)) q
  --> e2 : ∀ (p q : ↥W1) (U A : ℕ → ℕ → ℝ) (l k : ℕ), ∑ b ∈ ms k, (i1 p) ((Ow g k b) A) * ((gam f) q) (pv g L M U l k b) = ∑ a ∈ ms l, (i1 p) (pv g L M A k l a) * ((gam f) q) ((Ow g l a) U)
  simp only [e1]; rw [sum_comm (s := ms k')]; simp only [e2]; /-> ⊢ … = ∑ x ∈ ms l, ∑ a ∈ ms l', (i1 (pv g L M A k l x)) (pv g L M C k' l' a) * ((gam f) ((Ow g l x) U)) ((Ow g l' a) V) -/ exact sum_comm

def fl (a : ℕ → ℝ) : ℕ → ℕ → ℝ := fun j _ => a j
lemma lbMode (a M) : LB fun x : Space => pl g a ‖x‖ * YY L M (dir x) := by fun_prop
def mode (a : ℕ → ℝ) (o : ℝ) (w : Space) (M : ℕ) : WN n := ∑ i, mulN f (lbMode g L a M) i - (o * YY L M w) • f
lemma mode_up (a o w A U k l) : iL L (mode g f L a o w) ((up g f L · (fl A) (fl U) k l) - (dn g f L · (fl A) (fl U) k l)) =
    cc l L k * tr g (gam f) l (fun j x => a (j + x) * A j) (fl U) - cc k L l * tr g (gam f) k (fun j x => a (j + x) * U j) (fl A) := by
  have e (A U k l) : area / deg L * ∑ M ∈ ms L, ∑ b ∈ ms l, gam f (mul1 (lbMode g L a M) (pv g L M (fl A) k l b)) (Ow g l b U) =
      cc l L k * tr g (gam f) l (fun j x => a (j + x) * A j) U := by
    rw [sum_comm, tr_apply, mul_sum, mul_sum]; refine sum_congr rfl fun b _ => ?_
    --> b : ℕ;  x✝ : b ∈ ms l
    --> ⊢ area / deg L * ∑ x ∈ ms L, ((gam f) ((mul1 ⋯) (pv g L x (fl A) k l b))) ((Ow g l b) U) = cc l L k * ((gam f) ((Ow g l b) fun j x => a (j + x) * A j)) ((Ow g l b) U)
    rw [← LinearMap.map_sum₂, ← smul_eq_mul, ← smul_eq_mul (cc l L k), ← LinearMap.map_smul₂, ← LinearMap.map_smul₂]; congr 2; ext x
    --> x : Space
    --> ⊢ ↑((area / deg L) • ∑ i ∈ ms L, (mul1 ⋯) (pv g L i (fl A) k l b)) x = ↑(cc l L k • (Ow g l b) fun j x => a (j + x) * A j) x
    have := congr(win g ‖x‖ * pl g a ‖x‖ * A (ci g ‖x‖) * $(gaunt1 L k l b (norm_dir x)))
    --> this : win g ‖x‖ * pl g a ‖x‖ * A (ci g ‖x‖) * (area / deg L * ∑ M ∈ ms L, ∑ a ∈ ms k, YY L M (dir x) * YY k a (dir x) * Gt L M k a l b) = win g ‖x‖ * pl g a ‖x‖ * A (ci g ‖x‖) * (cc l L k * YY l b (dir x))
    convert this using 1
    --> ⊢ … = win g ‖x‖ * pl g a ‖x‖ * A (ci g ‖x‖) * (area / deg L * ∑ M ∈ ms L, ∑ a ∈ ms k, YY L M (dir x) * YY k a (dir x) * Gt L M k a l b)
    · simp [mul1, pv, Ow_apply, ob, dg, fl, mul_sum, Gt_symm L _ l b]; congr! 2; /-> a✝¹ : x✝¹ ∈ ms L;  a✝ : x✝ ∈ ms k  ⊢ area / deg L * (Gt L x✝¹ k x✝ l b * (pl g a ‖x‖ * YY L x✝¹ (dir x) * (win g ‖x‖ * A (ci g ‖x‖) * YY k x✝ (dir x)))) = … * (area / deg L * (YY L x✝¹ (dir x) * YY k x✝ (dir x) * Gt L x✝¹ k x✝ l b)) -/ ring
    --> ⊢ … = win g ‖x‖ * pl g a ‖x‖ * A (ci g ‖x‖) * (cc l L k * YY l b (dir x))
    · simp [Ow_apply, ob, dg, pl, li]; /-> ⊢ cc l L k * (win g ‖x‖ * (a (ci g ‖x‖) * A (ci g ‖x‖) + (a (ci g ‖x‖ + 1) * A (ci g ‖x‖) - a (ci g ‖x‖) * A (ci g ‖x‖)) * ta g ‖x‖) * YY l b (dir x)) = win g ‖x‖ * (a (ci g ‖x‖) + (a (ci g ‖x‖ + 1) - a (ci g ‖x‖)) * ta g ‖x‖) * A (ci g ‖x‖) * (cc l L k * YY l b (dir x)) -/ ring
  rw [← e, ← e, iL_apply, ← mul_sub, ← sum_sub_distrib]; congr 1; refine sum_congr rfl fun M _ => ?_
  --> M : ℕ;  x✝ : M ∈ ms L
  --> ⊢ (iN (mode g f L a o w M)) (… M) = ∑ b ∈ ms l, ((gam f) ((mul1 ⋯) (pv g L M (fl A) k l b))) ((Ow g l b) (fl U)) - ∑ b ∈ ms k, ((gam f) ((mul1 ⋯) (pv g L M (fl U) l k b))) ((Ow g k b) (fl A))
  simp only [Pi.sub_apply, up, dn]; rw [← sum_sub_distrib, map_sum]; simp only [mode, EE_mul]
  --> ⊢ ∑ x ∈ ms l, (((gam f) ((mul1 ⋯) (pv g L M (fl A) k l x))) ((Ow g l x) (fl U)) - ((gam f) ((mul1 ⋯) ((Ow g l x) (fl U)))) (pv g L M (fl A) k l x)) = …
  rw [sum_sub_distrib]; congr 1; /-> ⊢ ∑ x ∈ ms l, … = … -/ exact flip g L (gam f ∘ₗ mul1 (lbMode g L a M)) ..
def square (a : ℕ → ℝ) (o : ℝ) (w : Space) (x : Cfg n) : ℝ :=
  ∑ i, ∑ j, P0 L (dot (dir (x i)) (dir (x j))) * (pl g a ‖x i‖ * pl g a ‖x j‖) - ∑ j, P0 L (dot w (dir (x j))) * (2 * (o * pl g a ‖x j‖)) + o ^ 2
lemma mode_sq (a o) {w} (hw : ‖w‖ = 1) : HI volume (fun x => f.1 x ^ 2 * square g L a o w x) (iL L (mode g f L a o w) (mode g f L a o w)) := by
  rw [iL_apply]; refine ((HI.sum _ fun M => hiN _ _).mul _).congr fun x => ?_
  --> x : Cfg (n + 1)
  --> ⊢ area / deg L * ∑ i ∈ ms L, ↑(mode g f L a o w i) x * ↑(mode g f L a o w i) x = ↑f x ^ 2 * square g L a o w x
  have e : o ^ 2 = o ^ 2 * P0 L (dot w w) := by simp [dot_self, hw, P0_one]
  rw [square, e]; simp only [Y_add' L, hw, norm_dir, sum_mul, mul_sum, sum_comm (t := ms L), ← sum_sub_distrib, ← sum_add_distrib]
  --> ⊢ ∑ i ∈ ms L, area / deg L * (↑(mode g f L a o w i) x * ↑(mode g f L a o w i) x) = ∑ i ∈ ms L, ↑f x ^ 2 * (∑ x_1, (∑ x_2, area / deg L * (YY L i (dir (x x_1)) * YY L i (dir (x x_2))) * (pl g a ‖x x_1‖ * pl g a ‖x x_2‖) - area / deg L * (YY L i w * YY L i (dir (x x_1))) * (2 * (o * pl g a ‖x x_1‖))) + o ^ 2 * (area / deg L * (YY L i w * YY L i w)))
  refine sum_congr rfl fun M _ => ?_
  --> M : ℕ;  x✝ : M ∈ ms L
  --> ⊢ area / deg L * (↑(mode g f L a o w M) x * ↑(mode g f L a o w M) x) = ↑f x ^ 2 * (∑ x_1, (∑ x_2, area / deg L * (YY L M (dir (x x_1)) * YY L M (dir (x x_2))) * (pl g a ‖x x_1‖ * pl g a ‖x x_2‖) - area / deg L * (YY L M w * YY L M (dir (x x_1))) * (2 * (o * pl g a ‖x x_1‖))) + o ^ 2 * (area / deg L * (YY L M w * YY L M w)))
  have k (u v p q : ℝ) : area / deg L * (u * v) * (p * q) = area / deg L * (p * u * (q * v)) := by ring
  simp only [← mul_assoc 2 o, k, sum_sub_distrib, ← mul_sum, ← sum_mul]
  --> ⊢ … = ↑f x ^ 2 * (area / deg L * ((∑ i, pl g a ‖x i‖ * YY L M (dir (x i))) * ∑ i, pl g a ‖x i‖ * YY L M (dir (x i))) - area / deg L * (2 * o * YY L M w * ∑ i, pl g a ‖x i‖ * YY L M (dir (x i))) + …)
  simp [mode, mulN, ← sum_mul]; /-> ⊢ area / deg L * ((… * ↑f x - o * YY L M w * ↑f x) * ((∑ i, pl g a ‖x i‖ * YY L M (dir (x i))) * ↑f x - o * YY L M w * ↑f x)) = ↑f x ^ 2 * (area / deg L * ((∑ i, pl g a ‖x i‖ * YY L M (dir (x i))) * …) - … + …) -/ ring

lemma quad {V : Type} [AddCommGroup V] [Module ℝ V] (B : V →ₗ[ℝ] V →ₗ[ℝ] ℝ) (s : Finset ℕ) (z : ℕ → ℝ) (v : ℕ → V) :
    B (∑ a ∈ s, z a • v a) (∑ a ∈ s, z a • v a) = ∑ a ∈ s, ∑ b ∈ s, z a * z b * B (v a) (v b) := by
  rw [LinearMap.map_sum₂]; refine sum_congr rfl fun a _ => ?_
  --> a : ℕ;  x✝ : a ∈ s  ⊢ (B (z a • v a)) (∑ a ∈ s, z a • v a) = ∑ b ∈ s, z a * z b * (B (v a)) (v b)
  rw [map_sum]; /-> ⊢ ∑ x ∈ s, (B (z a • v a)) (z x • v x) = ∑ b ∈ s, z a * z b * (B (v a)) (v b) -/ exact sum_congr rfl fun b _ => by simp; /-> b : ℕ;  x✝ : b ∈ s  ⊢ z b * (z a * (B (v a)) (v b)) = z a * z b * (B (v a)) (v b) -/ ring
lemma sum_rot (s t u : Finset ℕ) (F : ℕ → ℕ → ℕ → ℝ) : ∑ k ∈ s, ∑ a ∈ t, ∑ b ∈ u, F k a b = ∑ a ∈ t, ∑ b ∈ u, ∑ k ∈ s, F k a b := sum_comm_cycle.symm

variable (e c : ℕ) {s : Fin (n + 1) → Bool}
def dnc (a M : ℕ) : WN n := dn g f L M (fl (part g e c a)) (fl (hole g e c (sh g e c a))) (Numerics.lp g e c a) (lh g e c a)
def gh (a b : ℕ) : ℝ := tr g (gam f) (lh g e c a) (fl (hole g e c (sh g e c a))) (fl (hole g e c (sh g e c b)))
def gp (a b : ℕ) : ℝ := tr g (gam f) (Numerics.lp g e c a) (fl (part g e c a)) (fl (part g e c b))
lemma rip_hole (a b) : rip g (fl (hole g e c a)) (fl (hole g e c b)) = hov g e c a b := int_flat ..
lemma rip_part {a} (b) (h : a ∈ range (nch g e c)) : rip g (fl (part g e c a)) (fl (part g e c b)) = pov g e c a b := by
  rw [pov, if_pos (mem_range.1 h)]; /-> ⊢ rip g (fl (part g e c a)) (fl (part g e c b)) = ∑ j ∈ range (nn g), wd g j * (part g e c a j * part g e c b j) -/ exact int_flat ..
lemma shell_bound (an : Anti s f.1) (z : ℕ → ℝ) (S) (H : 0 < hov g e c S S) (hz : ∀ a, z a = 0 ∨ sh g e c a = S) :
    let C := range (nch g e c); let D := ∑ a ∈ C, ∑ b ∈ C, z a * z b * iL L (dnc g f L e c a) (dnc g f L e c b)
    D ≤ ∑ a ∈ C, ∑ b ∈ C, z a * z b * (2 * deg (lh g e c a) * GP g e c L a b * gp g f e c a b) ∧
    D ≤ ∑ a ∈ C, ∑ b ∈ C, z a * z b * (2 * deg (lh g e c a) * GH g e c L a b * (2 * deg (lh g e c a) * hov g e c (sh g e c a) (sh g e c b) * iN f f - gh g f e c a b)) := by
  intro C D
  --> C : Finset ℕ;  D : ℝ
  --> ⊢ D ≤ ∑ a ∈ C, ∑ b ∈ C, z a * z b * (2 * deg (lh g e c a) * GP g e c L a b * gp g f e c a b) ∧ D ≤ ∑ a ∈ C, ∑ b ∈ C, z a * z b * (2 * deg (lh g e c a) * GH g e c L a b * (2 * deg (lh g e c a) * hov g e c (sh g e c a) (sh g e c b) * (iN f) f - gh g f e c a b))
  set l := ls g e c S with hl
  let h (m) := Ow g l m (fl (hole g e c S))
  let p (M m) := ∑ a ∈ C, z a • pv g L M (fl (part g e c a)) (Numerics.lp g e c a) l m
  have nh (m) (hm : m ∈ ms l) : i1 (h m) (h m) = hov g e c S S := by simp [h, Ow_on g _ _ hm hm, rip_hole]
  have b (M m) (hm : m ∈ ms l) := nh m hm ▸ EE_bound (p M m) (h m) f an (nh m hm ▸ H) (by
    --> M m : ℕ;  hm : m ∈ ms l  ⊢ (i1 (p M m)) (h m) = 0
    simp only [p, pv, map_sum, map_smul, LinearMap.sum_apply, LinearMap.smul_apply]
    --> ⊢ ∑ x ∈ C, z x • ∑ x_1 ∈ ms (Numerics.lp g e c x), Gt L M l m (Numerics.lp g e c x) x_1 • (i1 ((Ow g (Numerics.lp g e c x) x_1) (fl (part g e c x)))) (h m) = 0
    refine sum_eq_zero fun a ha => (hz a).elim (by simp +contextual) fun k => smul_eq_zero_of_right _ (sum_eq_zero fun q hq => ?_)
    --> a : ℕ;  ha : a ∈ C;  k : sh g e c a = S;  q : ℕ;  hq : q ∈ ms (Numerics.lp g e c a)
    --> ⊢ Gt L M l m (Numerics.lp g e c a) q • (i1 ((Ow g (Numerics.lp g e c a) q) (fl (part g e c a)))) (h m) = 0
    rw [Ow_on g _ _ hq hm]; split_ifs with d
    --> d : Numerics.lp g e c a = l ∧ q = m
    --> ⊢ Gt L M l m (Numerics.lp g e c a) q • (rip g (fl (part g e c a)) (fl (hole g e c S)) * 1) = 0
    · have : rip g (fl (part g e c a)) (fl (hole g e c S)) = 0 := (int_flat ..).trans (by
        --> ⊢ ∑ j ∈ range (nn g), wd g j * (part g e c a j * hole g e c S j) = 0
        simp only [part, sub_mul, mul_sub, sum_sub_distrib, mul_assoc, mul_left_comm _ (proj g e c a), ← mul_sum]
        --> ⊢ ∑ x ∈ range (nn g), wd g x * (dpart g e c a x * hole g e c S x) - proj g e c a * ∑ i ∈ range (nn g), wd g i * (hole g e c (sh g e c a) i * hole g e c S i) = 0
        rw [proj, if_pos ⟨mem_range.1 ha, by rw [lh, k]; exact d.1⟩, k]; /-> ⊢ … - (∑ j ∈ range (nn g), wd g j * (dpart g e c a j * hole g e c S j)) / hov g e c S S * ∑ i ∈ range (nn g), wd g i * (hole g e c S i * hole g e c S i) = 0 -/ exact sub_eq_zero.2 (div_mul_cancel₀ _ H.ne').symm)
      simp [this]
    --> d : ¬(Numerics.lp g e c a = l ∧ q = m)
    --> ⊢ Gt L M l m (Numerics.lp g e c a) q • (rip g (fl (part g e c a)) (fl (hole g e c S)) * 0) = 0
    · simp)
  --> b : ∀ (M m : ℕ), m ∈ ms l → (iN (((EE f) (h m)) (p M m))) (((EE f) (h m)) (p M m)) ≤ 2 * hov g e c S S * ((gam f) (p M m)) (p M m) ∧ (iN (((EE f) (h m)) (p M m))) (((EE f) (h m)) (p M m)) ≤ 2 * (i1 (p M m)) (p M m) * (2 * hov g e c S S * (iN f) f - ((gam f) (h m)) (h m))
  have d {F : ℕ → ℕ → ℝ} (k : ∀ M, ∀ m ∈ ms l, iN (EE f (h m) (p M m)) (EE f (h m) (p M m)) ≤ F M m) : D ≤ deg l * (area / deg L * ∑ M ∈ ms L, ∑ m ∈ ms l, F M m) := by
    simp only [D]; rw [← quad, iL_apply, mul_left_comm, mul_sum _ _ (deg l)]
    --> ⊢ area / deg L * ∑ M ∈ ms L, (iN ((∑ a ∈ C, z a • dnc g f L e c a) M)) ((∑ a ∈ C, z a • dnc g f L e c a) M) ≤ area / deg L * ∑ i ∈ ms L, deg l * ∑ m ∈ ms l, F i m
    refine mul_le_mul_of_nonneg_left (sum_le_sum fun M _ => ?_) (kL_pos L).le
    --> M : ℕ;  x✝ : M ∈ ms L
    --> ⊢ (iN ((∑ a ∈ C, z a • dnc g f L e c a) M)) ((∑ a ∈ C, z a • dnc g f L e c a) M) ≤ deg l * ∑ m ∈ ms l, F M m
    have : (∑ a ∈ C, z a • dnc g f L e c a) M = ∑ m ∈ ms l, EE f (h m) (p M m) := by
      simp only [p, map_sum, Finset.sum_apply]; rw [sum_comm]
      --> ⊢ ∑ c_1 ∈ C, (z c_1 • dnc g f L e c c_1) M = ∑ y ∈ C, ∑ x ∈ ms l, ((EE f) (h x)) (z y • pv g L M (fl (part g e c y)) (Numerics.lp g e c y) l x)
      exact sum_congr rfl fun a _ => by obtain k | k := hz a <;> simp [k, dnc, dn, lh, smul_sum, h, l]
    rw [this]; refine (iN_card _ _).trans ?_
    --> ⊢ ↑(#(ms l)) * ∑ i ∈ ms l, (iN (((EE f) (h i)) (p M i))) (((EE f) (h i)) (p M i)) ≤ deg l * ∑ m ∈ ms l, F M m
    rw [show (#(ms l) : ℝ) = deg l by simp [deg]]; /-> ⊢ deg l * ∑ i ∈ ms l, (iN (((EE f) (h i)) (p M i))) (((EE f) (h i)) (p M i)) ≤ deg l * ∑ m ∈ ms l, F M m -/ exact mul_le_mul_of_nonneg_left (sum_le_sum (k M)) (deg_pos l).le
  constructor
  --> ⊢ D ≤ ∑ a ∈ C, ∑ b ∈ C, z a * z b * (2 * deg (lh g e c a) * GP g e c L a b * gp g f e c a b)
  · refine (d fun M m hm => (b M m hm).1).trans (le_of_eq ?_)
    --> ⊢ deg l * (area / deg L * ∑ M ∈ ms L, ∑ m ∈ ms l, 2 * hov g e c S S * ((gam f) (p M m)) (p M m)) = …
    simp only [← mul_sum, p, quad, sum_rot (ms l) C C, sum_rot (ms L) C C]; simp only [mul_sum C]
    --> ⊢ ∑ x ∈ C, ∑ i ∈ C, deg l * (area / deg L * (2 * hov g e c S S * (z x * z i * ∑ i_1 ∈ ms L, ∑ i_2 ∈ ms l, ((gam f) (pv g L i_1 (fl (part g e c x)) (Numerics.lp g e c x) l i_2)) (pv g L i_1 (fl (part g e c i)) (Numerics.lp g e c i) l i_2)))) = …
    refine sum_congr rfl fun a _ => sum_congr rfl fun b _ => ?_
    --> a : ℕ;  x✝¹ : a ∈ C;  b : ℕ;  x✝ : b ∈ C
    --> ⊢ deg l * (area / deg L * (2 * hov g e c S S * (z a * z b * ∑ i ∈ ms L, ∑ i_1 ∈ ms l, ((gam f) (pv g L i (fl (part g e c a)) (Numerics.lp g e c a) l i_1)) (pv g L i (fl (part g e c b)) (Numerics.lp g e c b) l i_1)))) = …
    obtain ka | ka := hz a; simp [ka]; obtain kb | kb := hz b; /-> ka : sh g e c a = S;  kb : z b = 0 -/ simp [kb]
    --> ka : sh g e c a = S;  kb : sh g e c b = S
    rw [mul_left_comm (area / deg L), mul_left_comm (area / deg L), pv_pv]
    --> ⊢ deg l * (2 * hov g e c S S * (z a * z b * if Numerics.lp g e c a = Numerics.lp g e c b then cc (Numerics.lp g e c a) L l * ((tr g (gam f) (Numerics.lp g e c a)) (fl (part g e c a))) (fl (part g e c b)) else 0)) = …
    simp only [GP, gp, lh, ka, kb, true_and, hl]; /-> ⊢ deg (ls g e c S) * (2 * hov g e c S S * (z a * z b * if … then cc (Numerics.lp g e c a) L (ls g e c S) * … else 0)) = z a * z b * ((2 * deg (ls g e c S) * if Numerics.lp g e c a = Numerics.lp g e c b then cc (Numerics.lp g e c a) L (ls g e c S) * hov g e c S S else 0) * ((tr g (gam f) (Numerics.lp g e c a)) (fl (part g e c a))) (fl (part g e c b))) -/ split_ifs <;> ring
  --> ⊢ D ≤ ∑ a ∈ C, ∑ b ∈ C, z a * z b * (2 * deg (lh g e c a) * GH g e c L a b * (2 * deg (lh g e c a) * hov g e c (sh g e c a) (sh g e c b) * (iN f) f - gh g f e c a b))
  · refine (d fun M m hm => (b M m hm).2).trans (le_of_eq ?_)
    --> ⊢ deg l * (area / deg L * ∑ M ∈ ms L, ∑ m ∈ ms l, 2 * (i1 (p M m)) (p M m) * (2 * hov g e c S S * (iN f) f - ((gam f) (h m)) (h m))) = …
    have k (m) (hm : m ∈ ms l) : area / deg L * ∑ M ∈ ms L, i1 (p M m) (p M m) = ∑ a ∈ C, ∑ b ∈ C, z a * z b * GH g e c L a b := by
      simp only [← mul_sum, p, quad, sum_rot (ms L) C C]; simp only [mul_sum C]
      --> ⊢ ∑ x ∈ C, ∑ i ∈ C, area / deg L * (z x * z i * ∑ i_1 ∈ ms L, (i1 (pv g L i_1 (fl (part g e c x)) (Numerics.lp g e c x) l m)) (pv g L i_1 (fl (part g e c i)) (Numerics.lp g e c i) l m)) = …
      refine sum_congr rfl fun a ha => sum_congr rfl fun b _ => ?_
      --> a : ℕ;  ha : a ∈ C;  b : ℕ;  x✝ : b ∈ C
      --> ⊢ area / deg L * (z a * z b * ∑ i ∈ ms L, (i1 (pv g L i (fl (part g e c a)) (Numerics.lp g e c a) l m)) (pv g L i (fl (part g e c b)) (Numerics.lp g e c b) l m)) = z a * z b * GH g e c L a b
      obtain ka | ka := hz a; simp [ka]; obtain kb | kb := hz b; simp [kb]
      --> ka : sh g e c a = S;  kb : sh g e c b = S
      rw [mul_left_comm, pv_norm g L _ _ _ _ hm, rip_part g e c b ha]; /-> ⊢ (z a * z b * if Numerics.lp g e c a = Numerics.lp g e c b then cc l L (Numerics.lp g e c a) * pov g e c a b else 0) = z a * z b * GH g e c L a b -/ simp only [GH, lh, ka, kb, true_and, hl]
    rw [sum_comm, mul_sum, sum_congr rfl (g := fun m => 2 * (∑ a ∈ C, ∑ b ∈ C, z a * z b * GH g e c L a b) * (2 * hov g e c S S * iN f f - gam f (h m) (h m)))
      fun m hm => by rw [← k m hm, ← sum_mul, ← mul_sum]; ring, ← mul_sum, sum_sub_distrib, sum_ms]
    --> ⊢ deg l * ((2 * ∑ a ∈ C, ∑ b ∈ C, z a * z b * GH g e c L a b) * (deg l * (2 * hov g e c S S * (iN f) f) - ∑ x ∈ ms l, ((gam f) (h x)) (h x))) = …
    simp only [mul_sum C, sum_mul C]
    --> ⊢ ∑ x ∈ C, ∑ i ∈ C, deg l * (2 * (z x * z i * GH g e c L x i) * …) = …
    refine sum_congr rfl fun a _ => sum_congr rfl fun b _ => ?_
    --> a : ℕ;  x✝¹ : a ∈ C;  b : ℕ;  x✝ : b ∈ C  ⊢ deg l * (2 * (z a * z b * GH g e c L a b) * …) = …
    obtain ka | ka := hz a; simp [ka]; obtain kb | kb := hz b; simp [kb]
    --> ka : sh g e c a = S;  kb : sh g e c b = S
    simp only [gh, tr_apply, lh, ka, kb, hl, h]; ring

def ChannelFacts : Prop := (∀ a < nch g e c, Numerics.lp g e c a < nl g e c ∧ lh g e c a < nl g e c) ∧ ∀ L < NL g e,
  psd (nch g e c) (fun a b => DD g e c 0 L a b + DD g e c 1 L a b - M1 g e c L a b - M2 g e c L a b) ∧
    ∀ t < 2, ∀ k < nd g e c t L, 0 < hov g e c (dsh g e c t L k) (dsh g e c t L k)

lemma fluctL (an : Anti s f.1) (F : ChannelFacts g e c) (hL : L < NL g e) (w) :
    0 ≤ ∑ k ∈ range (nq g e c L), iL L (mode g f L (fq g e c L k) (off g e c L k) w) (mode g f L (fq g e c L k) (off g e c L k) w) +
      ∑ a ∈ range (nch g e c),
        (2 * cc (lh g e c a) L (Numerics.lp g e c a) * tr g (gam f) (lh g e c a) (fun j x => Cf g e c L a (j + x) * part g e c a j) (fl (hole g e c (sh g e c a))) +
        -2 * cc (Numerics.lp g e c a) L (lh g e c a) * tr g (gam f) (Numerics.lp g e c a) (fun j x => Cf g e c L a (j + x) * hole g e c (sh g e c a) j) (fl (part g e c a))) +
      ∑ a ∈ range (nch g e c), ∑ b ∈ range (nch g e c), (GH g e c L a b * (M1 g e c L a b - 2 * deg (lh g e c a) * DD g e c 1 L a b) * gh g f e c a b +
        GP g e c L a b * (2 * deg (lh g e c a) * DD g e c 0 L a b - M1 g e c L a b) * gp g f e c a b +
        GH g e c L a b * (2 * deg (lh g e c a)) ^ 2 * DD g e c 1 L a b * hov g e c (sh g e c a) (sh g e c b) * iN f f) := by
  set C := range (nch g e c) with hC
  --> ⊢ 0 ≤ … + ∑ a ∈ C, … + ∑ a ∈ C, ∑ b ∈ C, …
  set K := range (nq g e c L) with hK
  --> ⊢ 0 ≤ ∑ k ∈ K, … + … + …
  obtain ⟨F1, F2⟩ := F.2 L hL
  --> F1 : psd (nch g e c) fun a b => DD g e c 0 L a b + DD g e c 1 L a b - M1 g e c L a b - M2 g e c L a b
  --> F2 : ∀ t < 2, ∀ k < nd g e c t L, 0 < hov g e c (dsh g e c t L k) (dsh g e c t L k)
  let u (a M) := up g f L M (fl (part g e c a)) (fl (hole g e c (sh g e c a))) (Numerics.lp g e c a) (lh g e c a)
  let d := dnc g f L e c
  let m (k) := mode g f L (fq g e c L k) (off g e c L k) w
  have sq (m u d : ℕ → WN n) {t : ℝ} (ht : 0 < t) : 0 ≤ iL L m m + 2 * iL L m (u - d) + (1 + t) * iL L u u + (1 + 1 / t) * iL L d d := by
    have p (v : ℕ → WN n) : 0 ≤ iL L v v := iL_apply L v v ▸ mul_nonneg (kL_pos L).le (sum_nonneg fun _ _ => iN_pos _)
    have y (u v : ℕ → WN n) : iL L u v = iL L v u := by simp only [iL_apply, iN_symm (u _)]
    refine (add_nonneg (p (m + u - d)) (div_nonneg (p (t • u + d)) ht.le)).trans_eq ?_
    --> ⊢ ((iL L) (m + u - d)) (m + u - d) + ((iL L) (t • u + d)) (t • u + d) / t = …
    simp only [map_add, map_sub, map_smul, LinearMap.add_apply, LinearMap.sub_apply, LinearMap.smul_apply, smul_eq_mul, y u m, y d m, y d u]; field_simp; /-> ⊢ (((iL L) m) m + ((iL L) m) u - ((iL L) m) d + (((iL L) m) u + ((iL L) u) u - ((iL L) u) d) - (((iL L) m) d + ((iL L) u) d - ((iL L) d) d)) * t + (t * (((iL L) u) u * t + ((iL L) u) d) + (((iL L) u) d * t + ((iL L) d) d)) = t * (((iL L) m) m + 2 * (((iL L) m) u - ((iL L) m) d) + ((iL L) u) u * (1 + t)) + ((iL L) d) d * (t + 1) -/ ring
  have h1 := sum_nonneg fun k (_ : k ∈ K) => sq (m k) (∑ a ∈ C, amp g e c L k a • u a) (∑ a ∈ C, amp g e c L k a • d a) (Real.exp_pos (dlogt g e c L k))
  --> h1 : 0 ≤ ∑ i ∈ K, (((iL L) (m i)) (m i) + 2 * ((iL L) (m i)) (∑ a ∈ C, amp g e c L i a • u a - ∑ a ∈ C, amp g e c L i a • d a) + (1 + Real.exp (dlogt g e c L i)) * ((iL L) (∑ a ∈ C, amp g e c L i a • u a)) (∑ a ∈ C, amp g e c L i a • u a) + (1 + 1 / Real.exp (dlogt g e c L i)) * ((iL L) (∑ a ∈ C, amp g e c L i a • d a)) (∑ a ∈ C, amp g e c L i a • d a))
  simp only [sum_add_distrib, quad, mul_sum C, sum_rot K C C, ← mul_assoc (1 + _ : ℝ) (_ * _), ← sum_mul K] at h1
  --> h1 : 0 ≤ ∑ x ∈ K, ((iL L) (m x)) (m x) + ∑ x ∈ K, 2 * ((iL L) (m x)) (∑ a ∈ C, amp g e c L x a • u a - ∑ a ∈ C, amp g e c L x a • d a) + ∑ x ∈ C, ∑ x_1 ∈ C, (∑ i ∈ K, (1 + Real.exp (dlogt g e c L i)) * (amp g e c L i x * amp g e c L i x_1)) * ((iL L) (u x)) (u x_1) + ∑ x ∈ C, ∑ x_1 ∈ C, (∑ i ∈ K, … * (amp g e c L i x * amp g e c L i x_1)) * ((iL L) (d x)) (d x_1)
  have sb (t) (ht : t < 2) (k) (hk : k ∈ range (nd g e c t L)) := shell_bound g f L e c an (dmode g e c t L k) _ (F2 t ht k (mem_range.1 hk))
    fun a => by unfold dmode; split_ifs with h; /-> t : ℕ;  ht : t < 2;  k : ℕ;  hk : k ∈ range (nd g e c t L);  a : ℕ;  h : sh g e c a = dsh g e c t L k  ⊢ damp g e c t L k a = 0 ∨ sh g e c a = dsh g e c t L k -/ exacts [.inr h, .inl rfl]
  have h2 := sum_le_sum fun k hk => (sb 0 two_pos k hk).1
  --> h2 : ∑ i ∈ range (nd g e c 0 L), ∑ a ∈ range (nch g e c), ∑ b ∈ range (nch g e c), dmode g e c 0 L i a * dmode g e c 0 L i b * ((iL L) (dnc g f L e c a)) (dnc g f L e c b) ≤ ∑ i ∈ range (nd g e c 0 L), ∑ a ∈ range (nch g e c), ∑ b ∈ range (nch g e c), dmode g e c 0 L i a * dmode g e c 0 L i b * (2 * deg (lh g e c a) * GP g e c L a b * gp g f e c a b)
  have h3 := sum_le_sum fun k hk => (sb 1 one_lt_two k hk).2
  rw [sum_rot, sum_rot (range (nd ..))] at h2 h3; simp only [← sum_mul] at h2 h3
  --> h2 : ∑ x ∈ range (nch g e c), ∑ x_1 ∈ range (nch g e c), (∑ i ∈ range (nd g e c 0 L), dmode g e c 0 L i x * dmode g e c 0 L i x_1) * ((iL L) (dnc g f L e c x)) (dnc g f L e c x_1) ≤ ∑ x ∈ range (nch g e c), ∑ x_1 ∈ range (nch g e c), (∑ i ∈ range (nd g e c 0 L), dmode g e c 0 L i x * dmode g e c 0 L i x_1) * (2 * deg (lh g e c x) * GP g e c L x x_1 * gp g f e c x x_1)
  have h4 : 0 ≤ ∑ a ∈ C, ∑ b ∈ C, (DD g e c 0 L a b + DD g e c 1 L a b - M1 g e c L a b - M2 g e c L a b) * iL L (d a) (d b) := by
    simp only [iL_apply, mul_sum]; rw [← sum_rot]
    --> ⊢ 0 ≤ ∑ k ∈ ms L, ∑ a ∈ C, ∑ b ∈ C, … * (area / deg L * (iN (d a k)) (d b k))
    refine sum_nonneg fun M _ => (HI.sum C fun a => HI.sum C fun b => ((hiN _ _).mul _).mul _).pos fun x => ?_
    --> M : ℕ;  x✝ : M ∈ ms L;  x : Cfg (n + 1)
    --> ⊢ 0 ≤ ∑ i ∈ C, ∑ i_1 ∈ C, (DD g e c 0 L i i_1 + DD g e c 1 L i i_1 - M1 g e c L i i_1 - M2 g e c L i i_1) * (area / deg L * (↑(d i M) x * ↑(d i_1 M) x))
    refine (mul_nonneg (kL_pos L).le (F1 fun a => (d a M).1 x)).trans_eq ?_
    --> ⊢ area / deg L * ∑ i ∈ range (nch g e c), ∑ j ∈ range (nch g e c), ↑(d i M) x * (fun a b => DD g e c 0 L a b + DD g e c 1 L a b - M1 g e c L a b - M2 g e c L a b) i j * ↑(d j M) x = …
    simp only [mul_sum]; /-> ⊢ ∑ x_1 ∈ range (nch g e c), ∑ i ∈ range (nch g e c), area / deg L * (↑(d x_1 M) x * (DD g e c 0 L x_1 i + DD g e c 1 L x_1 i - M1 g e c L x_1 i - M2 g e c L x_1 i) * ↑(d i M) x) = … -/ exact sum_congr rfl fun _ _ => sum_congr rfl fun _ _ => by ring
  refine (add_nonneg (add_nonneg (add_nonneg h1 h4) (sub_nonneg.2 h2)) (sub_nonneg.2 h3)).trans_eq ?_
  simp only [add_assoc]; refine congrArg₂ _ rfl (congrArg₂ _ ?_ ?_)
  --> ⊢ ∑ x ∈ K, 2 * ((iL L) (m x)) (∑ a ∈ C, amp g e c L x a • u a - ∑ a ∈ C, amp g e c L x a • d a) = …
  · simp only [← sum_sub_distrib, ← smul_sub, map_sum, map_smul, mul_sum]; rw [sum_comm]; refine sum_congr rfl fun a _ => ?_
    --> a : ℕ;  x✝ : a ∈ C
    --> ⊢ ∑ x ∈ K, 2 * ((iL L) (m x)) (amp g e c L x a • u a - amp g e c L x a • d a) = … + …
    have k (A : ℕ → ℝ) : (fun j x => Cf g e c L a (j + x) * A j) = ∑ k ∈ K, amp g e c L k a • fun j x => fq g e c L k (j + x) * A j := by
      ext; /-> ⊢ Cf g e c L a (x✝¹ + x✝) * A x✝¹ = (∑ k ∈ K, amp g e c L k a • fun j x => fq g e c L k (j + x) * A j) x✝¹ x✝ -/ simp [Cf, sum_mul, mul_assoc, hK]
    simp only [k, LinearMap.map_sum₂, LinearMap.map_smul₂, mul_sum, ← sum_add_distrib, smul_eq_mul]
    --> ⊢ … = ∑ x ∈ K, (… * (amp g e c L x a * ((tr g (gam f) (lh g e c a)) fun j x_1 => fq g e c L x (j + x_1) * part g e c a j) (fl (hole g e c (sh g e c a)))) + … * (amp g e c L x a * (… fun j x_1 => fq g e c L x (j + x_1) * hole g e c (sh g e c a) j) (fl (part g e c a))))
    refine sum_congr rfl fun k _ => ?_
    --> k : ℕ;  x✝ : k ∈ K
    --> ⊢ 2 * ((iL L) (m k)) (amp g e c L k a • u a - amp g e c L k a • d a) = … * (amp g e c L k a * ((tr g (gam f) (lh g e c a)) fun j x => fq g e c L k (j + x) * part g e c a j) (fl (hole g e c (sh g e c a)))) + … * (amp g e c L k a * (… fun j x => fq g e c L k (j + x) * hole g e c (sh g e c a) j) (fl (part g e c a)))
    have : iL L (m k) (u a - d a) = _ := mode_up ..
    --> this : ((iL L) (m k)) (u a - d a) = cc (lh g e c a) L (Numerics.lp g e c a) * ((tr g (gam f) (lh g e c a)) fun j x => fq g e c L k (j + x) * part g e c a j) (fl (hole g e c (sh g e c a))) - cc (Numerics.lp g e c a) L (lh g e c a) * ((tr g (gam f) (Numerics.lp g e c a)) fun j x => fq g e c L k (j + x) * hole g e c (sh g e c a) j) (fl (part g e c a))
    simp only [map_sub, map_smul, smul_eq_mul] at this ⊢; /-> this : ((iL L) (m k)) (u a) - ((iL L) (m k)) (d a) = …  ⊢ 2 * (amp g e c L k a * ((iL L) (m k)) (u a) - amp g e c L k a * ((iL L) (m k)) (d a)) = … -/ linear_combination 2 * amp g e c L k a * this
  · simp only [← hC, ← sum_sub_distrib, ← sum_add_distrib]
    refine sum_congr rfl fun a ha => sum_congr rfl fun b _ => ?_
    --> a : ℕ;  ha : a ∈ C;  b : ℕ;  x✝ : b ∈ C  ⊢ (long)
    have : iL L (u a) (u b) = iL L (d a) (d b) + GH g e c L a b * gh g f e c a b - GP g e c L a b * gp g f e c a b := by
      rw [GH, GP, ← rip_part g e c b ha, ← rip_hole]; exact up_up ..
    rw [this]; simp only [M1, M2, DD, d, hK]; ring

/-- The low-rank part of the one-body operator is paid for by the fluctuations and by the Pauli principle. -/
theorem fluct (an : Anti s f.1) (F : ChannelFacts g e c) {w} (hw : ‖w‖ = 1) : ∃ (a : Fin (n + 1) → ℝ) (b : ℝ),
    (∀ i, HI volume (fun X => ∑ l ∈ range (nl g e c), ctr g (Gam g (fun y => f.1 (ins i y X)) l) (Xq g e c l)) (a i)) ∧
    HI volume (fun x => ∑ L ∈ range (NL g e), ∑ k ∈ range (nq g e c L), f.1 x ^ 2 * square g L (fq g e c L k) (off g e c L k) w x) b ∧
    ∑ i, a i ≤ b + cost g e c * nrm f.1 := by
  refine ⟨_, _, fun i => HI.sum _ fun l => HI.ctr g (fun a x b y => HI.sum (ms l) fun m => TL_hi (Ow g l m (dl a x)) (Ow g l m (dl b y)) f f i) _,
    HI.sum _ fun L => HI.sum _ fun k => mode_sq g f L _ _ hw, ?_⟩
  --> ⊢ ∑ i, ∑ i_1 ∈ range (nl g e c), (ctr g fun a x b y => ∑ i_2 ∈ ms i_1, (iN f) ((((TL i) ((Ow g i_1 i_2) (dl a x))) ((Ow g i_1 i_2) (dl b y))) f)) (Xq g e c i_1) ≤ ∑ i ∈ range (NL g e), ∑ i_1 ∈ range (nq g e c i), ((iL i) (mode g f i (fq g e c i i_1) (off g e c i i_1) w)) (mode g f i (fq g e c i i_1) (off g e c i i_1) w) + cost g e c * nrm ↑f
  let G (l a x b y) := tr g (gam f) l (dl a x) (dl b y)
  have sy (l A B) : tr g (gam f) l A B = tr g (gam f) l B A := by simp only [tr_apply, gam_symm (Ow g l _ A)]
  have ex (l A B) : tr g (gam f) l A B = ∑ j ∈ range (nn g), ∑ x ∈ range 2, A j x * tr g (gam f) l B (dl j x) := by
    have k (m) : Ow g l m A = Ow g l m (∑ j ∈ range (nn g), ∑ x ∈ range 2, A j x • dl j x) := by
      ext z; simp only [Ow_apply, ob, dg]; /-> z : Space  ⊢ win g ‖z‖ * li (A (ci g ‖z‖) 0) (A (ci g ‖z‖) 1) (ta g ‖z‖) * YY l m (dir z) = win g ‖z‖ * li (… (ci g ‖z‖) 0) ((∑ j ∈ range (nn g), ∑ x ∈ range 2, A j x • dl j x) (ci g ‖z‖) 1) (ta g ‖z‖) * YY l m (dir z) -/ simp [dl, ci_lt]
    rw [tr_apply]; simp only [k]; rw [← tr_apply, sy]; /-> ⊢ ((tr g (gam f) l) B) (∑ j ∈ range (nn g), ∑ x ∈ range 2, A j x • dl j x) = … -/ simp
  have rk (l A B) : ctr g (G l) (fun i x j y => A i x * B j y) = tr g (gam f) l A B := by
    rw [ex]; /-> ⊢ … = ∑ j ∈ range (nn g), ∑ x ∈ range 2, A j x * ((tr g (gam f) l) B) (dl j x) -/ simp only [ex l B, ctr_apply, mul_sum, mul_assoc, G]
  have xq (l) : Xq g e c l = ∑ k ∈ range (npa g e c l), (fun i x j y => pa g e c l k i x * pa g e c l k j y)
      - ∑ a ∈ range (nch g e c) with lh g e c a = l, (fun i x j y => TH g e c a i x * fl (hole g e c (sh g e c a)) j y)
      - ∑ a ∈ range (nch g e c) with Numerics.lp g e c a = l, (fun i x j y => TP g e c a i x * fl (part g e c a) j y) := by
    ext; simp only [Pi.sub_apply, Finset.sum_apply]; /-> ⊢ Xq g e c l x✝³ x✝² x✝¹ x✝ = ∑ c_1 ∈ range (npa g e c l), pa g e c l c_1 x✝³ x✝² * pa g e c l c_1 x✝¹ x✝ - ∑ c_1 ∈ range (nch g e c) with lh g e c c_1 = l, TH g e c c_1 x✝³ x✝² * fl (hole g e c (sh g e c c_1)) x✝¹ x✝ - ∑ c_1 ∈ range (nch g e c) with Numerics.lp g e c c_1 = l, TP g e c c_1 x✝³ x✝² * fl (part g e c c_1) x✝¹ x✝ -/ simp only [Xq, sum_filter, fl]
  have th (a) : TH g e c a = ∑ L ∈ range (NL g e), (2 * cc (lh g e c a) L (Numerics.lp g e c a)) • (fun j x => Cf g e c L a (j + x) * part g e c a j) +
      ∑ b ∈ range (nch g e c), WH g e c a b • fl (hole g e c (sh g e c b)) := by ext; simp only [Pi.add_apply, Finset.sum_apply]; /-> ⊢ TH g e c a x✝¹ x✝ = ∑ c_1 ∈ range (NL g e), ((2 * cc (lh g e c a) c_1 (Numerics.lp g e c a)) • fun j x => Cf g e c c_1 a (j + x) * part g e c a j) x✝¹ x✝ + ∑ c_1 ∈ range (nch g e c), (WH g e c a c_1 • fl (hole g e c (sh g e c c_1))) x✝¹ x✝ -/ rfl
  have tp (a) : TP g e c a = ∑ L ∈ range (NL g e), (-2 * cc (Numerics.lp g e c a) L (lh g e c a)) • (fun j x => Cf g e c L a (j + x) * hole g e c (sh g e c a) j) +
      ∑ b ∈ range (nch g e c), WP g e c a b • fl (part g e c b) := by ext; simp only [Pi.add_apply, Finset.sum_apply]; /-> ⊢ TP g e c a x✝¹ x✝ = ∑ c_1 ∈ range (NL g e), ((-2 * cc (Numerics.lp g e c a) c_1 (lh g e c a)) • fun j x => Cf g e c c_1 a (j + x) * hole g e c (sh g e c a) j) x✝¹ x✝ + ∑ c_1 ∈ range (nch g e c), (WP g e c a c_1 • fl (part g e c c_1)) x✝¹ x✝ -/ rfl
  rw [sum_comm, sum_congr rfl (g := fun l => ctr g (G l) (Xq g e c l)) fun l _ => by
    --> l : ℕ;  x✝ : l ∈ range (nl g e c)
    --> ⊢ ∑ x, (ctr g fun a x_1 b y => ∑ i ∈ ms l, (iN f) ((((TL x) ((Ow g l i) (dl a x_1))) ((Ow g l i) (dl b y))) f)) (Xq g e c l) = (ctr g (G l)) (Xq g e c l)
    rw [← ctr_sum]; congr 2; ext; rw [sum_comm]; /-> ⊢ ∑ y ∈ ms l, ∑ x, (iN f) ((((TL x) ((Ow g l y) (dl x✝³ x✝²))) ((Ow g l y) (dl x✝¹ x✝))) f) = G l x✝³ x✝² x✝¹ x✝ -/ simp only [G, tr_apply, gam_apply, EE_apply, EC_apply, map_sum]]
  --> ⊢ ∑ l ∈ range (nl g e c), (ctr g (G l)) (Xq g e c l) ≤ …
  simp only [xq, map_sub, map_sum, rk, sum_sub_distrib]
  --> ⊢ ∑ x ∈ range (nl g e c), ∑ x_1 ∈ range (npa g e c x), ((tr g (gam f) x) (pa g e c x x_1)) (pa g e c x x_1) - ∑ x ∈ range (nl g e c), ∑ x_1 ∈ range (nch g e c) with lh g e c x_1 = x, ((tr g (gam f) x) (TH g e c x_1)) (fl (hole g e c (sh g e c x_1))) - ∑ x ∈ range (nl g e c), ∑ x_1 ∈ range (nch g e c) with Numerics.lp g e c x_1 = x, ((tr g (gam f) x) (TP g e c x_1)) (fl (part g e c x_1)) ≤ …
  have fib (p : ℕ → ℕ) (h : ∀ a < nch g e c, p a < nl g e c) (T : ℕ → ℕ → ℝ) :
      ∑ l ∈ range (nl g e c), ∑ a ∈ range (nch g e c) with p a = l, T l a = ∑ a ∈ range (nch g e c), T (p a) a := by
    simp only [sum_filter]; rw [sum_comm]; /-> ⊢ (∑ y ∈ range (nch g e c), ∑ x ∈ range (nl g e c), if p y = x then T x y else 0) = ∑ a ∈ range (nch g e c), T (p a) a -/ exact sum_congr rfl fun a ha => by simp [h a (mem_range.1 ha)]
  rw [fib _ fun a h => (F.1 a h).2, fib _ fun a h => (F.1 a h).1, cost, show nrm f.1 = iN f f from (nrm_eq _).symm, add_mul]
  have h1 := sum_nonneg fun L hL => fluctL g f L e c an F (mem_range.1 hL) w
  have h2 := sum_le_sum fun l (_ : l ∈ range (nl g e c)) => sum_le_sum fun k (_ : k ∈ range (npa g e c l)) =>
    show tr g (gam f) l (pa g e c l k) (pa g e c l k) ≤ 2 * deg l * (∑ j ∈ range (nn g), wd g j * tri (pa g e c l k j 0) (pa g e c l k j 1) (pa g e c l k j 0) (pa g e c l k j 1) 1 1) * iN f f by
      rw [tr_apply, ← (int_tri g (pa g e c l k) (pa g e c l k) fun _ _ => 1).2]
      --> ⊢ ∑ m ∈ ms l, ((gam f) ((Ow g l m) (pa g e c l k))) ((Ow g l m) (pa g e c l k)) ≤ (2 * deg l * ∫ (x : ℝ), dg g (pa g e c l k) x * dg g (pa g e c l k) x * dg g (fun x x_1 => 1) x ∂rm g) * (iN f) f
      refine (sum_le_sum fun m hm => (EE_pauli _ f an).trans_eq (by rw [Ow_on g _ _ hm hm, if_pos ⟨rfl, rfl⟩])).trans_eq ?_
      --> ⊢ ∑ i ∈ ms l, 2 * (rip g (pa g e c l k) (pa g e c l k) * 1) * (iN f) f = …
      rw [sum_ms]; simp [rip, dg]; /-> ⊢ deg l * ((2 * ∫ (r : ℝ), li (pa g e c l k (ci g r) 0) (pa g e c l k (ci g r) 1) (ta g r) * li (pa g e c l k (ci g r) 0) (pa g e c l k (ci g r) 1) (ta g r) ∂rm g) * (iN f) f) = (2 * deg l * ∫ (r : ℝ), li (pa g e c l k (ci g r) 0) (pa g e c l k (ci g r) 1) (ta g r) * li (pa g e c l k (ci g r) 0) (pa g e c l k (ci g r) 1) (ta g r) ∂rm g) * (iN f) f -/ ring
  --> h2 : ∑ i ∈ range (nl g e c), ∑ i_1 ∈ range (npa g e c i), ((tr g (gam f) i) (pa g e c i i_1)) (pa g e c i i_1) ≤ ∑ i ∈ range (nl g e c), ∑ i_1 ∈ range (npa g e c i), (2 * deg i * ∑ j ∈ range (nn g), wd g j * tri (pa g e c i i_1 j 0) (pa g e c i i_1 j 1) (pa g e c i i_1 j 0) (pa g e c i i_1 j 1) 1 1) * (iN f) f
  --> ⊢ (long)
  simp only [gh, gp, sum_add_distrib, sum_comm (s := range (NL g e)) (t := range (nch g e c))] at h1
  simp only [sy _ (TH g e c _), sy _ (TP g e c _)]
  simp only [th, tp, map_add, map_sum, map_smul, smul_eq_mul, WH, WP, sum_mul, sum_add_distrib, sum_comm (s := range (NL g e)) (t := range (nch g e c))]
  have sw (l L a) (A B : ℕ → ℝ) := sy l (fun j x => Cf g e c L a (j + x) * A j) (fl B)
  --> sw : ∀ (l L a : ℕ) (A B : ℕ → ℝ), ((tr g (gam f) l) fun j x => Cf g e c L a (j + x) * A j) (fl B) = ((tr g (gam f) l) (fl B)) fun j x => Cf g e c L a (j + x) * A j
  --> ⊢ (long)
  simp only [sw] at h1
  linarith
end Angular

/-! ## The one-body inequality -/

section One
macro "differentiate" : tactic => `(tactic| (apply HasDerivAt.congr_deriv; focus (repeat' with_reducible first
  | exact hasDerivAt_const _ _ | assumption | exact hasDerivAt_id' _ | apply HasDerivAt.fun_add | apply HasDerivAt.fun_sub
  | apply HasDerivAt.fun_mul | apply HasDerivAt.fun_pow | apply HasDerivAt.div_const | apply HasDerivAt.fun_neg)))
lemma ftc_le {a b : ℝ} (hab : a ≤ b) {D : ℝ → ℝ} (hD : LB D) (P P' : ℝ → ℝ) (h : ∀ r, HasDerivAt P (P' r) r) (k : ∀ r, a < r → r < b → P' r ≤ D r) :
    P b - P a ≤ ∫ r in a..b, D r :=
  intervalIntegral.sub_le_integral_of_hasDeriv_right_of_le hab (fun r _ => (h r).continuousAt.continuousWithinAt) (fun r _ => (h r).hasDerivWithinAt)
    ((intervalIntegrable_iff_integrableOn_Icc_of_le hab).1 hD.ii) fun r h => k r h.1 h.2

set_option maxHeartbeats 1000000 in
lemma element_le {R R1 R2 D : ℝ → ℝ} (d0 : ∀ r, HasDerivAt R (R1 r) r) (d1 : ∀ r, HasDerivAt R1 (R2 r) r) (hD : LB D) {a h w0 w1 V0 V1 : ℝ} (hh : 0 < h)
    (s0 : 0 ≤ stiff h w0 V0 V1) (s1 : 0 ≤ stiff h w1 V0 V1)
    (k : ∀ r, a < r → r < a + h → -li w0 w1 ((r - a) / h) / 2 * R r * R2 r + li V0 V1 ((r - a) / h) * R r ^ 2 ≤ D r) (z : ℕ → ℝ) (z0 : z 0 = R a)
    (z1 : z 1 = ∫ r in a..a + h, li 1 0 ((r - a) / h) * R r) (z2 : z 2 = ∫ r in a..a + h, li 0 1 ((r - a) / h) * R r) (z3 : z 3 = R (a + h)) :
    ∑ p ∈ range 4, ∑ q ∈ range 4, z p * element h w0 w1 V0 V1 p q * z q + w0 * R a * R1 a / 2 - w1 * R (a + h) * R1 (a + h) / 2 ≤ ∫ r in a..a + h, D r := by
  have cR : Continuous R := continuous_iff_continuousAt.2 fun r => (d0 r).continuousAt
  have prim (p q) : ∃ M : ℝ → ℝ, (∀ r, HasDerivAt M (li p q ((r - a) / h) * R r) r) ∧ M a = 0 ∧ M (a + h) = ∫ r in a..a + h, li p q ((r - a) / h) * R r :=
    ⟨fun b => ∫ r in a..b, li p q ((r - a) / h) * R r, fun r => (Continuous.integral_hasStrictDerivAt (by unfold li; fun_prop) a r).hasDerivAt, by simp, rfl⟩
  obtain ⟨M, dM, Ma, Mb⟩ := prim 1 0; obtain ⟨N, dN, Na, Nb⟩ := prim 0 1
  --> M : ℝ → ℝ;  dM : ∀ (r : ℝ), HasDerivAt M (li 1 0 ((r - a) / h) * R r) r;  Ma : M a = 0
  --> Mb : M (a + h) = ∫ (r : ℝ) in a..a + h, li 1 0 ((r - a) / h) * R r;  N : ℝ → ℝ
  --> dN : ∀ (r : ℝ), HasDerivAt N (li 0 1 ((r - a) / h) * R r) r;  Na : N a = 0
  --> Nb : N (a + h) = ∫ (r : ℝ) in a..a + h, li 0 1 ((r - a) / h) * R r
  obtain ⟨x, hx⟩ : ∃ x : ℝ → ℝ, ∀ r, (r - a) / h = x r + 1 / 2 := ⟨fun r => (r - a) / h - 1 / 2, by simp⟩
  have ex : x = fun r => (r - a) / h - 1 / 2 := by simp [hx]
  have dx (r) : HasDerivAt x (1 / h) r := ex ▸ (((hasDerivAt_id r).sub_const a).div_const h).sub_const _
  simp only [sum_range_succ, element, pick, stiff] at s0 s1 ⊢
  --> s0 : 0 ≤ (w0 + min (min V0 V1) 0 * h ^ 2) / 2;  s1 : 0 ≤ (w1 + min (min V0 V1) 0 * h ^ 2) / 2
  --> ⊢ (long)
  have v : min (min V0 V1) 0 ≤ V0 ∧ min (min V0 V1) 0 ≤ V1 ∧ min (min V0 V1) 0 ≤ 0 := by simp
  generalize min (min V0 V1) 0 = V at *
  --> V : ℝ;  s0 : 0 ≤ (w0 + V * h ^ 2) / 2;  s1 : 0 ≤ (w1 + V * h ^ 2) / 2;  v : V ≤ V0 ∧ V ≤ V1 ∧ V ≤ 0
  --> ⊢ (long)
  have m0 := le_min s0 s1; have m1 := min_le_left ((w0 + V * h ^ 2) / 2) ((w1 + V * h ^ 2) / 2); have m2 := min_le_right ((w0 + V * h ^ 2) / 2) ((w1 + V * h ^ 2) / 2)
  --> m0 : 0 ≤ min ((w0 + V * h ^ 2) / 2) ((w1 + V * h ^ 2) / 2)
  --> m1 : min ((w0 + V * h ^ 2) / 2) ((w1 + V * h ^ 2) / 2) ≤ (w0 + V * h ^ 2) / 2
  --> m2 : min ((w0 + V * h ^ 2) / 2) ((w1 + V * h ^ 2) / 2) ≤ (w1 + V * h ^ 2) / 2  ⊢ (long)
  generalize min ((w0 + V * h ^ 2) / 2) ((w1 + V * h ^ 2) / 2) = m at *
  --> m : ℝ;  m0 : 0 ≤ m;  m1 : m ≤ (w0 + V * h ^ 2) / 2;  m2 : m ≤ (w1 + V * h ^ 2) / 2  ⊢ (long)
  have key (c d α β γ : ℝ) := ftc_le (a := a) (b := a + h) (by linarith) hD
    (fun r => -(w0 + (w1 - w0) * (x r + 1 / 2)) * R r * R1 r / 2 + (w1 - w0) / (4 * h) * R r ^ 2 + 2 * c * (V0 * M r + V1 * N r)
      - c ^ 2 * h * ((V0 + V1) * x r + (V1 - V0) * x r ^ 2) / 2
      + V * (2 * (M r + N r - c * h * (x r + 1 / 2)) * (R r - c) + (2 * x r + 4 * x r ^ 3) / h * (M r + N r - c * h * (x r + 1 / 2)) ^ 2)
      + 2 / h * ((((w0 + w1) / 2 + (w1 - w0) * x r + V * h ^ 2) / 2 - m) * d + m * (α + β * x r + γ * x r ^ 2)) * R r
      - 2 / h ^ 2 * (((w1 - w0) / 2 * d + m * β) * (M r + N r) + m * γ * (N r - M r))
      - ((((w0 + w1) / 2 + V * h ^ 2) / 2 - m) * d ^ 2 * x r + (w1 - w0) / 4 * d ^ 2 * x r ^ 2
        + m * (α ^ 2 * x r + α * β * x r ^ 2 + (β ^ 2 + 2 * α * γ) / 3 * x r ^ 3 + β * γ / 2 * x r ^ 4 + γ ^ 2 / 5 * x r ^ 5)) / h)
    (fun r => -li w0 w1 (x r + 1 / 2) / 2 * R r * R2 r + li V0 V1 (x r + 1 / 2) * R r ^ 2 - ((li V0 V1 (x r + 1 / 2) - V) * (R r - c) ^ 2
      + (li ((w0 + V * h ^ 2) / 2) ((w1 + V * h ^ 2) / 2) (x r + 1 / 2) - m) * (R1 r - d / h) ^ 2 + m * (R1 r - (α + β * x r + γ * x r ^ 2) / h) ^ 2
      + -V * (h ^ 2 / 2 * (R1 r + 2 * (M r + N r - c * h * (x r + 1 / 2)) / h ^ 2) ^ 2 + (R r - c + (2 * x r + 4 * x r ^ 3) / h * (M r + N r - c * h * (x r + 1 / 2))) ^ 2
        + ((M r + N r - c * h * (x r + 1 / 2)) * x r / h) ^ 2 * (12 - (2 + 4 * x r ^ 2) ^ 2))))
    (fun r => by
      --> c d α β γ r : ℝ  ⊢ (long)
      have := d0 r; have := d1 r; have := dM r; have := dN r; have := dx r
      --> this✝³ : HasDerivAt R (R1 r) r;  this✝² : HasDerivAt R1 (R2 r) r
      --> this✝¹ : HasDerivAt M (li 1 0 ((r - a) / h) * R r) r
      --> this✝ : HasDerivAt N (li 0 1 ((r - a) / h) * R r) r;  this : HasDerivAt x (1 / h) r  ⊢ (long)
      differentiate
      simp only [hx, li, zero_mul, mul_zero, zero_add, add_zero, Nat.cast_ofNat, Nat.reduceSub]; field_simp; ring)
    (fun r h1 h2 => by
      --> c d α β γ r : ℝ;  h1 : a < r;  h2 : r < a + h  ⊢ (long)
      have t : 0 ≤ x r + 1 / 2 ∧ x r + 1 / 2 ≤ 1 := hx r ▸ ⟨div_nonneg (by linarith) hh.le, (div_le_one hh).2 (by linarith)⟩
      have := sub_nonneg.2 (li_lb v.1 v.2.1 t); have := sub_nonneg.2 (li_lb m1 m2 t); have := neg_nonneg.2 v.2.2
      --> this✝¹ : 0 ≤ li V0 V1 (x r + 1 / 2) - V
      --> this✝ : 0 ≤ li ((w0 + V * h ^ 2) / 2) ((w1 + V * h ^ 2) / 2) (x r + 1 / 2) - m;  this : 0 ≤ -V
      --> ⊢ (long)
      have q : x r ^ 2 ≤ 1 / 4 := by linarith [mul_nonneg t.1 (sub_nonneg.2 t.2)]
      have : 0 ≤ 12 - (2 + 4 * x r ^ 2) ^ 2 := by linarith [mul_nonneg (sq_nonneg (x r)) (sub_nonneg.2 q)]
      exact (sub_le_self _ (by positivity)).trans (hx r ▸ k r h1 h2))
  refine le_trans (le_of_eq ?_) (key ((z 1 + z 2) / h) (z 3 - z 0) (z 3 - z 0 - 5 / 2 * (z 3 - z 0 - 6 * (z 2 - z 1) / h))
    (6 * (z 3 + z 0 - 2 * (z 1 + z 2) / h)) (30 * (z 3 - z 0 - 6 * (z 2 - z 1) / h)))
  simp only [Ma, Mb, Na, Nb, ← z0, ← z1, ← z2, ← z3, ex, add_sub_cancel_left, div_self hh.ne', sub_self]
  norm_num; field_simp; ring

variable (g e c : ℕ) [Big g]
def cb : ℝ := if c = 0 then cub g else 0
/-- The weight, and the local potential. -/
def phi (r : ℝ) : ℝ := pl g (wt g e c) r + cb g c * (max r (Rn g) ^ 3 - Rn g ^ 3)
def beyond (r : ℝ) : ℝ := max r (Rn g) ^ 2 - Rn g ^ 2
def Uf (κ r : ℝ) : ℝ := dg g (Ud g e c) r + κ * beyond g r
@[fun_prop] lemma lbPhi : LB (phi g e c) := (lbPl g _).add (.cont (by fun_prop))
@[fun_prop] lemma lbBeyond : LB (beyond g) := .cont (by unfold beyond; /-> ⊢ Continuous fun r => max r (Rn g) ^ 2 - Rn g ^ 2 -/ fun_prop)
@[fun_prop] lemma lbUf (κ) : LB (Uf g e c κ) := by unfold Uf; /-> ⊢ LB fun r => dg g (Ud g e c) r + κ * beyond g r -/ fun_prop
structure OneFacts (κ : ℝ) : Prop where
  c1 : c ≠ 1
  z : 0 ≤ zz (g + e)
  cub : 0 ≤ cb g c
  top : cb g c * Rn g ^ 3 ≤ wt g e c (nn g)
  far : cb g c * (zz (g + e) + 1.5 / Rn g) ≤ κ
  facts : 0 ≤ wt g e c 0 + rr g 1 * (min (Ud g e c 0 0) (Ud g e c 0 1) - wt g e c 0 * (zz (g + e) + 1) ^ 2 / 2) ∧
    zz (g + e) * wt g e c (nn g) / Rn g + 1.5 * cb g c * Rn g ≤ Ud g e c (nn g - 1) 1 ∧
    (∀ l < nl g e c + 1, ∀ j < nn g, ∀ x < 2, j = 0 ∨ 0 ≤ stiff (hh g j) (wt g e c (j + x)) (VV g e c l j 0) (VV g e c l j 1)) ∧
    ∀ l < nl g e c + 1, psd (3 * nn g + 1) (entry g e c l)
def den (κ : ℝ) (l : ℕ) (r F F1 F2 : ℝ) : ℝ :=
  -phi g e c r / 2 * (r * F) * (2 * F1 + r * F2) + (Uf g e c κ r * r ^ 2 - zz (g + e) * phi g e c r * r + l * (l + 1) / 2 * phi g e c r) * F ^ 2
lemma wt_pos (h : c ≠ 1) (j) : 0 < wt g e c j := by rw [wt, if_neg h, ww]; /-> ⊢ 0 < if c = 0 then Real.exp (dlogw g (max j 1)) else 1 -/ split_ifs <;> positivity
lemma phi_ge (h : 0 ≤ cb g c) (r) : pl g (wt g e c) r ≤ phi g e c r :=
  le_add_of_nonneg_right (mul_nonneg h (sub_nonneg.2 (pow_le_pow_left₀ (Rn_pos g).le (le_max_right _ _) _)))
lemma phi_pos (h : c ≠ 1) (k : 0 ≤ cb g c) (r) : 0 ≤ phi g e c r := (li_lb (wt_pos g e c h _).le (wt_pos g e c h _).le (ta01 g r)).trans (phi_ge g e c k r)
variable {g e c}
lemma VV_le {κ} (H : OneFacts g e c κ) (l) {j} (hj : 0 < j) {t r : ℝ} (ht : 0 ≤ t ∧ t ≤ 1) (hr : li (rr g j) (rr g (j + 1)) t = r) :
    li (VV g e c l j 0) (VV g e c l j 1) t ≤ li (Ud g e c j 0) (Ud g e c j 1) t - zz (g + e) * (li (wt g e c j) (wt g e c (j + 1)) t * (1 / r)) +
      l * (l + 1) / 2 * (li (wt g e c j) (wt g e c (j + 1)) t * (1 / r ^ 2)) := by
  have w := li_lb (wt_pos g e c H.c1 j).le (wt_pos g e c H.c1 (j + 1)).le ht
  --> w : 0 ≤ li (wt g e c j) (wt g e c (j + 1)) t
  have p := rr_pos g hj
  --> p : 0 < rr g j
  have r0 : 0 < r := hr ▸ p.trans_le (li_lb le_rfl (rr_le g j.le_succ) ht)
  have m0 : 0 < mid g j := add_pos p (half_pos (hh_pos g j))
  have a := mul_le_mul_of_nonneg_left (li_inv 1 p (rr_pos g j.succ_pos) ht) w
  --> a : li (wt g e c j) (wt g e c (j + 1)) t * (1 / li (rr g j) (rr g j.succ) t ^ 1) ≤ li (wt g e c j) (wt g e c (j + 1)) t * li (1 / rr g j ^ 1) (1 / rr g j.succ ^ 1) t
  simp only [pow_one, Nat.succ_eq_add_one, hr] at a
  --> a : … * (1 / r) ≤ … * li (1 / rr g j) (1 / rr g (j + 1)) t
  have b := mul_le_mul_of_nonneg_left (show li ((3 * mid g j - 2 * rr g j) / mid g j ^ 3) ((3 * mid g j - 2 * rr g (j + 1)) / mid g j ^ 3) t ≤ 1 / r ^ 2 by
    refine le_of_eq_of_le (b := (3 * mid g j - 2 * r) / mid g j ^ 3) (by rw [← hr]; unfold li; ring) ?_
    --> ⊢ (3 * mid g j - 2 * r) / mid g j ^ 3 ≤ 1 / r ^ 2
    rw [div_le_div_iff₀ (by positivity) (by positivity)]; linarith [show 0 ≤ (r - mid g j) ^ 2 * (2 * r + mid g j) by positivity]) w
  --> b : li (wt g e c j) (wt g e c (j + 1)) t * li ((3 * mid g j - 2 * rr g j) / mid g j ^ 3) ((3 * mid g j - 2 * rr g (j + 1)) / mid g j ^ 3) t ≤ li (wt g e c j) (wt g e c (j + 1)) t * (1 / r ^ 2)
  have a := a.trans (sub_le_iff_le_add'.1 (abs_le.1 (li_mul _ _ _ _ ht)).2)
  --> a : … ≤ li (wt g e c j * (1 / rr g j)) (wt g e c (j + 1) * (1 / rr g (j + 1))) t + |(wt g e c (j + 1) - wt g e c j) * (1 / rr g (j + 1) - 1 / rr g j)| / 4
  have b := (sub_le_of_abs_sub_le_left (li_mul _ _ _ _ ht)).trans b
  --> b : li (wt g e c j * …) (wt g e c (j + 1) * …) t - |(wt g e c (j + 1) - wt g e c j) * ((3 * mid g j - 2 * rr g (j + 1)) / mid g j ^ 3 - (3 * mid g j - 2 * rr g j) / mid g j ^ 3)| / 4 ≤ …
  rw [show (3 * mid g j - 2 * rr g (j + 1)) / mid g j ^ 3 - (3 * mid g j - 2 * rr g j) / mid g j ^ 3 = -2 * hh g j / mid g j ^ 3 by rw [rr_succ]; ring] at b
  --> b : … - |(wt g e c (j + 1) - wt g e c j) * (-2 * hh g j / mid g j ^ 3)| / 4 ≤ …
  refine le_trans (le_of_eq ?_) (add_le_add (sub_le_sub_left (mul_le_mul_of_nonneg_left a H.z) _) (mul_le_mul_of_nonneg_left b (by positivity)))
  simp only [VV, li, add_zero]; ring

lemma assemble (l) (z : ℕ → ℝ) : ∑ a ∈ range (3 * nn g + 1), ∑ b ∈ range (3 * nn g + 1), z a * entry g e c l a b * z b =
    ∑ j ∈ range (nn g), ∑ p ∈ range 4, ∑ q ∈ range 4, z (3 * j + p) * loc g e c l j p q * z (3 * j + q) +
    ctr g (fun i x j y => z (3 * i + (x + 1)) * z (3 * j + (y + 1))) (XX g e c l) - 3 / 4 * cb g c * Rn g ^ 2 * z (3 * nn g) ^ 2 := by
  simp only [entry, mul_add, add_mul, mul_sub, sub_mul, sum_add_distrib, sum_sub_distrib]
  refine congrArg₂ _ (congrArg₂ _ ?_ ?_) (by rw [← cb]; simp; /-> ⊢ z (3 * nn g) * (3 / 4 * cb g c * Rn g ^ 2) * z (3 * nn g) = 3 / 4 * cb g c * Rn g ^ 2 * z (3 * nn g) ^ 2 -/ ring)
  --> ⊢ ∑ x ∈ range (3 * nn g + 1), ∑ x_1 ∈ range (3 * nn g + 1), (z x * if x < x_1 + 4 ∧ x_1 < x + 4 then ∑ j ∈ range (nn g), if 3 * j ≤ x ∧ x < 3 * j + 4 then if 3 * j ≤ x_1 ∧ x_1 < 3 * j + 4 then loc g e c l j (x - 3 * j) (x_1 - 3 * j) else 0 else 0 else 0) * z x_1 = …
  · have w (j) (hj : j ∈ range (nn g)) (F : ℕ → ℝ) : ∑ a ∈ range (3 * nn g + 1), (if 3 * j ≤ a ∧ a < 3 * j + 4 then F a else 0) = ∑ p ∈ range 4, F (3 * j + p) := by
      rw [← sum_filter, show {a ∈ range (3 * nn g + 1) | 3 * j ≤ a ∧ a < 3 * j + 4} = Ico (3 * j) (3 * j + 4) by ext; simp at hj ⊢; omega, sum_Ico_eq_sum_range]; /-> ⊢ ∑ k ∈ range (3 * j + 4 - 3 * j), F (3 * j + k) = ∑ p ∈ range 4, F (3 * j + p) -/ simp
    trans ∑ j ∈ range (nn g), ∑ a ∈ range (3 * nn g + 1), ∑ b ∈ range (3 * nn g + 1),
      if 3 * j ≤ a ∧ a < 3 * j + 4 then if 3 * j ≤ b ∧ b < 3 * j + 4 then z a * loc g e c l j (a - 3 * j) (b - 3 * j) * z b else 0 else 0
    --> ⊢ … = ∑ j ∈ range (nn g), ∑ a ∈ range (3 * nn g + 1), ∑ b ∈ range (3 * nn g + 1), if 3 * j ≤ a ∧ a < 3 * j + 4 then if 3 * j ≤ b ∧ b < 3 * j + 4 then z a * loc g e c l j (a - 3 * j) (b - 3 * j) * z b else 0 else 0
    · rw [← sum_comm_cycle]; refine sum_congr rfl fun a _ => sum_congr rfl fun b _ => ?_
      --> a : ℕ;  x✝¹ : a ∈ range (3 * nn g + 1);  b : ℕ;  x✝ : b ∈ range (3 * nn g + 1)
      --> ⊢ (z a * if a < b + 4 ∧ b < a + 4 then ∑ j ∈ range (nn g), if 3 * j ≤ a ∧ a < 3 * j + 4 then if 3 * j ≤ b ∧ b < 3 * j + 4 then … else 0 else 0 else 0) * z b = ∑ z_1 ∈ range (nn g), if 3 * z_1 ≤ a ∧ a < 3 * z_1 + 4 then if 3 * z_1 ≤ b ∧ b < 3 * z_1 + 4 then z a * loc g e c l z_1 (a - 3 * z_1) (b - 3 * z_1) * z b else 0 else 0
      split_ifs with h
      --> h : a < b + 4 ∧ b < a + 4  ⊢ (z a * …) * z b = …
      · simp only [mul_sum, sum_mul, mul_ite, ite_mul, mul_zero, zero_mul]
      --> h : ¬(a < b + 4 ∧ b < a + 4)  ⊢ z a * 0 * z b = …
      · rw [sum_eq_zero fun j _ => by split_ifs <;> first | rfl | omega]; /-> ⊢ z a * 0 * z b = 0 -/ simp
    --> ⊢ (∑ j ∈ range (nn g), ∑ a ∈ range (3 * nn g + 1), ∑ b ∈ range (3 * nn g + 1), if 3 * j ≤ a ∧ a < 3 * j + 4 then if 3 * j ≤ b ∧ b < 3 * j + 4 then z a * loc g e c l j (a - 3 * j) (b - 3 * j) * z b else 0 else 0) = …
    · exact sum_congr rfl fun j hj => by simp only [sum_ite_irrel, sum_const_zero, w j hj, Nat.add_sub_cancel_left]
  --> ⊢ ∑ x ∈ range (3 * nn g + 1), ∑ x_1 ∈ range (3 * nn g + 1), (z x * if x % 3 = 0 then 0 else if x_1 % 3 = 0 then 0 else XX g e c l (x / 3) (x % 3 - 1) (x_1 / 3) (x_1 % 3 - 1)) * z x_1 = …
  · have w (n) (F : ℕ → ℕ → ℝ) : ∑ a ∈ range (3 * n + 1), (if a % 3 = 0 then 0 else F (a / 3) (a % 3 - 1) * z a) = ∑ i ∈ range n, ∑ x ∈ range 2, F i x * z (3 * i + (x + 1)) := by
      induction n with
      --> ⊢ (∑ a ∈ range (3 * 0 + 1), …) = ∑ i ∈ range 0, …
      | zero => simp
      | succ n ih =>
        --> ih : (∑ a ∈ range (3 * n + 1), if a % 3 = 0 then 0 else F (a / 3) (a % 3 - 1) * z a) = ∑ i ∈ range n, ∑ x ∈ range 2, F i x * z (3 * i + (x + 1))
        --> ⊢ (∑ a ∈ range (3 * (n + 1) + 1), …) = ∑ i ∈ range (n + 1), …
        rw [sum_range_succ _ n, ← ih, show 3 * (n + 1) + 1 = 3 * n + 1 + 3 by ring, sum_range_add]
        --> ⊢ ((∑ x ∈ range (3 * n + 1), if x % 3 = 0 then 0 else F (x / 3) (x % 3 - 1) * z x) + ∑ x ∈ range 3, if (3 * n + 1 + x) % 3 = 0 then 0 else F ((3 * n + 1 + x) / 3) ((3 * n + 1 + x) % 3 - 1) * z (3 * n + 1 + x)) = (∑ a ∈ range (3 * n + 1), …) + ∑ x ∈ range 2, F n x * z (3 * n + (x + 1))
        simp [sum_range_succ _ 2, sum_range_succ _ 1, add_assoc, Nat.mul_add_div]
    simp only [ctr_apply, mul_comm (z _) (z _), ← mul_assoc]
    --> ⊢ … = ∑ x ∈ range (nn g), ∑ x_1 ∈ range 2, ∑ x_2 ∈ range (nn g), ∑ x_3 ∈ range 2, XX g e c l x x_1 x_2 x_3 * z (3 * x + (x_1 + 1)) * z (3 * x_2 + (x_3 + 1))
    trans ∑ i ∈ range (nn g), ∑ x ∈ range 2, (∑ j ∈ range (nn g), ∑ y ∈ range 2, XX g e c l i x j y * z (3 * j + (y + 1))) * z (3 * i + (x + 1))
    --> ⊢ … = ∑ i ∈ range (nn g), ∑ x ∈ range 2, (∑ j ∈ range (nn g), ∑ y ∈ range 2, XX g e c l i x j y * z (3 * j + (y + 1))) * z (3 * i + (x + 1))
    · rw [← w]; refine sum_congr rfl fun a _ => ?_
      --> a : ℕ;  x✝ : a ∈ range (3 * nn g + 1)
      --> ⊢ ∑ x ∈ range (3 * nn g + 1), (z a * if a % 3 = 0 then 0 else if x % 3 = 0 then 0 else XX g e c l (a / 3) (a % 3 - 1) (x / 3) (x % 3 - 1)) * z x = if a % 3 = 0 then 0 else (∑ j ∈ range (nn g), ∑ y ∈ range 2, XX g e c l (a / 3) (a % 3 - 1) j y * z (3 * j + (y + 1))) * z a
      split_ifs; simp; rw [← w, sum_mul]; /-> h✝ : ¬a % 3 = 0  ⊢ ∑ x ∈ range (3 * nn g + 1), (z a * …) * z x = ∑ i ∈ range (3 * nn g + 1), (if i % 3 = 0 then 0 else XX g e c l (a / 3) (a % 3 - 1) (i / 3) (i % 3 - 1) * z i) * z a -/ exact sum_congr rfl fun b _ => by split_ifs <;> ring
    --> ⊢ ∑ i ∈ range (nn g), ∑ x ∈ range 2, (∑ j ∈ range (nn g), ∑ y ∈ range 2, XX g e c l i x j y * z (3 * j + (y + 1))) * z (3 * i + (x + 1)) = …
    · simp only [sum_mul]; congr! 4; /-> a✝³ : x✝³ ∈ range (nn g);  a✝² : x✝² ∈ range 2;  a✝¹ : x✝¹ ∈ range (nn g);  a✝ : x✝ ∈ range 2  ⊢ XX g e c l x✝³ x✝² x✝¹ x✝ * z (3 * x✝¹ + (x✝ + 1)) * z (3 * x✝³ + (x✝² + 1)) = XX g e c l x✝³ x✝² x✝¹ x✝ * z (3 * x✝³ + (x✝² + 1)) * z (3 * x✝¹ + (x✝ + 1)) -/ ring

lemma radial {κ} (H : OneFacts g e c κ) {l} (hl : l < nl g e c + 1) {F F1 F2 : ℝ → ℝ} (d0 : ∀ r, HasDerivAt F (F1 r) r) (d1 : ∀ r, HasDerivAt F1 (F2 r) r)
    (c2 : LB F2) {B} (hB : Rn g ≤ B) (FB : F B = 0) : 0 ≤ (∫ r in 0..B, den g e c κ l r (F r) (F1 r) (F2 r)) +
      ctr g (fun i x j y => (∫ r, dg g (dl i x) r * (r * F r) ∂rm g) * ∫ r, dg g (dl j y) r * (r * F r) ∂rm g) (XX g e c l) := by
  have c0 : LB F := .cont (continuous_iff_continuousAt.2 fun r => (d0 r).continuousAt)
  have c1 : LB F1 := .cont (continuous_iff_continuousAt.2 fun r => (d1 r).continuousAt)
  have lb : LB fun r => den g e c κ l r (F r) (F1 r) (F2 r) := by unfold den; /-> ⊢ LB fun r => -phi g e c r / 2 * (r * F r) * (2 * F1 r + r * F2 r) + (Uf g e c κ r * r ^ 2 - zz (g + e) * phi g e c r * r + ↑l * (↑l + 1) / 2 * phi g e c r) * F r ^ 2 -/ fun_prop
  obtain ⟨f1, f2, f3, f4⟩ := H.facts
  --> f1 : 0 ≤ wt g e c 0 + rr g 1 * (min (Ud g e c 0 0) (Ud g e c 0 1) - wt g e c 0 * (zz (g + e) + 1) ^ 2 / 2)
  --> f2 : zz (g + e) * wt g e c (nn g) / Rn g + 1.5 * cb g c * Rn g ≤ Ud g e c (nn g - 1) 1
  --> f3 : ∀ l < nl g e c + 1, ∀ j < nn g, ∀ x < 2, j = 0 ∨ 0 ≤ stiff (hh g j) (wt g e c (j + x)) (VV g e c l j 0) (VV g e c l j 1)
  --> f4 : ∀ l < nl g e c + 1, psd (3 * nn g + 1) (entry g e c l)
  have big := Big.big (g := g); have Rp := Rn_pos g
  --> big : 4 < nn g;  Rp : 0 < Rn g
  let m (j x) := ∫ r, dg g (dl j x) r * (r * F r) ∂rm g
  have hm (j x) (hj : j < nn g) : m j x = if j = 0 then 0 else ∫ r in rr g j..rr g (j + 1), li (dl j x j 0) (dl j x j 1) ((r - rr g j) / hh g j) * (r * F r) := by
    refine (int_cells g (by fun_prop)).trans ((sum_eq_single_of_mem j (mem_range.2 hj) fun i hi k => ?_).trans ?_)
    --> i : ℕ;  hi : i ∈ range (nn g);  k : i ≠ j
    --> ⊢ (if i = 0 then 0 else ∫ (r : ℝ) in rr g i..rr g (i + 1), dg g (dl j x) r * (r * F r)) = 0
    · rw [int_cell g (mem_range.1 hi) (G := fun _ => 0) fun r a _ => by simp [dg, a, dl, k]]; /-> ⊢ (if i = 0 then 0 else ∫ (r : ℝ) in rr g i..rr g (i + 1), 0) = 0 -/ simp
    --> ⊢ (if j = 0 then 0 else ∫ (r : ℝ) in rr g j..rr g (j + 1), dg g (dl j x) r * (r * F r)) = …
    · congr 1; /-> ⊢ ∫ (r : ℝ) in rr g j..rr g (j + 1), dg g (dl j x) r * (r * F r) = ∫ (r : ℝ) in rr g j..rr g (j + 1), li (dl j x j 0) (dl j x j 1) ((r - rr g j) / hh g j) * (r * F r) -/ exact int_cell g hj fun r a b => by rw [dg, a, b]
  obtain ⟨z, z0, z1⟩ : ∃ z : ℕ → ℝ, (∀ j, z (3 * j) = rr g j * F (rr g j)) ∧ ∀ j, ∀ x < 2, z (3 * j + (x + 1)) = m j x :=
    ⟨fun a => if a % 3 = 0 then rr g (a / 3) * F (rr g (a / 3)) else m (a / 3) (a % 3 - 1), by simp, fun j x h => by interval_cases x <;> simp [Nat.mul_add_div]⟩
  have z3 (j) : z (3 * j + 3) = _ := z0 (j + 1)
  --> z3 : ∀ (j : ℕ), z (3 * j + 3) = rr g (j + 1) * F (rr g (j + 1))
  let b (j) := wt g e c j * (rr g j * F (rr g j)) * (F (rr g j) + rr g j * F1 (rr g j)) / 2
  have cells (j) (hj : j ∈ range (nn g)) : ∑ p ∈ range 4, ∑ q ∈ range 4, z (3 * j + p) * loc g e c l j p q * z (3 * j + q) - (b (j + 1) - b j) ≤
      ∫ r in rr g j..rr g (j + 1), den g e c κ l r (F r) (F1 r) (F2 r) := by
    rw [mem_range] at hj
    --> hj : j < nn g
    have inn (r) (h : rr g j < r) (k : r < rr g (j + 1)) : phi g e c r = li (wt g e c j) (wt g e c (j + 1)) (ta g r) ∧ Uf g e c κ r = li (Ud g e c j 0) (Ud g e c j 1) (ta g r) := by
      simp [phi, Uf, beyond, pl, dg, (cell g hj h.le k).1, show r ≤ Rn g from k.le.trans (rr_le g hj)]
    obtain rfl | j0 := Nat.eq_zero_or_pos j
    --> hj : 0 < nn g
    --> inn : ∀ (r : ℝ), rr g 0 < r → r < rr g (0 + 1) → phi g e c r = li (wt g e c 0) (wt g e c (0 + 1)) (ta g r) ∧ Uf g e c κ r = li (Ud g e c 0 0) (Ud g e c 0 1) (ta g r)
    --> ⊢ ∑ p ∈ range 4, ∑ q ∈ range 4, z (3 * 0 + p) * loc g e c l 0 p q * z (3 * 0 + q) - (b (0 + 1) - b 0) ≤ ∫ (r : ℝ) in rr g 0..rr g (0 + 1), den g e c κ l r (F r) (F1 r) (F2 r)
    · have w1 : wt g e c 1 = wt g e c 0 := by simp [wt, ww, H.c1]
      have wp := wt_pos g e c H.c1 0
      --> wp : 0 < wt g e c 0
      refine le_trans (le_of_eq ?_) (ftc_le (rr_le g (by omega)) lb (fun r => -wt g e c 0 / 2 * r ^ 2 * F r * (F1 r + (zz (g + e) + 1) * F r))
        (fun r => -wt g e c 0 / 2 * (r * F r * (2 * F1 r + r * F2 r) + (r * (F1 r + (zz (g + e) + 1) * F r)) ^ 2 + (2 * (zz (g + e) + 1) * r - (zz (g + e) + 1) ^ 2 * r ^ 2) * F r ^ 2))
        (fun r => by have := d0 r; have := d1 r; differentiate; norm_num; ring) fun r h k => ?_)
      --> ⊢ … = -wt g e c 0 / 2 * rr g (0 + 1) ^ 2 * F (rr g (0 + 1)) * (F1 (rr g (0 + 1)) + (zz (g + e) + 1) * F (rr g (0 + 1))) - -wt g e c 0 / 2 * rr g 0 ^ 2 * F (rr g 0) * (F1 (rr g 0) + (zz (g + e) + 1) * F (rr g 0))
      · have := rr_pos g one_pos
        --> this : 0 < rr g 1
        simp only [sum_range_succ, loc, z1 0 0 two_pos, z1 0 1 one_lt_two, z3, hm _ _ hj, b]; simp [w1, show z 0 = _ from z0 0]; field_simp; /-> ⊢ F (rr g 1) * (F (rr g 1) * (1 - rr g 1 * (zz (g + e) + 1)) - (F (rr g 1) + rr g 1 * F1 (rr g 1))) = -(rr g 1 * F (rr g 1) * (F1 (rr g 1) + F (rr g 1) * (zz (g + e) + 1))) -/ ring
      --> r : ℝ;  h : rr g 0 < r;  k : r < rr g (0 + 1)
      --> ⊢ -wt g e c 0 / 2 * (r * F r * (2 * F1 r + r * F2 r) + (r * (F1 r + (zz (g + e) + 1) * F r)) ^ 2 + (2 * (zz (g + e) + 1) * r - (zz (g + e) + 1) ^ 2 * r ^ 2) * F r ^ 2) ≤ den g e c κ l r (F r) (F1 r) (F2 r)
      · have u := li_lb (min_le_left (Ud g e c 0 0) (Ud g e c 0 1)) (min_le_right _ _) (ta01 g r)
        --> u : min (Ud g e c 0 0) (Ud g e c 0 1) ≤ li (Ud g e c 0 0) (Ud g e c 0 1) (ta g r)
        simp only [den, inn r h k, zero_add, w1, li_same]; rw [rr_zero] at h; rw [zero_add] at k
        --> h : 0 < r;  k : r < rr g 1
        --> ⊢ … ≤ -wt g e c 0 / 2 * (r * F r) * (2 * F1 r + r * F2 r) + (li (Ud g e c 0 0) (Ud g e c 0 1) (ta g r) * r ^ 2 - zz (g + e) * wt g e c 0 * r + ↑l * (↑l + 1) / 2 * wt g e c 0) * F r ^ 2
        generalize li (Ud g e c 0 0) (Ud g e c 0 1) (ta g r) = U at *
        --> U : ℝ;  u : min (Ud g e c 0 0) (Ud g e c 0 1) ≤ U
        --> ⊢ … ≤ … + (U * r ^ 2 - zz (g + e) * wt g e c 0 * r + ↑l * (↑l + 1) / 2 * wt g e c 0) * F r ^ 2
        have : 0 ≤ wt g e c 0 + r * (U - wt g e c 0 * (zz (g + e) + 1) ^ 2 / 2) := by
          generalize wt g e c 0 * (zz (g + e) + 1) ^ 2 / 2 = y at f1 ⊢; clear * - f1 u h k wp
          --> y : ℝ;  f1 : 0 ≤ wt g e c 0 + rr g 1 * (min (Ud g e c 0 0) (Ud g e c 0 1) - y)
          --> ⊢ 0 ≤ wt g e c 0 + r * (U - y)
          obtain q | q := le_total y U <;> nlinarith
        linarith [mul_nonneg this (show 0 ≤ r * F r ^ 2 by positivity), show 0 ≤ wt g e c 0 * ((r * (F1 r + (zz (g + e) + 1) * F r)) ^ 2 + l * (l + 1) * F r ^ 2) by positivity]
    --> j0 : j > 0
    have := element_le (R := fun r => r * F r) (R1 := fun r => F r + r * F1 r) (R2 := fun r => 2 * F1 r + r * F2 r) (a := rr g j)
      (fun r => by have := d0 r; differentiate; ring) (fun r => by have := d0 r; have := d1 r; differentiate; ring) lb (hh_pos g j)
      ((f3 l hl j hj 0 two_pos).resolve_left j0.ne') ((f3 l hl j hj 1 one_lt_two).resolve_left j0.ne') (fun r h k => by
        --> r : ℝ;  h : rr g j < r;  k : r < rr g j + hh g j
        --> ⊢ -li (wt g e c (j + 0)) (wt g e c (j + 1)) ((r - rr g j) / hh g j) / 2 * (r * F r) * (2 * F1 r + r * F2 r) + li (VV g e c l j 0) (VV g e c l j 1) ((r - rr g j) / hh g j) * (r * F r) ^ 2 ≤ den g e c κ l r (F r) (F1 r) (F2 r)
        rw [← rr_succ] at k
        --> k : r < rr g (j + 1)
        have := (rr_nonneg g j).trans_lt h
        --> this : 0 < r
        rw [← (cell g hj h.le k).2]; grw [VV_le H l j0 (ta01 g r) ((cell g hj h.le k).1 ▸ pl_rr g this.le (k.le.trans (rr_le g hj)))]
        --> ⊢ -li (wt g e c (j + 0)) (wt g e c (j + 1)) (ta g r) / 2 * (r * F r) * (2 * F1 r + r * F2 r) + (li (Ud g e c j 0) (Ud g e c j 1) (ta g r) - zz (g + e) * (li (wt g e c j) (wt g e c (j + 1)) (ta g r) * (1 / r)) + ↑l * (↑l + 1) / 2 * (li (wt g e c j) (wt g e c (j + 1)) (ta g r) * (1 / r ^ 2))) * (r * F r) ^ 2 ≤ den g e c κ l r (F r) (F1 r) (F2 r)
        apply le_of_eq; simp only [den, inn r h k, add_zero]; field_simp)
      (fun p => z (3 * j + p)) (z0 j) (by simp [z1 j 0, hm _ _ hj, j0.ne', dl, rr_succ]) (by simp [z1 j 1, hm _ _ hj, j0.ne', dl, rr_succ]) (by simp [z3, rr_succ])
    simp only [loc, j0.ne', if_false, b, rr_succ, add_zero] at this ⊢; linarith
  have h1 := sum_le_sum cells
  --> h1 : ∑ i ∈ range (nn g), (∑ p ∈ range 4, ∑ q ∈ range 4, z (3 * i + p) * loc g e c l i p q * z (3 * i + q) - (b (i + 1) - b i)) ≤ ∑ i ∈ range (nn g), ∫ (r : ℝ) in rr g i..rr g (i + 1), den g e c κ l r (F r) (F1 r) (F2 r)
  rw [intervalIntegral.sum_integral_adjacent_intervals fun _ _ => lb.ii, sum_sub_distrib, sum_range_sub] at h1
  --> h1 : ∑ x ∈ range (nn g), ∑ p ∈ range 4, ∑ q ∈ range 4, z (3 * x + p) * loc g e c l x p q * z (3 * x + q) - (b (nn g) - b 0) ≤ ∫ (x : ℝ) in rr g 0..rr g (nn g), den g e c κ l x (F x) (F1 x) (F2 x)
  have h2 := ftc_le hB lb (fun r => -(wt g e c (nn g) + cb g c * (r ^ 3 - Rn g ^ 3)) * (r * F r) * (F r + r * F1 r) / 2 + 3 / 4 * cb g c * r ^ 2 * (r * F r) ^ 2)
    (fun r => -(wt g e c (nn g) + cb g c * (r ^ 3 - Rn g ^ 3)) / 2 * (r * F r * (2 * F1 r + r * F2 r) + (F r + r * F1 r) ^ 2) + 3 / 2 * cb g c * r ^ 3 * F r ^ 2)
    (fun r => by have := d0 r; have := d1 r; differentiate; norm_num; ring) fun r h _ => by
      --> r : ℝ;  h : Rn g < r;  x✝ : r < B
      --> ⊢ -(wt g e c (nn g) + cb g c * (r ^ 3 - Rn g ^ 3)) / 2 * (r * F r * (2 * F1 r + r * F2 r) + (F r + r * F1 r) ^ 2) + 3 / 2 * cb g c * r ^ 3 * F r ^ 2 ≤ den g e c κ l r (F r) (F1 r) (F2 r)
      have p := mul_nonneg (phi_pos g e c H.c1 H.cub r) (show 0 ≤ (F r + r * F1 r) ^ 2 + l * (l + 1) * F r ^ 2 by positivity)
      --> p : 0 ≤ phi g e c r * ((F r + r * F1 r) ^ 2 + ↑l * (↑l + 1) * F r ^ 2)
      have u : zz (g + e) * phi g e c r + 3 / 2 * cb g c * r ^ 2 ≤ Uf g e c κ r * r := by
        have := H.z; have := H.cub; have := wt_pos g e c H.c1 (nn g); have := Rp.trans h
        --> this✝² : 0 ≤ zz (g + e);  this✝¹ : 0 ≤ cb g c;  this✝ : 0 < wt g e c (nn g);  this : 0 < r
        have : 0 ≤ r ^ 2 - Rn g ^ 2 := sub_nonneg.2 (by gcongr)
        simp only [Uf, phi, beyond, pl_out g _ h.le, dg, li, (ci_out g h.le).2, Nat.eq_sub_of_add_eq (ci_out g h.le).1, max_eq_left h.le, mul_one, add_sub_cancel]
        --> ⊢ zz (g + e) * (wt g e c (nn g) + cb g c * (r ^ 3 - Rn g ^ 3)) + 3 / 2 * cb g c * r ^ 2 ≤ (Ud g e c (nn g - 1) 1 + κ * (r ^ 2 - Rn g ^ 2)) * r
        grw [← f2, ← H.far]
        --> ⊢ … ≤ (zz (g + e) * wt g e c (nn g) / Rn g + 1.5 * cb g c * Rn g + cb g c * (zz (g + e) + 1.5 / Rn g) * (r ^ 2 - Rn g ^ 2)) * r
        obtain ⟨t, ht, rfl⟩ := exists_pos_add_of_lt' h
        --> t : ℝ;  ht : 0 < t;  h : Rn g < Rn g + t;  x✝ : Rn g + t < B
        --> p : 0 ≤ phi g e c (Rn g + t) * ((F (Rn g + t) + (Rn g + t) * F1 (Rn g + t)) ^ 2 + ↑l * (↑l + 1) * F (Rn g + t) ^ 2)
        --> this✝ : 0 < Rn g + t;  this : 0 ≤ (Rn g + t) ^ 2 - Rn g ^ 2
        --> ⊢ zz (g + e) * (wt g e c (nn g) + cb g c * ((Rn g + t) ^ 3 - Rn g ^ 3)) + 3 / 2 * cb g c * (Rn g + t) ^ 2 ≤ (… + cb g c * (zz (g + e) + 1.5 / Rn g) * ((Rn g + t) ^ 2 - Rn g ^ 2)) * (Rn g + t)
        rw [← sub_nonneg]; refine le_of_le_of_eq (b := zz (g + e) * t * (wt g e c (nn g) - cb g c * Rn g ^ 3) / Rn g + 3 / 2 * cb g c * t * (Rn g + t) ^ 2 / Rn g) ?_ (by field_simp; /-> ⊢ t * (zz (g + e) * (wt g e c (nn g) - cb g c * Rn g ^ 3) * 2 + cb g c * 3 * (Rn g + t) ^ 2) = 2 * (Rn g + t) * (zz (g + e) * wt g e c (nn g) + cb g c * Rn g ^ 2 * 1.5 + cb g c * (zz (g + e) * Rn g + 1.5) * ((Rn g + t) ^ 2 - Rn g ^ 2)) - Rn g * (zz (g + e) * 2 * … + cb g c * 3 * (Rn g + t) ^ 2) -/ ring)
        --> ⊢ 0 ≤ zz (g + e) * t * (wt g e c (nn g) - cb g c * Rn g ^ 3) / Rn g + 3 / 2 * cb g c * t * (Rn g + t) ^ 2 / Rn g
        have := sub_nonneg.2 H.top; /-> this : 0 ≤ wt g e c (nn g) - cb g c * Rn g ^ 3 -/ positivity
      have u := mul_le_mul_of_nonneg_right u (mul_nonneg (Rp.trans h).le (sq_nonneg (F r)))
      --> u : (zz (g + e) * phi g e c r + 3 / 2 * cb g c * r ^ 2) * (r * F r ^ 2) ≤ Uf g e c κ r * r * (r * F r ^ 2)
      simp only [den, phi, pl_out g _ h.le, max_eq_left h.le] at p u ⊢; linarith
  --> h2 : -(wt g e c (nn g) + cb g c * (B ^ 3 - Rn g ^ 3)) * (B * F B) * (F B + B * F1 B) / 2 + 3 / 4 * cb g c * B ^ 2 * (B * F B) ^ 2 - (-(wt g e c (nn g) + cb g c * (Rn g ^ 3 - Rn g ^ 3)) * (Rn g * F (Rn g)) * (F (Rn g) + Rn g * F1 (Rn g)) / 2 + 3 / 4 * cb g c * Rn g ^ 2 * (Rn g * F (Rn g)) ^ 2) ≤ ∫ (r : ℝ) in Rn g..B, den g e c κ l r (F r) (F1 r) (F2 r)
  have h3 := f4 l hl z
  rw [assemble, z0] at h3
  --> h3 : 0 ≤ ∑ j ∈ range (nn g), ∑ p ∈ range 4, ∑ q ∈ range 4, z (3 * j + p) * loc g e c l j p q * z (3 * j + q) + (ctr g fun i x j y => z (3 * i + (x + 1)) * z (3 * j + (y + 1))) (XX g e c l) - 3 / 4 * cb g c * Rn g ^ 2 * (rr g (nn g) * F (rr g (nn g))) ^ 2
  rw [← intervalIntegral.integral_add_adjacent_intervals (b := Rn g) lb.ii lb.ii]
  --> ⊢ 0 ≤ ((∫ (x : ℝ) in 0..Rn g, den g e c κ l x (F x) (F1 x) (F2 x)) + ∫ (x : ℝ) in Rn g..B, den g e c κ l x (F x) (F1 x) (F2 x)) + …
  simp only [ctr_apply, sum_range_succ _ 1, sum_range_one, z1 _ 0 two_pos, z1 _ 1 one_lt_two, m] at h3 ⊢
  simp only [b, rr_zero, FB, Rn] at h1 h2 h3 ⊢; /-> h1 : … - (wt g e c (nn g) * (rr g (nn g) * F (rr g (nn g))) * (F (rr g (nn g)) + rr g (nn g) * F1 (rr g (nn g))) / 2 - wt g e c 0 * (0 * F 0) * (F 0 + 0 * F1 0) / 2) ≤ ∫ (x : ℝ) in 0..rr g (nn g), den g e c κ l x (F x) (F1 x) (F2 x)  ⊢ (long) -/ linarith

lemma ray_deriv {f : Space → ℝ} (h : Sm f) (w r) : HasDerivAt (fun r : ℝ => f (r • w)) (∑ k, w k * Dv (bv k) f (r • w)) r := by
  rw [← Dv_sum]; /-> ⊢ HasDerivAt (fun r => f (r • w)) (Dv w f (r • w)) r -/ simpa using Dv_line h 0 w r
lemma L2_ray {f : Space → ℝ} (h : Sm f) (r : ℝ) (w) : L2 f (r • w) = L2 (fun w => f (r • w)) w := by
  have ro {f : Space → ℝ} (h : Sm f) (k) : Ro k (fun w => f (r • w)) = fun w => Ro k f (r • w) := by
    have d (v) := Dv_comp h (A := fun w : Space => r • w) (by fun_prop) (v := v) (w := r • v) fun _ _ => by module
    --> d : ∀ (v : Space), (Dv v fun x => f (r • x)) = fun x => Dv (r • v) f (r • x)
    ext w; simp only [Ro, d]; simp [Dv];  /-> ⊢ w.ofLp (k + 1) * (r * (fderiv ℝ f (r • w)) (bv (k + 2))) - w.ofLp (k + 2) * (r * (fderiv ℝ f (r • w)) (bv (k + 1))) = r * w.ofLp (k + 1) * (fderiv ℝ f (r • w)) (bv (k + 2)) - r * w.ofLp (k + 2) * (fderiv ℝ f (r • w)) (bv (k + 1)) -/ ring
  simp only [L2, ro h, ro (smRo h _)]

theorem onebody {κ} (H : OneFacts g e c κ) {f : Space → ℝ} (hf : Tst f) :
    0 ≤ (∫ x, phi g e c ‖x‖ * f x * h1 (zz (g + e)) f x + f x ^ 2 * Uf g e c κ ‖x‖) + ∑ l ∈ range (nl g e c), ctr g (Gam g f l) (XX g e c l) := by
  obtain ⟨B0, h0⟩ := hf.supp
  --> B0 : ℝ;  h0 : ∀ (x : Space), f x ≠ 0 → ‖x‖ ≤ B0
  obtain ⟨B, B1, B2⟩ := ((eventually_gt_atTop B0).and (eventually_ge_atTop (Rn g))).exists
  --> B : ℝ;  B1 : B0 < B;  B2 : Rn g ≤ B
  have Bp := (Rn_pos g).trans_le B2
  --> Bp : 0 < B
  have fB (w : Space) (hw : ‖w‖ = 1) : f (B • w) = 0 := by by_contra k; /-> k : ¬f (B • w) = 0  ⊢ False -/ linarith [norm_ray Bp hw ▸ h0 _ k]
  let G0 (r : ℝ) (w : Space) := f (r • w)
  let G1 (r : ℝ) (w : Space) := ∑ k, w k * Dv (bv k) f (r • w)
  let G2 (r : ℝ) (w : Space) := ∑ k, w k * ∑ j, w j * Dv (bv j) (Dv (bv k) f) (r • w)
  have ray : Sm fun p : ℝ × Space => p.1 • p.2 := by fun_prop
  have sc (k) : Sm fun p : ℝ × Space => p.2 k := (smCo k).comp contDiff_snd
  have s0 : Sm fun p : ℝ × Space => G0 p.1 p.2 := hf.1.comp ray
  have s1 : Sm fun p : ℝ × Space => G1 p.1 p.2 := .sum fun k _ => (sc k).mul ((smDv hf.1 _).comp ray)
  have s2 : Sm fun p : ℝ × Space => G2 p.1 p.2 := .sum fun k _ => (sc k).mul (.sum fun j _ => (sc j).mul ((smDv (smDv hf.1 _) _).comp ray))
  have dr := @ray_deriv
  --> dr : ∀ {f : Space → ℝ}, ContDiff ℝ (↑⊤) f → ∀ (w : Space) (r : ℝ), HasDerivAt (fun r => f (r • w)) (∑ k, w.ofLp k * Dv (bv k) f (r • w)) r
  have d0 (w r) : HasDerivAt (G0 · w) (G1 r w) r := dr hf.1 w r
  have d1 (w r) : HasDerivAt (G1 · w) (G2 r w) r := .fun_sum fun k _ => (dr (smDv hf.1 _) w r).const_mul _
  have pr {G : ℝ → Space → ℝ} (h : Sm fun p : ℝ × Space => G p.1 p.2) (p : Σ _ : ℕ, ℕ) := param (lbY p.1 p.2).si (ae_sph.mono fun _ h _ => h.le) h
  --> pr : ∀ {G : ℝ → Space → ℝ}, (ContDiff ℝ ↑⊤ fun p => G p.1 p.2) → ∀ (p : (_ : ℕ) × ℕ), (ContDiff ℝ ↑⊤ fun x => ∫ (y : Space), YY p.fst p.snd y * G x y ∂sph) ∧ ∀ (v x : ℝ), Dv v (fun x => ∫ (y : Space), YY p.fst p.snd y * G x y ∂sph) x = ∫ (y : Space), YY p.fst p.snd y * Dv v (fun x => G x y) x ∂sph
  have lc {G : ℝ → Space → ℝ} (h : Sm fun p : ℝ × Space => G p.1 p.2) (p) : LB fun r => co (G r) p := smLB (pr h p).1
  have dc {G G' : ℝ → Space → ℝ} (h : Sm fun p : ℝ × Space => G p.1 p.2) (d : ∀ w r, HasDerivAt (G · w) (G' r w) r) (p r) :
      HasDerivAt (fun r => co (G r) p) (co (G' r) p) r :=
    (smd (pr h p).1 r).hasDerivAt.congr_deriv (((pr h p).2 1 r).trans (sph_congr fun w _ => congrArg _ (d w r).deriv))
  let Q (G : ℝ → Space → ℝ) (r w) := G r w - ∑ p ∈ Ix (nl g e c), co (G r) p * YY p.1 p.2 w
  have lq {G : ℝ → Space → ℝ} (h : Sm fun p : ℝ × Space => G p.1 p.2) : LB fun p : ℝ × Space => Q G p.1 p.2 :=
    (smLB h).sub (.sum _ fun p => ((lc h p).comp LB.id.fst).mul (by fun_prop))
  have ld {α : Type} [NormedAddCommGroup α] [MeasurableSpace α] (l) {r a b d : α → ℝ} (_ : LB r) (_ : LB a) (_ : LB b) (_ : LB d) :
    LB fun x => den g e c κ l (r x) (a x) (b x) (d x) := by unfold den; /-> ⊢ LB fun x => -phi g e c (r x) / 2 * (r x * a x) * (2 * b x + r x * d x) + (Uf g e c κ (r x) * r x ^ 2 - zz (g + e) * phi g e c (r x) * r x + ↑l * (↑l + 1) / 2 * phi g e c (r x)) * a x ^ 2 -/ fun_prop
  obtain ⟨e1, i1⟩ := swapS (G := fun r w => den g e c κ (nl g e c) r (Q G0 r w) (Q G1 r w) (Q G2 r w)) (ld _ LB.id.fst (lq s0) (lq s1) (lq s2)) Bp.le
  --> e1 : ∫ (r : ℝ) in 0..B, ∫ (w : Space), den g e c κ (nl g e c) r (Q G0 r w) (Q G1 r w) (Q G2 r w) ∂sph = ∫ (w : Space), ∫ (r : ℝ) in 0..B, den g e c κ (nl g e c) r (Q G0 r w) (Q G1 r w) (Q G2 r w) ∂sph
  --> i1 : IntervalIntegrable (fun r => ∫ (w : Space), den g e c κ (nl g e c) r (Q G0 r w) (Q G1 r w) (Q G2 r w) ∂sph) volume 0 B
  have cB (p) : co (G0 B) p = 0 := (sph_congr fun w hw => mul_eq_zero_of_right _ (fB w hw)).trans (integral_zero _ _)
  have p1 := e1.ge.trans' (integral_nonneg_of_ae (ae_sph.mono fun w hw => by
    --> w : Space;  hw : ‖w‖ = 1
    --> ⊢ 0 w ≤ (fun w => ∫ (r : ℝ) in 0..B, den g e c κ (nl g e c) r (Q G0 r w) (Q G1 r w) (Q G2 r w)) w
    have := radial H (lt_add_one _) (F := (Q G0 · w)) (F1 := (Q G1 · w)) (F2 := (Q G2 · w)) (fun r => (d0 w r).sub (.fun_sum fun p _ => (dc s0 d0 p r).mul_const _))
      (fun r => (d1 w r).sub (.fun_sum fun p _ => (dc s1 d1 p r).mul_const _)) ((lq s2).comp (LB.id.prodMk (.const w))) B2 (by simp only [Q, cB]; /-> ⊢ G0 B w - ∑ x ∈ Ix (nl g e c), 0 * YY x.fst x.snd w = 0 -/ simpa using fB w hw)
    --> this : 0 ≤ (∫ (r : ℝ) in 0..B, den g e c κ (nl g e c) r (Q G0 r w) (Q G1 r w) (Q G2 r w)) + (ctr g fun i x j y => (∫ (r : ℝ), dg g (dl i x) r * (r * Q G0 r w) ∂rm g) * ∫ (r : ℝ), dg g (dl j y) r * (r * Q G0 r w) ∂rm g) (XX g e c (nl g e c))
    simpa [ctr_apply, XX] using this))
  --> p1 : 0 ≤ ∫ (r : ℝ) in 0..B, ∫ (w : Space), den g e c κ (nl g e c) r (Q G0 r w) (Q G1 r w) (Q G2 r w) ∂sph
  have p2 := sum_nonneg fun p (hp : p ∈ Ix (nl g e c)) => radial H (Nat.lt_succ_of_lt (mem_range.1 (mem_sigma.1 hp).1)) (dc s0 d0 p) (dc s1 d1 p) (lc s2 p) B2 (cB p)
  --> p2 : 0 ≤ ∑ i ∈ Ix (nl g e c), ((∫ (r : ℝ) in 0..B, den g e c κ i.fst r (co (G0 r) i) (co (G1 r) i) (co (G2 r) i)) + (ctr g fun i_1 x j y => (∫ (r : ℝ), dg g (dl i_1 x) r * (r * co (G0 r) i) ∂rm g) * ∫ (r : ℝ), dg g (dl j y) r * (r * co (G0 r) i) ∂rm g) (XX g e c i.fst))
  have i2 (p : Σ _ : ℕ, ℕ) := ld p.1 LB.id (lc s0 p) (lc s1 p) (lc s2 p)
  --> i2 : ∀ (p : (_ : ℕ) × ℕ), LB fun x => den g e c κ p.fst x (co (G0 x) p) (co (G1 x) p) (co (G2 x) p)
  refine (add_nonneg p1 p2).trans ?_
  --> ⊢ (∫ (r : ℝ) in 0..B, ∫ (w : Space), den g e c κ (nl g e c) r (Q G0 r w) (Q G1 r w) (Q G2 r w) ∂sph) + ∑ i ∈ Ix (nl g e c), ((∫ (r : ℝ) in 0..B, den g e c κ i.fst r (co (G0 r) i) (co (G1 r) i) (co (G2 r) i)) + (ctr g fun i_1 x j y => (∫ (r : ℝ), dg g (dl i_1 x) r * (r * co (G0 r) i) ∂rm g) * ∫ (r : ℝ), dg g (dl j y) r * (r * co (G0 r) i) ∂rm g) (XX g e c i.fst)) ≤ …
  rw [sum_add_distrib, ← add_assoc, ← intervalIntegral.integral_finset_sum fun p _ => (i2 p).ii, ← intervalIntegral.integral_add i1 (LB.sum _ i2).ii]
  --> ⊢ (∫ (x : ℝ) in 0..B, ∫ (w : Space), den g e c κ (nl g e c) x (Q G0 x w) (Q G1 x w) (Q G2 x w) ∂sph + ∑ i ∈ Ix (nl g e c), den g e c κ i.fst x (co (G0 x) i) (co (G1 x) i) (co (G2 x) i)) + ∑ x ∈ Ix (nl g e c), (ctr g fun i x_1 j y => (∫ (r : ℝ), dg g (dl i x_1) r * (r * co (G0 r) x) ∂rm g) * ∫ (r : ℝ), dg g (dl j y) r * (r * co (G0 r) x) ∂rm g) (XX g e c x.fst) ≤ …
  refine add_le_add ?_ (le_of_eq ?_)
  swap
  --> ⊢ ∑ x ∈ Ix (nl g e c), (ctr g fun i x_1 j y => (∫ (r : ℝ), dg g (dl i x_1) r * (r * co (G0 r) x) ∂rm g) * ∫ (r : ℝ), dg g (dl j y) r * (r * co (G0 r) x) ∂rm g) (XX g e c x.fst) = ∑ l ∈ range (nl g e c), (ctr g (Gam g f l)) (XX g e c l)
  · unfold Gam; simp only [Ix, sum_sigma, ctr_sum, ob_int g (lbDg g _) (lbY _ _) hf.bm.1]; rfl
  --> ⊢ ∫ (x : ℝ) in 0..B, … ≤ ∫ (x : Space), …
  let G (r w) := den g e c κ 0 r (G0 r w) (G1 r w) (G2 r w) + phi g e c r / 2 * (G0 r w * L2 f (r • w))
  rw [polarB (G := G) (by exact (int_h1 (hf.bm.lmul (by fun_prop)) hf.1 _).add (hf.bm.sq.mul (by fun_prop)).int) le_rfl Bp.le
    (fun x h => ⟨norm_nonneg _, (h0 x fun k => h (by simp [k])).trans B1.le⟩) fun r w hr hw => by
      --> r : ℝ;  w : Space;  hr : 0 < r;  hw : ‖w‖ = 1
      --> ⊢ r ^ 2 * (phi g e c ‖r • w‖ * f (r • w) * h1 (zz (g + e)) f (r • w) + f (r • w) ^ 2 * Uf g e c κ ‖r • w‖) = G r w
      simp only [G, den, G0, G1, G2, h1, L2_eq hf.1, norm_ray hr hw, Eu, Fin.sum_univ_three, PiLp.smul_apply, smul_eq_mul]; field_simp; push_cast; ring]
  --> ⊢ … ≤ ∫ (r : ℝ) in 0..B, ∫ (w : Space), G r w ∂sph
  refine intervalIntegral.integral_mono Bp.le (i1.add (LB.sum _ i2).ii) (swapS (G := G) ((ld 0 LB.id.fst (smLB s0) (smLB s1) (smLB s2)).add
    (.mul (by fun_prop) (smLB (s0.mul ((smL2 hf.1).comp ray))))) Bp.le).2 fun r => ?_
  --> r : ℝ
  --> ⊢ ∫ (w : Space), den g e c κ (nl g e c) r (Q G0 r w) (Q G1 r w) (Q G2 r w) ∂sph + ∑ i ∈ Ix (nl g e c), den g e c κ i.fst r (co (G0 r) i) (co (G1 r) i) (co (G2 r) i) ≤ ∫ (w : Space), G r w ∂sph
  have at' {G : ℝ → Space → ℝ} (h : Sm fun p : ℝ × Space => G p.1 p.2) : Sm (G r) := h.comp (contDiff_const.prodMk contDiff_id)
  have l2 (w) : L2 f (r • w) = L2 (G0 r) w := L2_ray hf.1 r w
  have I {k : Space → ℝ} (h : Sm k) := hi (smLB ((at' s0).mul h)).si
  --> I : ∀ {k : Space → ℝ}, ContDiff ℝ (↑⊤) k → HI sph (fun x => G0 r x * k x) (∫ (x : Space), G0 r x * k x ∂sph)
  have J {G : ℝ → Space → ℝ} (h : Sm fun p : ℝ × Space => G p.1 p.2) := pyth (smLB (at' s0)) (smLB (at' h)) (nl g e c) (co (G0 r)) (co (G r))
  --> J : ∀ {G : ℝ → Space → ℝ}, (ContDiff ℝ ↑⊤ fun p => G p.1 p.2) → HI sph (fun w => (G0 r w - ∑ p ∈ Ix (nl g e c), co (G0 r) p * YY p.fst p.snd w) * (G r w - ∑ p ∈ Ix (nl g e c), co (G r) p * YY p.fst p.snd w)) (∫ (w : Space), G0 r w * G r w ∂sph - ∑ p ∈ Ix (nl g e c), (co (G0 r) p * co (G r) p + co (G r) p * (co (G0 r) p - co (G0 r) p)))
  set p := phi g e c r with hp; set U := Uf g e c κ r * r ^ 2 - zz (g + e) * p * r with hU
  dsimp only
  rw [(((((J s0).mul (U + nl g e c * (nl g e c + 1) / 2 * p)).sub ((J s1).mul (p * r))).sub ((J s2).mul (p * r ^ 2 / 2))).congr fun w => by simp only [den, Q, hU, hp]; ring).2,
    ((((((I (at' s0)).mul U).sub ((I (at' s1)).mul (p * r))).sub ((I (at' s2)).mul (p * r ^ 2 / 2))).add ((I (smL2 (at' s0))).mul (p / 2))).congr (g := G r)
      fun w => by simp only [G, den, l2, hU, hp]; push_cast; ring).2,
    sum_congr rfl (f := fun q => den g e c κ q.1 r _ _ _) (g := fun q => U * co (G0 r) q ^ 2 + p / 2 * (q.1 * (q.1 + 1) * co (G0 r) q ^ 2) - p * r * (co (G0 r) q * co (G1 r) q)
      - p * r ^ 2 / 2 * (co (G0 r) q * co (G2 r) q)) fun q _ => by simp only [den, hU, hp]; /-> q : (_ : ℕ) × ℕ;  x✝ : q ∈ Ix (nl g e c)  ⊢ (long) -/ ring]
  simp only [sub_self, mul_zero, add_zero, sum_add_distrib, sum_sub_distrib, ← mul_sum, ← sq (co _ _)]
  linarith [mul_le_mul_of_nonneg_left (gap (at' s0) (nl g e c)) (show 0 ≤ p from phi_pos g e c H.c1 H.cub r)]
end One

/-! ## The two-body inequality -/

section Two
lemma leg_eq (l k) : leg l k = P0 l (tt k) := by
  induction l using Nat.strong_induction_on with | _ l ih
  --> ih : ∀ m < l, leg m k = P0 m (tt k)
  rw [leg]; obtain _ | l := l; /-> ih : ∀ m < 0, leg m k = P0 m (tt k)  ⊢ (if 0 = 0 then 1 else ((2 * ↑0 - 1) * tt k * leg (0 - 1) k - (↑0 - 1) * leg (0 - 2) k) / ↑0) = P0 0 (tt k) -/ simp
  --> ih : ∀ m < l + 1, leg m k = P0 m (tt k)
  --> ⊢ (if l + 1 = 0 then 1 else ((2 * ↑(l + 1) - 1) * tt k * leg (l + 1 - 1) k - (↑(l + 1) - 1) * leg (l + 1 - 2) k) / ↑(l + 1)) = P0 (l + 1) (tt k)
  rw [if_neg (by omega), ih _ (by omega), ih _ (by omega), div_eq_iff (by positivity), Nat.add_sub_cancel, show l + 1 - 2 = l - 1 by omega]
  --> ⊢ (2 * ↑(l + 1) - 1) * tt k * P0 l (tt k) - (↑(l + 1) - 1) * P0 (l - 1) (tt k) = P0 (l + 1) (tt k) * ↑(l + 1)
  push_cast; /-> ⊢ (2 * (↑l + 1) - 1) * tt k * P0 l (tt k) - (↑l + 1 - 1) * P0 (l - 1) (tt k) = P0 (l + 1) (tt k) * (↑l + 1) -/ linarith [leg_rec l (tt k)]
lemma P2_le (l : ℕ) {t : ℝ} (h : |t| ≤ 1) : |P1 l t| ≤ l * (l + 1) / 2 ∧ |P2 l t| ≤ curv l := by
  induction l with
  --> ⊢ |P1 0 t| ≤ ↑0 * (↑0 + 1) / 2 ∧ |P2 0 t| ≤ curv 0
  | zero => simp [curv]
  | succ l ih =>
    --> ih : |P1 l t| ≤ ↑l * (↑l + 1) / 2 ∧ |P2 l t| ≤ curv l
    --> ⊢ |P1 (l + 1) t| ≤ ↑(l + 1) * (↑(l + 1) + 1) / 2 ∧ |P2 (l + 1) t| ≤ curv (l + 1)
    have k {a b c A B : ℝ} (ha : |a| ≤ A) (hb : |b| ≤ B) (hc : 0 ≤ c) : |t * a + c * b| ≤ A + c * B := by
      grw [abs_add_le, abs_mul, abs_mul, h, hb, one_mul, ha, abs_of_nonneg hc]
    exact ⟨(k ih.1 (P0_le l h) (by positivity)).trans_eq (by push_cast; ring), (k ih.2 ih.1 (by positivity)).trans_eq (by unfold curv; push_cast; /-> ⊢ (↑l - 1) * ↑l * (↑l + 1) * (↑l + 2) / 8 + (↑l + 2) * (↑l * (↑l + 1) / 2) = (↑l + 1 - 1) * (↑l + 1) * (↑l + 1 + 1) * (↑l + 1 + 2) / 8 -/ ring)⟩
lemma P0_chord (l) (c : ℝ) {a b t : ℝ} (ha : a ∈ Set.Icc (-1) 1) (hb : b ∈ Set.Icc (-1) 1) (ht : 0 ≤ t ∧ t ≤ 1) :
    c * P0 l (li a b t) ≤ li (c * P0 l a) (c * P0 l b) t + |c| * curv l * ((b - a) ^ 2 / 8) := by
  have d (x) := ((leg_deriv l x).1.const_mul c).fun_add ((hasDerivAt_pow 2 x).const_mul (|c| * curv l / 2))
  --> d : ∀ (x : ℝ), HasDerivAt (fun i => c * P0 l i + |c| * curv l / 2 * i ^ 2) (c * P1 l x + |c| * curv l / 2 * (↑2 * x ^ (2 - 1))) x
  have := li_convex (convexOn_of_hasDerivWithinAt2_nonneg (convex_Icc (-1) 1) (f' := fun x => c * P1 l x + |c| * curv l * x)
    (fun x _ => (d x).continuousAt.continuousWithinAt) (fun x _ => ((d x).congr_deriv (by norm_num; ring)).hasDerivWithinAt)
    (fun x _ => (((leg_deriv l x).2.const_mul c).fun_add ((hasDerivAt_id' x).const_mul _)).hasDerivWithinAt) fun x hx => by
      --> x : ℝ;  hx : x ∈ interior (Set.Icc (-1) 1)  ⊢ 0 ≤ c * P2 l x + |c| * curv l * 1
      have := mul_le_mul_of_nonneg_left (P2_le l (abs_le.2 (interior_subset (s := Set.Icc (-1) 1) hx))).2 (abs_nonneg c)
      --> this : |c| * |P2 l x| ≤ |c| * curv l
      rw [← abs_mul] at this; linarith [(abs_le.1 this).1]) ha hb ht
  --> this : c * P0 l (li a b t) + |c| * curv l / 2 * li a b t ^ 2 ≤ li (c * P0 l a + |c| * curv l / 2 * a ^ 2) (c * P0 l b + |c| * curv l / 2 * b ^ 2) t
  have p := mul_nonneg (mul_nonneg (abs_nonneg c) ((abs_nonneg _).trans (P2_le l (abs_le.2 ha)).2)) (sq_nonneg ((b - a) * (2 * t - 1)))
  --> p : 0 ≤ |c| * curv l * ((b - a) * (2 * t - 1)) ^ 2
  generalize P0 l (li a b t) = y at *; unfold li at *; /-> y : ℝ;  this : c * y + |c| * curv l / 2 * (a + (b - a) * t) ^ 2 ≤ c * P0 l a + |c| * curv l / 2 * a ^ 2 + (c * P0 l b + |c| * curv l / 2 * b ^ 2 - …) * t  ⊢ c * y ≤ c * P0 l a + (c * P0 l b - c * P0 l a) * t + |c| * curv l * ((b - a) ^ 2 / 8) -/ linarith
lemma cut {x : ℝ} (n s k : ℕ) (h : k ≤ x ∧ x ≤ k + (n + 1) * s) : ∃ a ∈ range (n + 1), (k + a * s : ℕ) ≤ x ∧ x ≤ (k + a * s : ℕ) + s := by
  induction n with
  --> h : ↑k ≤ x ∧ x ≤ ↑k + (↑0 + 1) * ↑s  ⊢ ∃ a ∈ range (0 + 1), ↑(k + a * s) ≤ x ∧ x ≤ ↑(k + a * s) + ↑s
  | zero => simpa using h
  | succ n ih =>
    --> ih : ↑k ≤ x ∧ x ≤ ↑k + (↑n + 1) * ↑s → ∃ a ∈ range (n + 1), ↑(k + a * s) ≤ x ∧ x ≤ ↑(k + a * s) + ↑s
    --> h : ↑k ≤ x ∧ x ≤ ↑k + (↑(n + 1) + 1) * ↑s
    --> ⊢ ∃ a ∈ range (n + 1 + 1), ↑(k + a * s) ≤ x ∧ x ≤ ↑(k + a * s) + ↑s
    obtain e | e := le_total x (k + (n + 1) * s)
    --> e : x ≤ ↑k + (↑n + 1) * ↑s
    · obtain ⟨a, p, q⟩ := ih ⟨h.1, e⟩; /-> a : ℕ;  p : a ∈ range (n + 1);  q : ↑(k + a * s) ≤ x ∧ x ≤ ↑(k + a * s) + ↑s -/ exact ⟨a, range_mono (by omega) p, q⟩
    --> e : ↑k + (↑n + 1) * ↑s ≤ x
    · exact ⟨n + 1, by simp, by simpa, by push_cast at *; /-> ih : ↑k ≤ x ∧ x ≤ ↑k + (↑n + 1) * ↑s → ∃ a ∈ range (n + 1), ↑k + ↑a * ↑s ≤ x ∧ x ≤ ↑k + ↑a * ↑s + ↑s;  h : ↑k ≤ x ∧ x ≤ ↑k + (↑n + 1 + 1) * ↑s  ⊢ x ≤ ↑k + (↑n + 1) * ↑s + ↑s -/ linarith⟩
lemma cover (bad : ℕ → ℕ → ℕ) (h : ∑ a ∈ range 16, (if bad (a * 32) 32 = 0 then 0 else ∑ b ∈ range 4, if bad (a * 32 + b * 8) 8 = 0 then 0 else
    ∑ d ∈ range 4, bad (a * 32 + b * 8 + d * 2) 2) = 0) {t : ℝ} (ht : |t| ≤ 1) :
    ∃ k s u, bad k s = 0 ∧ k + s ≤ 512 ∧ (0 ≤ u ∧ u ≤ 1) ∧ li (tt k) (tt (k + s)) u = t := by
  suffices ∃ k s : ℕ, bad k s = 0 ∧ k + s ≤ 512 ∧ 0 < s ∧ k ≤ 256 * (t + 1) ∧ 256 * (t + 1) ≤ k + s by
    --> this : ∃ k s, bad k s = 0 ∧ k + s ≤ 512 ∧ 0 < s ∧ ↑k ≤ 256 * (t + 1) ∧ 256 * (t + 1) ≤ ↑k + ↑s
    obtain ⟨k, s, a, b, c, d, e⟩ := this; rify at c
    --> k s : ℕ;  a : bad k s = 0;  b : k + s ≤ 512;  d : ↑k ≤ 256 * (t + 1);  e : 256 * (t + 1) ≤ ↑k + ↑s
    --> c : 0 < ↑s
    exact ⟨k, s, (256 * (t + 1) - k) / s, a, b, ⟨div_nonneg (by linarith) c.le, (div_le_one c).2 (by linarith)⟩, by simp only [li, tt]; push_cast; field_simp; /-> ⊢ (↑k - 256) * ↑s + (↑k + ↑s - 256 - (↑k - 256)) * (256 * (t + 1) - ↑k) = 256 * ↑s * t -/ ring⟩
  rw [abs_le] at ht
  --> ht : -1 ≤ t ∧ t ≤ 1
  obtain ⟨a, ha, p⟩ := cut (x := 256 * (t + 1)) 15 32 0 (by constructor <;> push_cast <;> linarith)
  --> a : ℕ;  ha : a ∈ range (15 + 1)
  --> p : ↑(0 + a * 32) ≤ 256 * (t + 1) ∧ 256 * (t + 1) ≤ ↑(0 + a * 32) + ↑32
  rw [zero_add] at p; replace h := sum_eq_zero_iff.1 h a ha; rw [mem_range] at ha
  --> ha : a < 15 + 1;  p : ↑(a * 32) ≤ 256 * (t + 1) ∧ 256 * (t + 1) ≤ ↑(a * 32) + ↑32
  --> h : (if bad (a * 32) 32 = 0 then 0 else …) = 0
  split_ifs at h with e; /-> e : bad (a * 32) 32 = 0;  h : 0 = 0 -/ exact ⟨_, _, e, by omega, by omega, p⟩
  --> e : ¬bad (a * 32) 32 = 0
  --> h : (∑ b ∈ range 4, if bad (a * 32 + b * 8) 8 = 0 then 0 else ∑ d ∈ range 4, bad (a * 32 + b * 8 + d * 2) 2) = 0
  obtain ⟨b, hb, p⟩ := cut 3 8 _ ⟨p.1, p.2.trans (by norm_num)⟩
  --> b : ℕ;  hb : b ∈ range (3 + 1)
  --> p : ↑(a * 32 + b * 8) ≤ 256 * (t + 1) ∧ 256 * (t + 1) ≤ ↑(a * 32 + b * 8) + ↑8
  replace h := sum_eq_zero_iff.1 h b hb; rw [mem_range] at hb
  --> hb : b < 3 + 1
  --> h : (if bad (a * 32 + b * 8) 8 = 0 then 0 else ∑ d ∈ range 4, bad (a * 32 + b * 8 + d * 2) 2) = 0
  split_ifs at h with e; /-> e : bad (a * 32 + b * 8) 8 = 0;  h : 0 = 0 -/ exact ⟨_, _, e, by omega, by omega, p⟩
  --> e : ¬bad (a * 32 + b * 8) 8 = 0;  h : ∑ d ∈ range 4, bad (a * 32 + b * 8 + d * 2) 2 = 0
  obtain ⟨d, hd, p⟩ := cut 3 2 _ ⟨p.1, p.2.trans (by norm_num)⟩
  --> d : ℕ;  hd : d ∈ range (3 + 1)
  --> p : ↑(a * 32 + b * 8 + d * 2) ≤ 256 * (t + 1) ∧ 256 * (t + 1) ≤ ↑(a * 32 + b * 8 + d * 2) + ↑2
  exact ⟨_, _, sum_eq_zero_iff.1 h d hd, by rw [mem_range] at hd; omega, by omega, p⟩

variable {g e c : ℕ}
lemma cell_pair {i j} (h : failures g e c i j = 0) (w : ∀ j, 0 ≤ wt g e c j) {a b t d : ℝ} (ha : 0 ≤ a ∧ a ≤ 1) (hb : 0 ≤ b ∧ b ≤ 1) (ht : |t| ≤ 1) (hd : 0 < d)
    (dd : d ^ 2 = li (rr g i) (rr g (i + 1)) a ^ 2 + li (rr g j) (rr g (j + 1)) b ^ 2 - 2 * li (rr g i) (rr g (i + 1)) a * li (rr g j) (rr g (j + 1)) b * t) :
    ∑ L ∈ range (NL g e), P0 L t * (li (li (half g e c L i j) (half g e c L i (j + 1)) b) (li (half g e c L (i + 1) j) (half g e c L (i + 1) (j + 1)) b) a +
      li (li (half g e c L j i) (half g e c L j (i + 1)) a) (li (half g e c L (j + 1) i) (half g e c L (j + 1) (i + 1)) a) b) ≤
    (li (wt g e c i) (wt g e c (i + 1)) a + li (wt g e c j) (wt g e c (j + 1)) b) * d⁻¹ := by
  unfold failures at h; extract_lets kk ke ph sq pr low bad at h
  --> kk : ℕ → ℕ → ℕ → ℝ;  ke ph sq pr : ℕ → ℕ → ℝ;  low : ℝ;  bad : ℕ → ℕ → ℕ
  --> h : (∑ a ∈ range 16, if bad (a * 32) 32 = 0 then 0 else ∑ b ∈ range 4, if bad (a * 32 + b * 8) 8 = 0 then 0 else ∑ d ∈ range 4, bad (a * 32 + b * 8 + d * 2) 2) = 0
  obtain ⟨k, s, v, h, ks, hv, e1⟩ := cover bad h ht
  --> k s : ℕ;  v : ℝ;  h : bad k s = 0;  ks : k + s ≤ 512;  hv : 0 ≤ v ∧ v ≤ 1
  --> e1 : li (tt k) (tt (k + s)) v = t
  unfold bad at h; extract_lets D top u u3 base slope bend at h
  --> D : ℕ → ℕ → ℕ → ℝ;  top u u3 base slope bend : ℝ
  --> h : (∑ x ∈ range 2, ∑ y ∈ range 2, ∑ z ∈ range 2, if ∑ L ∈ range (NL g e), kk x y L * leg L (k + z * s) + ke x y * bend ≤ ph x y * base + slope * (top - D x y z) then 0 else 1) = 0
  simp only [sum_eq_zero_iff, ite_eq_left_iff, one_ne_zero, imp_false, not_not, mem_range] at h
  --> h : ∀ i < 2, ∀ i_1 < 2, ∀ i_2 < 2, ∑ L ∈ range (NL g e), kk i i_1 L * leg L (k + i_2 * s) + ke i i_1 * bend ≤ ph i i_1 * base + slope * (top - D i i_1 i_2)
  have u0 : 0 ≤ u := Real.sqrt_nonneg _
  have mem (k) (h : k ≤ 512) : tt k ∈ Set.Icc (-1) 1 := by rify at h; /-> h : ↑k ≤ 512 -/ constructor <;> unfold tt <;> linarith [k.cast_nonneg (α := ℝ)]
  have hD (x y) : li (D x y 0) (D x y 1) v = sq x y - pr x y * t := by simp [D, leg_eq, P0_succ, ← e1, li]; /-> ⊢ sq x y - pr x y * tt k + (pr x y * tt k - pr x y * tt (k + s)) * v = sq x y - pr x y * (tt k + (tt (k + s) - tt k) * v) -/ ring
  let B (F : ℕ → ℕ → ℝ) := li (li (F 0 0) (F 0 1) b) (li (F 1 0) (F 1 1) b) a
  have mono {F G : ℕ → ℕ → ℝ} (h : ∀ x < 2, ∀ y < 2, F x y ≤ G x y) : B F ≤ B G :=
    li_le (li_le (h 0 two_pos 0 two_pos) (h 0 two_pos 1 one_lt_two) hb) (li_le (h 1 one_lt_two 0 two_pos) (h 1 one_lt_two 1 one_lt_two) hb) ha
  have h1 := mono (F := fun x y => ∑ L ∈ range (NL g e), kk x y L * P0 L t) (G := fun x y => ph x y * base + slope * (top - (sq x y - pr x y * t))) fun x hx y hy => by
    --> x : ℕ;  hx : x < 2;  y : ℕ;  hy : y < 2
    --> ⊢ ∑ L ∈ range (NL g e), kk x y L * P0 L t ≤ ph x y * base + slope * (top - (sq x y - pr x y * t))
    have p := sum_le_sum fun L (_ : L ∈ range (NL g e)) => P0_chord L (kk x y L) (mem k (by omega)) (mem _ ks) hv
    --> p : ∑ i ∈ range (NL g e), kk x y i * P0 i (li (tt k) (tt (k + s)) v) ≤ ∑ i ∈ range (NL g e), (li (kk x y i * P0 i (tt k)) (kk x y i * P0 i (tt (k + s))) v + |kk x y i| * curv i * ((tt (k + s) - tt k) ^ 2 / 8))
    have q := li_le (h x hx y hy 0 two_pos) (h x hx y hy 1 one_lt_two) hv
    --> q : li (∑ L ∈ range (NL g e), kk x y L * leg L (k + 0 * s) + ke x y * bend) (∑ L ∈ range (NL g e), kk x y L * leg L (k + 1 * s) + ke x y * bend) v ≤ li (ph x y * base + slope * (top - D x y 0)) (ph x y * base + slope * (top - D x y 1)) v
    rw [e1, sum_add_distrib, ← sum_mul, show (tt (k + s) - tt k) ^ 2 / 8 = bend by simp only [tt, bend]; push_cast; ring] at p
    --> p : ∑ i ∈ range (NL g e), kk x y i * P0 i t ≤ ∑ x_1 ∈ range (NL g e), li (kk x y x_1 * P0 x_1 (tt k)) (kk x y x_1 * P0 x_1 (tt (k + s))) v + (∑ i ∈ range (NL g e), |kk x y i| * curv i) * bend
    simp only [li_add, li_sum, li_same, li_cmul _ _ slope, li_sub, hD, leg_eq, zero_mul, one_mul, add_zero] at q
    --> q : ∑ i ∈ range (NL g e), li (kk x y i * P0 i (tt k)) (kk x y i * P0 i (tt (k + s))) v + ke x y * bend ≤ ph x y * base + slope * (top - (sq x y - pr x y * t))
    exact p.trans q
  --> h1 : (B fun x y => ∑ L ∈ range (NL g e), kk x y L * P0 L t) ≤ B fun x y => ph x y * base + slope * (top - (sq x y - pr x y * t))
  have h2 := mono (F := fun x y => sq x y - pr x y * t) (G := fun _ _ => top) fun x hx y hy => by
    --> x : ℕ;  hx : x < 2;  y : ℕ;  hy : y < 2  ⊢ sq x y - pr x y * t ≤ top
    have : D x y 0 ≤ top := by interval_cases x <;> interval_cases y <;> simp [top]
    refine hD x y ▸ li_ub this (le_trans ?_ this) hv
    --> ⊢ D x y 1 ≤ D x y 0
    have := rr_nonneg g (i + x); have := rr_nonneg g (j + y)
    --> this✝ : 0 ≤ rr g (i + x);  this : 0 ≤ rr g (j + y)
    simp only [D, pr]; gcongr; simp [leg_eq, P0_succ, tt]; gcongr; /-> ⊢ ↑k ≤ ↑k + ↑s -/ simp
  --> h2 : (B fun x y => sq x y - pr x y * t) ≤ B fun x x_1 => top
  have h3 : d ^ 2 ≤ B fun x y => sq x y - pr x y * t := by
    have p := li_sq (rr g i) (rr g (i + 1)) ha; have q := li_sq (rr g j) (rr g (j + 1)) hb
    --> p : li (rr g i) (rr g (i + 1)) a ^ 2 ≤ li (rr g i ^ 2) (rr g (i + 1) ^ 2) a
    --> q : li (rr g j) (rr g (j + 1)) b ^ 2 ≤ li (rr g j ^ 2) (rr g (j + 1) ^ 2) b
    simp only [dd, B, sq, pr, li, add_zero] at p q ⊢; /-> p : (rr g i + (rr g (i + 1) - rr g i) * a) ^ 2 ≤ rr g i ^ 2 + (rr g (i + 1) ^ 2 - rr g i ^ 2) * a;  q : (rr g j + (rr g (j + 1) - rr g j) * b) ^ 2 ≤ rr g j ^ 2 + (rr g (j + 1) ^ 2 - rr g j ^ 2) * b  ⊢ (long) -/ linarith
  have h4 : low ≤ _ := add_le_add (li_lb (min_le_left _ _) (min_le_right _ _) ha) (li_lb (min_le_left _ _) (min_le_right _ _) hb)
  --> h4 : low ≤ li (wt g e c i) (wt g e c (i + 1)) a + li (wt g e c j) (wt g e c (j + 1)) b
  have h5 : 0 ≤ low := add_nonneg (le_min (w _) (w _)) (le_min (w _) (w _))
  have h6 : base + u3 * (top - d ^ 2) ≤ d⁻¹ := by
    rw [← one_div, le_div_iff₀ hd]; simp only [base, u3]; clear_value top u; /-> ⊢ (1.5 * u - top * (u ^ 3 / 2) + u ^ 3 / 2 * (top - d ^ 2)) * d ≤ 1 -/ linarith [show 0 ≤ (u * d - 1) ^ 2 * (u * d + 2) by positivity]
  have h7 : 0 ≤ u3 := div_nonneg (pow_nonneg u0 3) zero_le_two
  have h8 := mul_le_mul h4 (mul_le_mul_of_nonneg_left (sub_le_sub_left h3 top) h7) (mul_nonneg h7 (sub_nonneg.2 (h2.trans_eq (by simp [B])))) (h5.trans h4)
  --> h8 : low * (u3 * (top - B fun x y => sq x y - pr x y * t)) ≤ (li (wt g e c i) (wt g e c (i + 1)) a + li (wt g e c j) (wt g e c (j + 1)) b) * (u3 * (top - d ^ 2))
  have h9 := mul_le_mul_of_nonneg_left h6 (h5.trans h4)
  --> h9 : (li (wt g e c i) (wt g e c (i + 1)) a + li (wt g e c j) (wt g e c (j + 1)) b) * (base + u3 * (top - d ^ 2)) ≤ (li (wt g e c i) (wt g e c (i + 1)) a + li (wt g e c j) (wt g e c (j + 1)) b) * d⁻¹
  refine le_trans (le_of_eq ?_) (h1.trans ?_)
  --> ⊢ … = B fun x y => ∑ L ∈ range (NL g e), kk x y L * P0 L t
  · simp only [B, li_sum]; /-> ⊢ … = ∑ i ∈ range (NL g e), li (li (kk 0 0 i * P0 i t) (kk 0 1 i * P0 i t) b) (li (kk 1 0 i * P0 i t) (kk 1 1 i * P0 i t) b) a -/ exact sum_congr rfl fun L _ => by simp only [kk, li, add_zero]; /-> L : ℕ;  x✝ : L ∈ range (NL g e)  ⊢ (long) -/ ring
  --> ⊢ (B fun x y => ph x y * base + slope * (top - (sq x y - pr x y * t))) ≤ …
  · simp only [B, li, ph, slope, add_zero] at h8 h9 ⊢; linarith

/-- The kernel whose multipoles have the values `K` at pairs of nodes. -/
def ker (g e : ℕ) (K : ℕ → ℕ → ℕ → ℝ) (x y : Space) : ℝ := ∑ L ∈ range (NL g e), P0 L (dot (dir x) (dir y)) * pl g (fun i => pl g (K L i) ‖y‖) ‖x‖
def PairFacts (g e c : ℕ) : Prop := ∀ j < nn g, (c = 1 ∧ j ≤ n1 g) ∨ ∀ i < j + 1, failures g e c i j = 0
theorem twobody [Big g] (H : PairFacts g e c) {x y : Space} (ne : x ≠ y) (hx : ‖x‖ ≤ Rn g) (hy : ‖y‖ ≤ Rn g) (h : c = 1 → n1 g < ci g ‖x‖ ∨ n1 g < ci g ‖y‖) :
    ker g e (half g e c) x y + ker g e (half g e c) y x ≤ pl g (wt g e c) ‖x‖ * ‖x - y‖⁻¹ + pl g (wt g e c) ‖y‖ * ‖y - x‖⁻¹ := by
  wlog k : ci g ‖x‖ ≤ ci g ‖y‖ generalizing x y
  --> this : ∀ {x y : Space}, x ≠ y → ‖x‖ ≤ Rn g → ‖y‖ ≤ Rn g → (c = 1 → n1 g < ci g ‖x‖ ∨ n1 g < ci g ‖y‖) → ci g ‖x‖ ≤ ci g ‖y‖ → ker g e (half g e c) x y + ker g e (half g e c) y x ≤ pl g (wt g e c) ‖x‖ * ‖x - y‖⁻¹ + pl g (wt g e c) ‖y‖ * ‖y - x‖⁻¹
  --> k : ¬ci g ‖x‖ ≤ ci g ‖y‖
  · linarith [this ne.symm hy hx (by omega) (by omega)]
  --> k : ci g ‖x‖ ≤ ci g ‖y‖
  rw [ker, ker, dot_comm (dir y), ← sum_add_distrib, norm_sub_rev y, ← add_mul]; simp only [← mul_add]
  --> ⊢ ∑ x_1 ∈ range (NL g e), P0 x_1 (dot (dir x) (dir y)) * (pl g (fun i => pl g (half g e c x_1 i) ‖y‖) ‖x‖ + pl g (fun i => pl g (half g e c x_1 i) ‖x‖) ‖y‖) ≤ (pl g (wt g e c) ‖x‖ + pl g (wt g e c) ‖y‖) * ‖x - y‖⁻¹
  exact cell_pair ((H _ (ci_lt g _)).resolve_left (by omega) _ (by omega)) (fun j => by unfold wt ww; split_ifs <;> positivity) (ta01 g _) (ta01 g _)
    (dot_le (norm_dir x) (norm_dir y)) (norm_pos_iff.2 (sub_ne_zero.2 ne)) (by rw [pl_rr g (norm_nonneg _) hx, pl_rr g (norm_nonneg _) hy, dist_sq])
end Two

/-! ## The multipole expansion -/

section Coul
lemma generating {t h : ℝ} (ht : |t| ≤ 1) (h0 : 0 ≤ h) (h1 : h < 1) : HasSum (fun k => h ^ k * P0 k t) (√(1 - 2 * h * t + h ^ 2))⁻¹ := by
  have sm : Summable fun k => h ^ k * P0 k t := .of_norm_bounded (summable_geometric_of_lt_one h0 h1) fun k => by
    --> k : ℕ  ⊢ ‖h ^ k * P0 k t‖ ≤ h ^ k
    rw [norm_mul, Real.norm_of_nonneg (by positivity)]; /-> ⊢ h ^ k * ‖P0 k t‖ ≤ h ^ k -/ exact mul_le_of_le_one_right (by positivity) (P0_le k ht)
  have lo (x) (hx : x ∈ Set.Icc 0 h) : 1 - h ≤ √(1 - 2 * x * t + x ^ 2) :=
    le_trans (b := 1 - x) (by linarith [hx.2]) (Real.le_sqrt_of_sq_le (by nlinarith [hx.1, (abs_le.1 ht).2]))
  have hp := sub_pos.2 h1
  --> hp : 0 < 1 - h
  have d (n : ℕ) (x) (hx : x ∈ Set.Icc 0 h) : HasDerivAt (fun x => √(1 - 2 * x * t + x ^ 2) * ∑ k ∈ range (n + 1), x ^ k * P0 k t)
      ((n + 1) * x ^ n * (x * P0 n t - P0 (n + 1) t) / √(1 - 2 * x * t + x ^ 2)) x := by
    have p := hp.trans_le (lo x hx); have q := Real.sqrt_pos.1 p
    --> p : 0 < √(1 - 2 * x * t + x ^ 2);  q : 0 < 1 - 2 * x * t + x ^ 2
    have s : HasDerivAt (fun x => √(1 - 2 * x * t + x ^ 2)) (2 * (x - t) / (2 * √(1 - 2 * x * t + x ^ 2))) x := .sqrt (by differentiate; norm_num; ring) q.ne'
    induction n with
    --> ⊢ HasDerivAt (fun x => √(1 - 2 * x * t + x ^ 2) * ∑ k ∈ range (0 + 1), x ^ k * P0 k t) ((↑0 + 1) * x ^ 0 * (x * P0 0 t - P0 (0 + 1) t) / √(1 - 2 * x * t + x ^ 2)) x
    | zero => simpa [P0_succ, mul_div_mul_left] using s
    | succ n ih =>
      --> ih : HasDerivAt (fun x => √(1 - 2 * x * t + x ^ 2) * ∑ k ∈ range (n + 1), x ^ k * P0 k t) ((↑n + 1) * x ^ n * (x * P0 n t - P0 (n + 1) t) / √(1 - 2 * x * t + x ^ 2)) x
      --> ⊢ HasDerivAt (fun x => √(1 - 2 * x * t + x ^ 2) * ∑ k ∈ range (n + 1 + 1), x ^ k * P0 k t) ((↑(n + 1) + 1) * x ^ (n + 1) * (x * P0 (n + 1) t - P0 (n + 1 + 1) t) / √(1 - 2 * x * t + x ^ 2)) x
      simp only [sum_range_succ _ (n + 1), mul_add (√_)]
      --> ⊢ HasDerivAt (fun x => √(1 - 2 * x * t + x ^ 2) * ∑ k ∈ range (n + 1), x ^ k * P0 k t + √(1 - 2 * x * t + x ^ 2) * (x ^ (n + 1) * P0 (n + 1) t)) … x
      refine (ih.fun_add (s.fun_mul ((hasDerivAt_pow (n + 1) x).mul_const _))).congr_deriv ?_
      --> ⊢ (↑n + 1) * x ^ n * (x * P0 n t - P0 (n + 1) t) / √(1 - 2 * x * t + x ^ 2) + (2 * (x - t) / (2 * √(1 - 2 * x * t + x ^ 2)) * (x ^ (n + 1) * P0 (n + 1) t) + √(1 - 2 * x * t + x ^ 2) * (↑(n + 1) * x ^ (n + 1 - 1) * P0 (n + 1) t)) = … / √(1 - 2 * x * t + x ^ 2)
      have e := Real.sq_sqrt q.le; have r := leg_rec (n + 1) t
      --> e : √(1 - 2 * x * t + x ^ 2) ^ 2 = 1 - 2 * x * t + x ^ 2
      --> r : (↑(n + 1) + 1) * P0 (n + 1 + 1) t = (2 * ↑(n + 1) + 1) * t * P0 (n + 1) t - ↑(n + 1) * P0 (n + 1 - 1) t
      generalize √(1 - 2 * x * t + x ^ 2) = y at *
      --> y : ℝ;  p : 0 < y;  s : HasDerivAt (fun x => √(1 - 2 * x * t + x ^ 2)) (2 * (x - t) / (2 * y)) x
      --> ih : HasDerivAt … (… / y) x;  e : y ^ 2 = 1 - 2 * x * t + x ^ 2
      --> ⊢ … / y + (2 * (x - t) / (2 * y) * (x ^ (n + 1) * P0 (n + 1) t) + y * …) = … / y
      simp only [Nat.add_sub_cancel] at r ⊢; push_cast at r ⊢; field_simp
      --> r : (↑n + 1 + 1) * P0 (n + 1 + 1) t = (2 * (↑n + 1) + 1) * t * P0 (n + 1) t - (↑n + 1) * P0 n t
      --> ⊢ … + P0 (n + 1) t * ((x - t) * x ^ (n + 1) + (↑n + 1) * x ^ n * y ^ 2) = x ^ (n + 1) * (↑n + 1 + 1) * …
      linear_combination (n + 1) * x ^ n * P0 (n + 1) t * e + x ^ (n + 1) * r
  have b (n : ℕ) := norm_image_sub_le_of_norm_deriv_le_segment' (C := (n + 1) * h ^ n * (1 * 1 + 1) / (1 - h)) (fun x hx => (d n x hx).hasDerivWithinAt) (fun x ⟨a, b⟩ => by
    --> n : ℕ;  x : ℝ;  x✝ : x ∈ Set.Ico 0 h;  a : 0 ≤ x;  b : x < h
    --> ⊢ ‖(↑n + 1) * x ^ n * (x * P0 n t - P0 (n + 1) t) / √(1 - 2 * x * t + x ^ 2)‖ ≤ (↑n + 1) * h ^ n * (1 * 1 + 1) / (1 - h)
    rw [Real.norm_eq_abs, abs_div, abs_mul, abs_of_nonneg (Real.sqrt_nonneg _), abs_of_nonneg (by positivity)]
    --> ⊢ (↑n + 1) * x ^ n * |x * P0 n t - P0 (n + 1) t| / √(1 - 2 * x * t + x ^ 2) ≤ …
    gcongr; swap; /-> ⊢ 1 - h ≤ √(1 - 2 * x * t + x ^ 2) -/ exact lo x ⟨a, b.le⟩
    --> ⊢ |x * P0 n t - P0 (n + 1) t| ≤ 1 * 1 + 1
    grw [abs_sub, abs_mul, P0_le _ ht, P0_le _ ht, abs_of_nonneg a, b.le, h1.le]) h ⟨h0, le_rfl⟩
  --> b : ∀ (n : ℕ), ‖√(1 - 2 * h * t + h ^ 2) * ∑ k ∈ range (n + 1), h ^ k * P0 k t - √(1 - 2 * 0 * t + 0 ^ 2) * ∑ k ∈ range (n + 1), 0 ^ k * P0 k t‖ ≤ (↑n + 1) * h ^ n * (1 * 1 + 1) / (1 - h) * (h - 0)
  have z (n) : √(1 - 2 * 0 * t + 0 ^ 2) * ∑ k ∈ range (n + 1), (0 : ℝ) ^ k * P0 k t = 1 := by simp [sum_range_succ']
  simp only [z] at b
  --> b : ∀ (n : ℕ), ‖… - 1‖ ≤ …
  have l := tendsto_iff_norm_sub_tendsto_zero.2 (squeeze_zero (fun _ => norm_nonneg _) b (t₀ := atTop) (by
    --> ⊢ Tendsto (fun t => (↑t + 1) * h ^ t * (1 * 1 + 1) / (1 - h) * (h - 0)) atTop (𝓝 0)
    simpa [add_mul] using ((((tendsto_self_mul_const_pow_of_lt_one h0 h1).add (tendsto_pow_atTop_nhds_zero_of_lt_one h0 h1)).mul_const (1 + 1)).div_const (1 - h)).mul_const h))
  --> l : Tendsto (fun t_1 => √(1 - 2 * h * t + h ^ 2) * ∑ k ∈ range (t_1 + 1), h ^ k * P0 k t) atTop (𝓝 1)
  rw [sm.hasSum_iff_tendsto_nat, ← tendsto_add_atTop_iff_nat 1]
  --> ⊢ Tendsto (fun n => ∑ i ∈ range (n + 1), h ^ i * P0 i t) atTop (𝓝 (√(1 - 2 * h * t + h ^ 2))⁻¹)
  have p : √(1 - 2 * h * t + h ^ 2) ≠ 0 := (hp.trans_le (lo h ⟨h0, le_rfl⟩)).ne'
  generalize √(1 - 2 * h * t + h ^ 2) = y at p l ⊢
  --> y : ℝ;  p : y ≠ 0;  l : Tendsto (fun t_1 => y * ∑ k ∈ range (t_1 + 1), h ^ k * P0 k t) atTop (𝓝 1)
  --> ⊢ Tendsto (fun n => ∑ i ∈ range (n + 1), h ^ i * P0 i t) atTop (𝓝 y⁻¹)
  have := l.const_mul y⁻¹; rw [mul_one] at this
  --> this : Tendsto (fun x => y⁻¹ * (y * ∑ k ∈ range (x + 1), h ^ k * P0 k t)) atTop (𝓝 y⁻¹)
  exact this.congr fun n => inv_mul_cancel_left₀ p _

def kap (k : ℕ) (r s : ℝ) : ℝ := (min r s / max r s) ^ k / max r s
lemma abelSum {α : Type} [MeasurableSpace α] {μ : Measure α} {G : α → ℝ} {X Y : α → Space} (mX : Measurable X) (mY : Measurable Y) (mG : Measurable G)
    (ne : ∀ᵐ a ∂μ, X a ≠ Y a) (I : Integrable (fun a => G a * ‖X a - Y a‖⁻¹) μ) (K : ℕ) {c : ℕ → ℝ}
    (hc : ∀ k, ∫ a, G a * (kap k ‖X a‖ ‖Y a‖ * P0 k (dot (dir (X a)) (dir (Y a)))) ∂μ = c k) (pos : ∀ k ∉ range K, 0 ≤ c k) :
    ∑ k ∈ range K, c k ≤ ∫ a, G a * ‖X a - Y a‖⁻¹ ∂μ := by
  let D (h : ℝ) (x y : Space) := √(max ‖x‖ ‖y‖ ^ 2 + h ^ 2 * min ‖x‖ ‖y‖ ^ 2 - 2 * h * min ‖x‖ ‖y‖ * max ‖x‖ ‖y‖ * dot (dir x) (dir y))
  have dd (x y : Space) : ‖x - y‖ ^ 2 = max ‖x‖ ‖y‖ ^ 2 + min ‖x‖ ‖y‖ ^ 2 - 2 * min ‖x‖ ‖y‖ * max ‖x‖ ‖y‖ * dot (dir x) (dir y) := by
    rw [dist_sq]; /-> ⊢ ‖x‖ ^ 2 + ‖y‖ ^ 2 - 2 * ‖x‖ * ‖y‖ * dot (dir x) (dir y) = … -/ obtain h | h := le_total ‖x‖ ‖y‖ <;> simp only [min_eq_left, min_eq_right, max_eq_left, max_eq_right, h] <;> ring
  have mx (x y : Space) : ‖x - y‖ / 2 ≤ max ‖x‖ ‖y‖ := by linarith [norm_sub_le x y, le_max_left ‖x‖ ‖y‖, le_max_right ‖x‖ ‖y‖]
  have np {x y : Space} (h : x ≠ y) : 0 < ‖x - y‖ / 2 := half_pos (norm_pos_iff.2 (sub_ne_zero.2 h))
  have md : Measurable fun a => dot (dir (X a)) (dir (Y a)) := by unfold dot; /-> ⊢ Measurable fun a => ∑ k, (dir (X a)).ofLp k * (dir (Y a)).ofLp k -/ fun_prop
  have ev : ∀ᶠ h : ℝ in 𝓝[<] 1, h ∈ Set.Ioo (1 / 4) 1 := Ioo_mem_nhdsLT (by norm_num)
  refine le_of_tendsto_of_tendsto (b := 𝓝[<] 1) (f := fun h : ℝ => ∑ k ∈ range K, h ^ k * c k) (g := fun h => ∫ a, G a * (D h (X a) (Y a))⁻¹ ∂μ)
    (tendsto_nhdsWithin_of_tendsto_nhds (Continuous.tendsto' (by fun_prop) _ _ (by simp))) ?_ (ev.mono fun h ⟨h0, h1⟩ => ?_)
  --> ⊢ Tendsto (fun h => ∫ (a : α), G a * (D h (X a) (Y a))⁻¹ ∂μ) (𝓝[<] 1) (𝓝 (∫ (a : α), G a * ‖X a - Y a‖⁻¹ ∂μ))
  · refine tendsto_integral_filter_of_dominated_convergence _ (.of_forall fun h => Measurable.aestronglyMeasurable (by fun_prop))
      (ev.mono fun h ⟨h0, h1⟩ => ne.mono fun a e => ?_) (I.norm.const_mul 2) (ne.mono fun a e => ?_)
    --> h : ℝ;  x✝ : h ∈ Set.Ioo (1 / 4) 1;  h0 : 1 / 4 < h;  h1 : h < 1;  a : α;  e : X a ≠ Y a
    --> ⊢ ‖G a * (D h (X a) (Y a))⁻¹‖ ≤ 2 * ‖G a * ‖X a - Y a‖⁻¹‖
    · have : ‖X a - Y a‖ / 2 ≤ D h (X a) (Y a) := Real.le_sqrt_of_sq_le (by
        --> ⊢ (‖X a - Y a‖ / 2) ^ 2 ≤ max ‖X a‖ ‖Y a‖ ^ 2 + h ^ 2 * min ‖X a‖ ‖Y a‖ ^ 2 - 2 * h * min ‖X a‖ ‖Y a‖ * max ‖X a‖ ‖Y a‖ * dot (dir (X a)) (dir (Y a))
        have := dd (X a) (Y a); have q := pow_le_pow_left₀ (by positivity) (min_le_max (a := ‖X a‖) (b := ‖Y a‖)) 2
        --> this : ‖X a - Y a‖ ^ 2 = max ‖X a‖ ‖Y a‖ ^ 2 + min ‖X a‖ ‖Y a‖ ^ 2 - 2 * min ‖X a‖ ‖Y a‖ * max ‖X a‖ ‖Y a‖ * dot (dir (X a)) (dir (Y a))
        --> q : min ‖X a‖ ‖Y a‖ ^ 2 ≤ max ‖X a‖ ‖Y a‖ ^ 2
        have p := mul_nonneg (sub_pos.2 h1).le (sub_nonneg.2 ((mul_le_of_le_one_left (sq_nonneg _) h1.le).trans q))
        --> p : 0 ≤ (1 - h) * (max ‖X a‖ ‖Y a‖ ^ 2 - h * min ‖X a‖ ‖Y a‖ ^ 2)
        linear_combination p + h * this + mul_le_mul_of_nonneg_right h0.le (sq_nonneg ‖X a - Y a‖))
      have p := np e
      --> p : 0 < ‖X a - Y a‖ / 2
      simp only [norm_mul, norm_inv, norm_norm]; grw [← Real.le_norm_self (D ..), ← this]; apply le_of_eq; field_simp; /-> ⊢ 0 < D h (X a) (Y a) -/ linarith
    --> a : α;  e : X a ≠ Y a
    --> ⊢ Tendsto (fun n => G a * (D n (X a) (Y a))⁻¹) (𝓝[<] 1) (𝓝 (G a * ‖X a - Y a‖⁻¹))
    · refine (Tendsto.inv₀ (tendsto_nhdsWithin_of_tendsto_nhds (Continuous.tendsto' (by fun_prop) _ _ ?_)) (by linarith [np e])).const_mul _
      --> ⊢ D 1 (X a) (Y a) = ‖X a - Y a‖
      simp only [D, one_pow, one_mul, mul_one, ← dd, Real.sqrt_sq (norm_nonneg _)]
  --> h : ℝ;  x✝ : h ∈ Set.Ioo (1 / 4) 1;  h0 : 1 / 4 < h;  h1 : h < 1
  --> ⊢ (fun h => ∑ k ∈ range K, h ^ k * c k) h ≤ (fun h => ∫ (a : α), G a * (D h (X a) (Y a))⁻¹ ∂μ) h
  replace h0 : 0 ≤ h := by linarith
  refine sum_le_hasSum (L := .unconditional ℕ) _ (fun k hk => mul_nonneg (by positivity) (pos k hk)) ?_
  --> ⊢ HasSum (fun k => h ^ k * c k) ((fun h => ∫ (a : α), G a * (D h (X a) (Y a))⁻¹ ∂μ) h)
  simp only [← hc, ← integral_const_mul]
  --> ⊢ HasSum (fun k => ∫ (a : α), h ^ k * (G a * (kap k ‖X a‖ ‖Y a‖ * P0 k (dot (dir (X a)) (dir (Y a))))) ∂μ) (∫ (a : α), G a * (D h (X a) (Y a))⁻¹ ∂μ)
  have q1 (x y : Space) : min ‖x‖ ‖y‖ / max ‖x‖ ‖y‖ ≤ 1 := div_le_one_of_le₀ min_le_max (by positivity)
  refine hasSum_integral_of_dominated_convergence (fun k a => h ^ k * (2 * ‖G a * ‖X a - Y a‖⁻¹‖)) (fun k => Measurable.aestronglyMeasurable (by unfold kap; /-> k : ℕ  ⊢ Measurable fun a => h ^ k * (G a * ((min ‖X a‖ ‖Y a‖ / max ‖X a‖ ‖Y a‖) ^ k / max ‖X a‖ ‖Y a‖ * P0 k (dot (dir (X a)) (dir (Y a))))) -/ fun_prop))
    (fun k => ne.mono fun a e => ?_) (.of_forall fun a => (summable_geometric_of_lt_one h0 h1).mul_right _)
    (by simp only [tsum_mul_right]; exact (I.norm.const_mul 2).const_mul _) (ne.mono fun a e => ?_)
  --> k : ℕ;  a : α;  e : X a ≠ Y a  ⊢ ‖…‖ ≤ h ^ k * (2 * ‖G a * ‖X a - Y a‖⁻¹‖)
  · have p := np e
    --> p : 0 < ‖X a - Y a‖ / 2
    have : ‖kap k ‖X a‖ ‖Y a‖‖ ≤ 1 ^ k / (‖X a - Y a‖ / 2) := by rw [kap, Real.norm_of_nonneg (by positivity)]; gcongr; /-> ⊢ min ‖X a‖ ‖Y a‖ / max ‖X a‖ ‖Y a‖ ≤ 1 -/ exacts [q1 _ _, mx _ _]
    simp only [norm_mul, norm_inv, norm_norm, norm_pow, Real.norm_of_nonneg h0]
    --> ⊢ h ^ k * (‖G a‖ * (‖kap k ‖X a‖ ‖Y a‖‖ * ‖P0 k (dot (dir (X a)) (dir (Y a)))‖)) ≤ h ^ k * (2 * (‖G a‖ * ‖X a - Y a‖⁻¹))
    grw [this, Real.norm_eq_abs (P0 ..), P0_le k (dot_le (norm_dir _) (norm_dir _))]; apply le_of_eq; simp only [one_pow]; /-> ⊢ h ^ k * (‖G a‖ * (1 / (‖X a - Y a‖ / 2) * 1)) = h ^ k * (2 * (‖G a‖ * ‖X a - Y a‖⁻¹)) -/ field_simp
  --> a : α;  e : X a ≠ Y a
  --> ⊢ HasSum (fun n => h ^ n * (G a * (kap n ‖X a‖ ‖Y a‖ * P0 n (dot (dir (X a)) (dir (Y a)))))) (G a * (D h (X a) (Y a))⁻¹)
  · have p := (np e).trans_le (mx _ _)
    --> p : 0 < max ‖X a‖ ‖Y a‖
    have cv {f g : ℕ → ℝ} {a b} (h : HasSum g b) (e : f = g) (k : a = b) : HasSum f a := e ▸ k ▸ h
    refine cv ((generating (dot_le (norm_dir (X a)) (norm_dir (Y a))) (by positivity) ((mul_le_of_le_one_right h0 (q1 (X a) (Y a))).trans_lt h1)).mul_left
      (G a * (√(max ‖X a‖ ‖Y a‖ ^ 2))⁻¹)) ?_ ?_
    --> ⊢ … = fun i => G a * (√(max ‖X a‖ ‖Y a‖ ^ 2))⁻¹ * ((h * (min ‖X a‖ ‖Y a‖ / max ‖X a‖ ‖Y a‖)) ^ i * P0 i (dot (dir (X a)) (dir (Y a))))
    · ext k; rw [Real.sqrt_sq p.le, kap]; /-> k : ℕ  ⊢ h ^ k * (G a * ((min ‖X a‖ ‖Y a‖ / max ‖X a‖ ‖Y a‖) ^ k / max ‖X a‖ ‖Y a‖ * P0 k (dot (dir (X a)) (dir (Y a))))) = G a * (max ‖X a‖ ‖Y a‖)⁻¹ * (… ^ k * P0 k (dot (dir (X a)) (dir (Y a)))) -/ ring
    --> ⊢ G a * (D h (X a) (Y a))⁻¹ = G a * (√(max ‖X a‖ ‖Y a‖ ^ 2))⁻¹ * (√(1 - 2 * (h * (min ‖X a‖ ‖Y a‖ / max ‖X a‖ ‖Y a‖)) * dot (dir (X a)) (dir (Y a)) + (h * (min ‖X a‖ ‖Y a‖ / max ‖X a‖ ‖Y a‖)) ^ 2))⁻¹
    · rw [mul_assoc (G a), ← mul_inv, ← Real.sqrt_mul (sq_nonneg _)]; simp only [D]; congr 3; field_simp; /-> ⊢ max ‖X a‖ ‖Y a‖ ^ 2 + h ^ 2 * min ‖X a‖ ‖Y a‖ ^ 2 - max ‖X a‖ ‖Y a‖ * h * min ‖X a‖ ‖Y a‖ * 2 * dot (dir (X a)) (dir (Y a)) = max ‖X a‖ ‖Y a‖ * (max ‖X a‖ ‖Y a‖ - h * min ‖X a‖ ‖Y a‖ * 2 * dot (dir (X a)) (dir (Y a))) + h ^ 2 * min ‖X a‖ ‖Y a‖ ^ 2 -/ ring

lemma min_psd {f m : Space → ℝ} (hf : BM f) (hm : Measurable m) {C} (b : ∀ x, 0 ≤ m x ∧ m x ≤ C) :
    0 ≤ ∫ p : Space × Space, f p.1 * f p.2 * min (m p.1) (m p.2) ∂volume.prod volume := by
  let k (t : ℝ) (x) : ℝ := if t ≤ m x then 1 else 0
  have mk : Measurable fun p : ℝ × Space => k p.1 p.2 := .ite (measurableSet_le (by fun_prop) (by fun_prop)) (by fun_prop) (by fun_prop)
  have := integral_integral_swap (μ := (volume : Measure Space).prod volume) (ν := volume.restrict (Set.Ioc 0 C)) (f := fun p t => k t p.1 * k t p.2 * (f p.1 * f p.2))
    (((hf.prod hf).int.comp_fst _).bdd_mul (c := 1) ((mk.comp (measurable_snd.prodMk measurable_fst.fst)).mul (mk.comp (measurable_snd.prodMk measurable_fst.snd))).aestronglyMeasurable
      (.of_forall fun p => by simp only [k, comp, Pi.mul_apply]; /-> p : (Space × Space) × ℝ  ⊢ ‖(if p.2 ≤ m p.1.1 then 1 else 0) * if p.2 ≤ m p.1.2 then 1 else 0‖ ≤ 1 -/ split_ifs <;> simp))
  --> this : ∫ (x : Space × Space), ∫ (y : ℝ) in Set.Ioc 0 C, k y x.1 * k y x.2 * (f x.1 * f x.2) ∂volume.prod volume = ∫ (y : ℝ) in Set.Ioc 0 C, ∫ (x : Space × Space), k y x.1 * k y x.2 * (f x.1 * f x.2) ∂volume.prod volume
  refine le_of_le_of_eq (integral_nonneg fun t => ?_) (this.symm.trans (integral_congr_ae (.of_forall fun p => ?_)))
  --> t : ℝ  ⊢ 0 t ≤ ∫ (x : Space × Space), k t x.1 * k t x.2 * (f x.1 * f x.2) ∂volume.prod volume
  · simp only [mul_mul_mul_comm (k t _)]; rw [integral_prod_mul (fun x => k t x * f x) fun x => k t x * f x]; /-> ⊢ 0 t ≤ (∫ (x : Space), k t x * f x ∂volume) * ∫ (y : Space), k t y * f y ∂volume -/ exact mul_self_nonneg _
  --> p : Space × Space
  --> ⊢ (fun x => ∫ (y : ℝ) in Set.Ioc 0 C, k y x.1 * k y x.2 * (f x.1 * f x.2)) p = (fun p => f p.1 * f p.2 * min (m p.1) (m p.2)) p
  · have e (t) : k t p.1 * k t p.2 = (Set.Iic (min (m p.1) (m p.2))).indicator 1 t := by simp only [k, Set.indicator]; simp; /-> ⊢ (if t ≤ m p.2 then if t ≤ m p.1 then 1 else 0 else 0) = if t ≤ m p.1 ∧ t ≤ m p.2 then 1 else 0 -/ grind
    simp only [integral_mul_const, e]; rw [setIntegral_indicator measurableSet_Iic, Set.Ioc_inter_Iic, min_eq_right (min_le_of_left_le (b _).2)]
    --> ⊢ (∫ (x : ℝ) in Set.Ioc 0 (min (m p.1) (m p.2)), 1 x) * (f p.1 * f p.2) = f p.1 * f p.2 * min (m p.1) (m p.2)
    simp [(b _).1, mul_comm]

variable (g : ℕ) [Big g] {R : ℝ → ℝ} {f : Space → ℝ}
def outer (k : ℕ) (r : ℝ) : ℝ := win g r ^ (2 * k + 1)
lemma kap_eq (k r s) : win g r * win g s * kap k r s = win g r * win g s * (r ^ k * s ^ k * min (outer g k r) (outer g k s)) := by
  wlog h : r ≤ s generalizing r s
  --> this : ∀ (r s : ℝ), r ≤ s → win g r * win g s * kap k r s = win g r * win g s * (r ^ k * s ^ k * min (outer g k r) (outer g k s))
  --> h : ¬r ≤ s
  · simpa only [kap, min_comm, max_comm, mul_comm] using this s r (by linarith)
  --> h : r ≤ s
  unfold outer win; split_ifs with a b <;> try simp only [zero_mul, mul_zero]
  --> a : rr g 1 < r ∧ r ≤ Rn g;  b : rr g 1 < s ∧ s ≤ Rn g
  --> ⊢ r⁻¹ * s⁻¹ * kap k r s = r⁻¹ * s⁻¹ * (r ^ k * s ^ k * min (r⁻¹ ^ (2 * k + 1)) (s⁻¹ ^ (2 * k + 1)))
  have := (rr_nonneg g 1).trans_lt a.1; have := this.trans_le h
  --> this✝ : 0 < r;  this : 0 < s
  rw [kap, min_eq_left h, max_eq_right h, min_eq_right (by gcongr), inv_pow, div_pow]; field_simp; /-> ⊢ s ^ (2 * k + 1) = s * (s ^ k) ^ 2 -/ ring
@[fun_prop] lemma LB.min {α : Type} [NormedAddCommGroup α] [MeasurableSpace α] {f g : α → ℝ} (hf : LB f) (hg : LB g) : LB fun x => min (f x) (g x) :=
  (LB.cont continuous_min).comp (hf.prodMk hg)

/-- Newton's theorem. -/
lemma newton (hR : LB R) (l) (y : Space) {U : ℝ → ℝ} (hU : LB U) (h : ∀ r, rr g 1 < r → r ≤ Rn g → 1 / max r ‖y‖ ≤ U r) :
    ∑ m ∈ ms l, ∫ z, ob g R (YY l m) z ^ 2 * ‖z - y‖⁻¹ ≤ deg l * ∫ r, R r * R r * U r ∂rm g := by
  have ap := area_pos; have dp := deg_pos l
  --> ap : 0 < area;  dp : 0 < deg l
  have b := (bmOb g hR (LB.const 1)).sq.lmul (LB.const (-1))
  --> b : BM fun x => -1 * ob g R (fun x => 1) x ^ 2
  have lk (k) : LB fun r => if rr g 1 < r then kap k r ‖y‖ else 0 := ⟨.ite measurableSet_Ioi (by unfold kap; fun_prop) (by fun_prop), fun _ => ⟨1 ^ k / rr g 1, fun r _ => by
    --> k : ℕ;  x✝¹ r : ℝ;  x✝ : ‖r‖ ≤ x✝¹  ⊢ ‖if rr g 1 < r then kap k r ‖y‖ else 0‖ ≤ 1 ^ k / rr g 1
    have p := rr_pos g one_pos
    --> p : 0 < rr g 1
    split_ifs with h; swap; /-> h : ¬rr g 1 < r  ⊢ ‖0‖ ≤ 1 ^ k / rr g 1 -/ simpa using p.le
    --> h : rr g 1 < r  ⊢ ‖kap k r ‖y‖‖ ≤ 1 ^ k / rr g 1
    have := p.trans h
    --> this : 0 < r
    rw [kap, Real.norm_of_nonneg (by positivity)]; gcongr; /-> ⊢ min r ‖y‖ / max r ‖y‖ ≤ 1 -/ exacts [div_le_one_of_le₀ min_le_max (by positivity), le_max_of_le_left h.le]⟩⟩
  have a := abelSum (X := fun z => z) (Y := fun _ => y) measurable_id measurable_const b.1.1 (Measure.ae_ne _ y) (b.coul1 y) 1
    (c := fun k => -1 * ((∫ r, R r * (R r * if rr g 1 < r then kap k r ‖y‖ else 0) ∂rm g) * if k = 0 then area else 0)) (fun k => by
      --> k : ℕ
      --> ⊢ ∫ (a : Space), -1 * ob g R (fun x => 1) a ^ 2 * (kap k ‖a‖ ‖y‖ * P0 k (dot (dir a) (dir y))) ∂volume = -1 * ((∫ (r : ℝ), R r * (R r * if rr g 1 < r then kap k r ‖y‖ else 0) ∂rm g) * if k = 0 then area else 0)
      have e := (((har_zon 0 (norm_dir y)).1).funk k (norm_dir y)).2
      --> e : ∫ (x : Space), P0 k (dot x (dir y)) * P0 0 (dot x (dir y)) ∂sph = if k = 0 then area / deg 0 * P0 0 (dot (dir y) (dir y)) else 0
      simp only [P0_zero, deg, Nat.cast_zero, mul_zero, zero_add, div_one, mul_one area] at e
      --> e : ∫ (x : Space), P0 k (dot x (dir y)) * 1 ∂sph = if k = 0 then area else 0
      rw [← e, ← ob_ob g hR (by fun_prop) (hR.mul (lk k)) (.const 1), ← integral_const_mul]; congr 1; ext z
      --> z : Space
      --> ⊢ -1 * ob g R (fun x => 1) z ^ 2 * (kap k ‖z‖ ‖y‖ * P0 k (dot (dir z) (dir y))) = -1 * (ob g R (fun x => P0 k (dot x (dir y))) z * ob g (fun x => R x * if rr g 1 < x then kap k x ‖y‖ else 0) (fun x => 1) z)
      by_cases h : rr g 1 < ‖z‖
      --> h : rr g 1 < ‖z‖
      · simp only [ob, if_pos h]; /-> ⊢ -1 * (win g ‖z‖ * R ‖z‖ * 1) ^ 2 * … = -1 * (win g ‖z‖ * R ‖z‖ * P0 k (dot (dir z) (dir y)) * (win g ‖z‖ * (R ‖z‖ * kap k ‖z‖ ‖y‖) * 1)) -/ ring
      --> h : ¬rr g 1 < ‖z‖
      · simp [ob, win, h]) (by simp +contextual)
  --> a : ∑ k ∈ range 1, -1 * ((∫ (r : ℝ), R r * (R r * if rr g 1 < r then kap k r ‖y‖ else 0) ∂rm g) * if k = 0 then area else 0) ≤ ∫ (a : Space), -1 * ob g R (fun x => 1) a ^ 2 * ‖a - y‖⁻¹ ∂volume
  rw [(HI.sum _ fun m => hi ((bmOb g hR (lbY l m)).sq.coul1 y)).same ((hi (b.coul1 y)).mul (-(deg l / area))) fun z => by
    --> z : Space
    --> ⊢ ∑ i ∈ ms l, ob g R (YY l i) z ^ 2 * ‖z - y‖⁻¹ = -(deg l / area) * (-1 * ob g R (fun x => 1) z ^ 2 * ‖z - y‖⁻¹)
    simp only [ob, mul_pow, ← sum_mul, ← mul_sum, sq (YY ..), Y_add l (norm_dir z) (norm_dir z), dot_self, norm_dir, one_pow, P0_one]; /-> ⊢ win g ‖z‖ ^ 2 * R ‖z‖ ^ 2 * (deg l / area * 1) * ‖z - y‖⁻¹ = -(deg l / area) * (-1 * (win g ‖z‖ ^ 2 * R ‖z‖ ^ 2 * 1) * ‖z - y‖⁻¹) -/ ring]
  --> ⊢ -(deg l / area) * ∫ (x : Space), -1 * ob g R (fun x => 1) x ^ 2 * ‖x - y‖⁻¹ ≤ …
  refine (mul_le_mul_of_nonpos_left a (neg_nonpos.2 (by positivity))).trans (le_of_eq_of_le ?_ (mul_le_mul_of_nonneg_left
    (integral_mono_ae (hR.mul (hR.mul (lk 0))).ri ((hR.mul hR).mul hU).ri ((ae_rm g).mono fun r k => ?_)) dp.le))
  --> ⊢ -(deg l / area) * ∑ k ∈ range 1, -1 * ((∫ (r : ℝ), R r * (R r * if rr g 1 < r then kap k r ‖y‖ else 0) ∂rm g) * if k = 0 then area else 0) = deg l * ∫ (x : ℝ), R x * (R x * if rr g 1 < x then kap 0 x ‖y‖ else 0) ∂rm g
  · rw [sum_range_one, if_pos rfl]; /-> ⊢ -(deg l / area) * (-1 * ((∫ (r : ℝ), R r * (R r * if rr g 1 < r then kap 0 r ‖y‖ else 0) ∂rm g) * area)) = … -/ field_simp
  --> r : ℝ;  k : rr g 1 < r ∧ r ≤ Rn g
  --> ⊢ (fun x => R x * (R x * if rr g 1 < x then kap 0 x ‖y‖ else 0)) r ≤ (fun r => R r * R r * U r) r
  · simpa only [if_pos k.1, kap, pow_zero, mul_assoc] using mul_le_mul_of_nonneg_left (h r k.1 k.2) (mul_self_nonneg (R r))

def wf (f : Space → ℝ) (x : Space) : ℝ := win g ‖x‖ * f x
lemma exchange (hR : LB R) (hf : BM f) (l K) : ∃ c : ℕ → ℝ, ∑ k ∈ range K, c k ≤ ∑ m ∈ ms l, KK (ob g R (YY l m)) f ∧
    ∀ k, HI (volume.prod volume) (fun p : Space × Space => deg l / area * (P0 l (dot (dir p.1) (dir p.2)) * P0 k (dot (dir p.1) (dir p.2))) *
      (wf g f p.1 * wf g f p.2) * (R ‖p.1‖ * R ‖p.2‖ * kap k ‖p.1‖ ‖p.2‖)) (c k) := by
  let F (m x) := ob g R (YY l m) x * f x
  have b (m) : BM (F m) := hf.lmul (bmOb g hR (lbY l m)).1
  have I0 (m) : HI (volume.prod volume) (fun p : Space × Space => F m p.1 * F m p.2 * ‖p.2 - p.1‖⁻¹) (KK (ob g R (YY l m)) f) := by
    have k := ((b m).prod (b m)).coul (μ := volume) continuous_id'
    --> k : Integrable (fun p => F m p.1 * F m p.2 * ‖p.2 - p.1‖⁻¹) (volume.prod volume)
    exact ⟨k, by rw [integral_prod _ k]; /-> ⊢ ∫ (x : Space) (y : Space), F m (x, y).1 * F m (x, y).2 * ‖(x, y).2 - (x, y).1‖⁻¹ = KK (ob g R (YY l m)) f -/ simp only [KK, F, mul_assoc, integral_const_mul]⟩
  have I := (HI.sum (ms l) I0).congr (g := fun p => (∑ m ∈ ms l, F m p.1 * F m p.2) * ‖p.1 - p.2‖⁻¹)
      fun p => by rw [sum_mul, norm_sub_rev]
  --> I : HI (volume.prod volume) (fun p => (∑ m ∈ ms l, F m p.1 * F m p.2) * ‖p.1 - p.2‖⁻¹) (∑ i ∈ ms l, KK (ob g R (YY l i)) f)
  have bb (k m q) : BM fun x => F m x * (‖x‖ ^ k * YY k q (dir x)) := (b m).mul (by fun_prop)
  have lo (k) : LB fun p : Space × Space => min (outer g k ‖p.1‖) (outer g k ‖p.2‖) := by unfold outer; /-> ⊢ LB fun p => min (win g ‖p.1‖ ^ (2 * k + 1)) (win g ‖p.2‖ ^ (2 * k + 1)) -/ fun_prop
  have T0 (k m q) := hi ((((bb k m q).prod (bb k m q)).mul (lo k)).int (μ := volume.prod volume))
  --> T0 : ∀ (k m q : ℕ), HI (volume.prod volume) (fun x => F m x.1 * (‖x.1‖ ^ k * YY k q (dir x.1)) * (F m x.2 * (‖x.2‖ ^ k * YY k q (dir x.2))) * min (outer g k ‖x.1‖) (outer g k ‖x.2‖)) (∫ (x : Space × Space), F m x.1 * (‖x.1‖ ^ k * YY k q (dir x.1)) * (F m x.2 * (‖x.2‖ ^ k * YY k q (dir x.2))) * min (outer g k ‖x.1‖) (outer g k ‖x.2‖) ∂volume.prod volume)
  have T (k) := ((HI.sum (ms l) fun m => HI.sum (ms k) (T0 k m)).mul (area / deg k)).congr
    (g := fun p => (∑ m ∈ ms l, F m p.1 * F m p.2) * (kap k ‖p.1‖ ‖p.2‖ * P0 k (dot (dir p.1) (dir p.2)))) fun p => by
      --> k : ℕ;  p : Space × Space
      --> ⊢ area / deg k * ∑ i ∈ ms l, ∑ i_1 ∈ ms k, F i p.1 * (‖p.1‖ ^ k * YY k i_1 (dir p.1)) * (F i p.2 * (‖p.2‖ ^ k * YY k i_1 (dir p.2))) * min (outer g k ‖p.1‖) (outer g k ‖p.2‖) = (∑ m ∈ ms l, F m p.1 * F m p.2) * (kap k ‖p.1‖ ‖p.2‖ * P0 k (dot (dir p.1) (dir p.2)))
      rw [Y_add' k (norm_dir _) (norm_dir _), sum_mul]; simp only [mul_sum, F, ob]
      refine sum_congr rfl fun m _ => sum_congr rfl fun q _ => ?_
      --> m : ℕ;  x✝¹ : m ∈ ms l;  q : ℕ;  x✝ : q ∈ ms k
      --> ⊢ area / deg k * (win g ‖p.1‖ * R ‖p.1‖ * YY l m (dir p.1) * f p.1 * (‖p.1‖ ^ k * YY k q (dir p.1)) * (win g ‖p.2‖ * R ‖p.2‖ * YY l m (dir p.2) * f p.2 * (‖p.2‖ ^ k * YY k q (dir p.2))) * …) = win g ‖p.1‖ * R ‖p.1‖ * YY l m (dir p.1) * f p.1 * (win g ‖p.2‖ * R ‖p.2‖ * YY l m (dir p.2) * f p.2) * (kap k ‖p.1‖ ‖p.2‖ * (area / deg k * (YY k q (dir p.1) * YY k q (dir p.2))))
      linear_combination -(area / deg k * R ‖p.1‖ * R ‖p.2‖ * f p.1 * f p.2 * YY l m (dir p.1) * YY l m (dir p.2) * YY k q (dir p.1) * YY k q (dir p.2)) * kap_eq g k ‖p.1‖ ‖p.2‖
  --> T : ∀ (k : ℕ), HI (volume.prod volume) (fun p => (∑ m ∈ ms l, F m p.1 * F m p.2) * (kap k ‖p.1‖ ‖p.2‖ * P0 k (dot (dir p.1) (dir p.2)))) (area / deg k * ∑ i ∈ ms l, ∑ i_1 ∈ ms k, ∫ (x : Space × Space), F i x.1 * (‖x.1‖ ^ k * YY k i_1 (dir x.1)) * (F i x.2 * (‖x.2‖ ^ k * YY k i_1 (dir x.2))) * min (outer g k ‖x.1‖) (outer g k ‖x.2‖) ∂volume.prod volume)
  refine ⟨_, (abelSum (G := fun p : Space × Space => ∑ m ∈ ms l, F m p.1 * F m p.2) measurable_fst measurable_snd (LB.sum (ms l) fun m => ((b m).prod (b m)).1).1 ?_ I.1 K (fun k => (T k).2) fun k _ => ?_).trans_eq I.2, fun k => (T k).congr fun p => ?_⟩
  --> ⊢ ∀ᵐ (a : Space × Space) ∂volume.prod volume, a.1 ≠ a.2
  · exact (Measure.ae_prod_iff_ae_ae (measurableSet_eq_fun measurable_fst measurable_snd).compl).2 (.of_forall fun x => (Measure.ae_ne _ x).mono fun _ => Ne.symm)
  --> k : ℕ;  x✝ : k ∉ range K
  --> ⊢ 0 ≤ area / deg k * ∑ i ∈ ms l, ∑ i_1 ∈ ms k, ∫ (x : Space × Space), F i x.1 * (‖x.1‖ ^ k * YY k i_1 (dir x.1)) * (F i x.2 * (‖x.2‖ ^ k * YY k i_1 (dir x.2))) * min (outer g k ‖x.1‖) (outer g k ‖x.2‖) ∂volume.prod volume
  · obtain ⟨C, hC⟩ := (bmOb g (R := fun r => win g r ^ (2 * k)) (by fun_prop) (LB.const 1)).bdd
    --> C : ℝ;  hC : ∀ (x : Space), ‖ob g (fun r => win g r ^ (2 * k)) (fun x => 1) x‖ ≤ C
    exact mul_nonneg (div_pos area_pos (deg_pos k)).le (sum_nonneg fun m _ => sum_nonneg fun q _ => min_psd (bb k m q) (m := fun x => outer g k ‖x‖)
      (((lbWin g).comp lbNorm).pow _).1 (C := C) fun x => ⟨pow_nonneg (win_nonneg g _) _, le_trans (by simp [ob, outer, pow_succ']) ((Real.le_norm_self _).trans (hC x))⟩)
  --> k : ℕ;  p : Space × Space
  --> ⊢ (∑ m ∈ ms l, F m p.1 * F m p.2) * (kap k ‖p.1‖ ‖p.2‖ * P0 k (dot (dir p.1) (dir p.2))) = …
  · rw [← mul_assoc (deg l / area), ← Y_add l (norm_dir _) (norm_dir _)]; simp only [sum_mul, F, ob, wf]; /-> ⊢ ∑ i ∈ ms l, win g ‖p.1‖ * R ‖p.1‖ * YY l i (dir p.1) * f p.1 * (win g ‖p.2‖ * R ‖p.2‖ * YY l i (dir p.2) * f p.2) * … = ∑ i ∈ ms l, YY l i (dir p.1) * YY l i (dir p.2) * P0 k (dot (dir p.1) (dir p.2)) * (win g ‖p.1‖ * f p.1 * (win g ‖p.2‖ * f p.2)) * … -/ exact sum_congr rfl fun m _ => by ring

/-! ## The field of one shell -/

variable (F l k : ℕ)
/-- `R` is close enough to the orbital of the certificate. -/
structure Close (R : ℝ → ℝ) : Prop where
  lb : LB R
  one : ∀ r, |R r - pl g (orb g F l k) r| ≤ 1 / 1000000000000
  two : ∫ r, |R r * R r - pl g (orb g F l k) r * pl g (orb g F l k) r| ∂rm g ≤ rr g 1 / 1000000000
lemma hi_dens (C) : HI (rm g) (fun r => pl g (orb g F l k) r * pl g (orb g F l k) r * dg g C r) (∑ j ∈ range (nn g), Numerics.dens g F l k j (C j 0) (C j 1)) :=
  int_tri g (fun j x => orb g F l k (j + x)) (fun j x => orb g F l k (j + x)) C
lemma in_cell {r} (h : rr g 1 ≤ r) (k : r ≤ Rn g) : li (rp g (ci g r)) (rp g (ci g r + 1)) (ta g r) = r ∧ 1 ≤ ci g r := by
  have := le_ci g (by have := Big.big (g := g); omega) h
  --> this : 1 ≤ ci g r
  simpa [rp, this] using pl_rr g ((rr_nonneg g 1).trans h) k
lemma rp_pos (j) : 0 < rp g j := rr_pos g (by omega)
lemma inv_cell (n : ℕ) {r} (h : rr g 1 ≤ r) : 1 / r ^ n ≤ li (1 / rp g (ci g r) ^ n) (1 / rp g (ci g r + 1) ^ n) (ta g r) := by
  obtain k | k := le_total r (Rn g)
  --> k : r ≤ Rn g
  · simpa only [(in_cell g h k).1] using li_inv n (rp_pos g (ci g r)) (rp_pos g (ci g r + 1)) (ta01 g r)
  --> k : Rn g ≤ r
  · rw [li, (ci_out g k).2, mul_one, add_sub_cancel, rp, max_eq_left (by omega), (ci_out g k).1, ← Rn]; have := Rn_pos g; /-> this : 0 < Rn g  ⊢ 1 / r ^ n ≤ 1 / Rn g ^ n -/ gcongr
variable {g F l k}
lemma direct_le (H : Close g F l k R) (hk : k < cnt g F l) (hf : BM f) : ∑ m ∈ ms l, JJ (ob g R (YY l m)) f ≤ deg l * ∫ y, f y ^ 2 * dg g (vj g F l k) ‖y‖ := by
  refine (HI.sum _ fun m => hi (f := fun y => f y ^ 2 * ∫ z, ob g R (YY l m) z ^ 2 * ‖z - y‖⁻¹) (by
    --> m : ℕ  ⊢ Integrable (fun y => f y ^ 2 * ∫ (z : Space), ob g R (YY l m) z ^ 2 * ‖z - y‖⁻¹) volume
    simpa only [mul_assoc, integral_const_mul] using ((hf.sq.prod (bmOb g H.lb (lbY l m)).sq).coul (μ := volume) continuous_id').integral_prod_left)).le
    ((hi (hf.sq.mul (by fun_prop)).int).mul _) fun y => ?_
  --> y : Space
  --> ⊢ ∑ i ∈ ms l, f y ^ 2 * ∫ (z : Space), ob g R (YY l i) z ^ 2 * ‖z - y‖⁻¹ ≤ deg l * (f y ^ 2 * dg g (vj g F l k) ‖y‖)
  rw [← mul_sum, mul_left_comm]; gcongr
  --> ⊢ ∑ i ∈ ms l, ∫ (z : Space), ob g R (YY l i) z ^ 2 * ‖z - y‖⁻¹ ≤ deg l * dg g (vj g F l k) ‖y‖
  let C (x j b) := 1 / rp g (if j ≤ ci g ‖y‖ then ci g ‖y‖ + x else j + b)
  have r1 := rr_pos g one_pos; have lb := H.lb
  --> r1 : 0 < rr g 1;  lb : LB R
  refine (newton g lb l y (U := fun r => li (dg g (C 0) r) (dg g (C 1) r) (ta g ‖y‖)) (by unfold li; fun_prop) fun r a b => ?_).trans (mul_le_mul_of_nonneg_left ?_ (deg_pos l).le)
  --> r : ℝ;  a : rr g 1 < r;  b : r ≤ Rn g  ⊢ 1 / max r ‖y‖ ≤ li (dg g (C 0) r) (dg g (C 1) r) (ta g ‖y‖)
  · by_cases e : ci g r ≤ ci g ‖y‖ <;> simp only [dg, C, e, if_true, if_false, li_same]
    --> e : ci g r ≤ ci g ‖y‖
    --> ⊢ 1 / max r ‖y‖ ≤ li (1 / rp g (ci g ‖y‖ + 0)) (1 / rp g (ci g ‖y‖ + 1)) (ta g ‖y‖)
    · have h := (rr_le g ((in_cell g a.le b).2.trans e)).trans (ci_le g (norm_nonneg y))
      --> h : rr g 1 ≤ ‖y‖
      exact (one_div_le_one_div_of_le (r1.trans_le h) (le_max_right _ _)).trans (by simpa using inv_cell g 1 h)
    --> e : ¬ci g r ≤ ci g ‖y‖  ⊢ 1 / max r ‖y‖ ≤ li (1 / rp g (ci g r + 0)) (1 / rp g (ci g r + 1)) (ta g r)
    · exact (one_div_le_one_div_of_le (r1.trans a) (le_max_left _ _)).trans (by simpa using inv_cell g 1 a.le)
  --> ⊢ ∫ (r : ℝ), R r * R r * li (dg g (C 0) r) (dg g (C 1) r) (ta g ‖y‖) ∂rm g ≤ dg g (vj g F l k) ‖y‖
  refine ((hi (LB.ri (by unfold li; fun_prop))).le ((((hi_dens g F l k (C 0)).mul (1 - ta g ‖y‖)).add ((hi_dens g F l k (C 1)).mul (ta g ‖y‖))).add
    ((hi (LB.ri (f := fun r => |R r * R r - pl g (orb g F l k) r * pl g (orb g F l k) r|) (by fun_prop))).mul (1 / rr g 1))) fun r => ?_).trans ?_
  --> r : ℝ
  --> ⊢ … ≤ (1 - ta g ‖y‖) * (pl g (orb g F l k) r * pl g (orb g F l k) r * dg g (C 0) r) + ta g ‖y‖ * (pl g (orb g F l k) r * pl g (orb g F l k) r * dg g (C 1) r) + 1 / rr g 1 * |R r * R r - pl g (orb g F l k) r * pl g (orb g F l k) r|
  · have c0 (x j b) : 0 ≤ C x j b := (one_div_pos.2 (rp_pos g _)).le
    have c1 (x j b) : C x j b ≤ 1 / rr g 1 := one_div_le_one_div_of_le r1 (rr_le g (le_max_right _ _))
    have a : 0 ≤ li (dg g (C 0) r) (dg g (C 1) r) (ta g ‖y‖) := by apply_rules [li_lb, ta01]
    have b : li (dg g (C 0) r) (dg g (C 1) r) (ta g ‖y‖) ≤ 1 / rr g 1 := by apply_rules [li_ub, ta01]
    have := mul_le_mul (le_abs_self (R r * R r - pl g (orb g F l k) r * pl g (orb g F l k) r)) b a (abs_nonneg _)
    --> this : (R r * R r - pl g (orb g F l k) r * pl g (orb g F l k) r) * li (dg g (C 0) r) (dg g (C 1) r) (ta g ‖y‖) ≤ |R r * R r - pl g (orb g F l k) r * pl g (orb g F l k) r| * (1 / rr g 1)
    unfold li at this ⊢; /-> this : … * (dg g (C 0) r + (dg g (C 1) r - dg g (C 0) r) * ta g ‖y‖) ≤ …  ⊢ R r * R r * (dg g (C 0) r + (dg g (C 1) r - dg g (C 0) r) * ta g ‖y‖) ≤ … -/ linarith
  --> ⊢ (1 - ta g ‖y‖) * ∑ j ∈ range (nn g), Numerics.dens g F l k j (C 0 j 0) (C 0 j 1) + ta g ‖y‖ * ∑ j ∈ range (nn g), Numerics.dens g F l k j (C 1 j 0) (C 1 j 1) + 1 / rr g 1 * ∫ (x : ℝ), |R x * R x - pl g (orb g F l k) x * pl g (orb g F l k) x| ∂rm g ≤ dg g (vj g F l k) ‖y‖
  · grw [H.two]; simp only [dg, vj, hk, ci_lt, and_self, if_true, C, li, add_zero]; apply le_of_eq; field_simp; ring

lemma factor_err (H : Close g F l k R) (K s) {r} (a : rr g 1 ≤ r) (b : r ≤ Rn g) :
    |R r * pw K s r - pl g (ab g F l k K s) r| ≤ aberr g F l k K s (ci g r) := by
  obtain ⟨e, c1⟩ := in_cell g a b
  --> e : li (rp g (ci g r)) (rp g (ci g r + 1)) (ta g r) = r;  c1 : 1 ≤ ci g r
  have cv : ConvexOn ℝ (Set.Ioi 0) (pw K s) := by
    unfold pw; split_ifs; /-> h✝ : s = 0  ⊢ ConvexOn ℝ (Set.Ioi 0) fun r => r ^ K -/ exacts [by simpa using convexOn_zpow (𝕜 := ℝ) K, by simpa only [zpow_neg, zpow_natCast, one_div] using convexOn_zpow (𝕜 := ℝ) (-(K + 1 : ℕ))]
  have t := ta01 g r; have t' : 0 ≤ 1 - ta g r ∧ 1 - ta g r ≤ 1 := by constructor <;> linarith
  --> t : 0 ≤ ta g r ∧ ta g r ≤ 1
  have p0 := rp_pos g (ci g r); have p1 := rp_pos g (ci g r + 1)
  --> p0 : 0 < rp g (ci g r);  p1 : 0 < rp g (ci g r + 1)
  have pos {t} (h) := (lt_min p0 p1).trans_le (li_lb (t := t) (min_le_left _ _) (min_le_right _ _) h)
  --> pos : ∀ {t : ℝ}, 0 ≤ t ∧ t ≤ 1 → 0 < li (rp g (ci g r)) (rp g (ci g r + 1)) t
  have h1 := li_convex cv p0 p1 t; have h2 := li_convex cv p0 p1 t'
  --> h1 : pw K s (li (rp g (ci g r)) (rp g (ci g r + 1)) (ta g r)) ≤ li (pw K s (rp g (ci g r))) (pw K s (rp g (ci g r + 1))) (ta g r)
  --> h2 : pw K s (li (rp g (ci g r)) (rp g (ci g r + 1)) (1 - ta g r)) ≤ li (pw K s (rp g (ci g r))) (pw K s (rp g (ci g r + 1))) (1 - ta g r)
  have h3 := li_convex cv (pos t) (pos t') (t := 1 / 2) (by norm_num)
  --> h3 : pw K s (li (li (rp g (ci g r)) (rp g (ci g r + 1)) (ta g r)) (li (rp g (ci g r)) (rp g (ci g r + 1)) (1 - ta g r)) (1 / 2)) ≤ li (pw K s (li (rp g (ci g r)) (rp g (ci g r + 1)) (ta g r))) (pw K s (li (rp g (ci g r)) (rp g (ci g r + 1)) (1 - ta g r))) (1 / 2)
  rw [show li (li _ _ (ta g r)) (li (rp g (ci g r)) (rp g (ci g r + 1)) (1 - ta g r)) (1 / 2) = mid g (ci g r) by simp [li, mid, rp, c1, rr_succ]; ring, e, li] at h3
  --> h3 : pw K s (mid g (ci g r)) ≤ pw K s r + (pw K s … - pw K s r) * (1 / 2)
  rw [e] at h1
  --> h1 : pw K s r ≤ li (pw K s (rp g (ci g r))) (pw K s (rp g (ci g r + 1))) (ta g r)
  let p := pl g (fun j => pw K s (rp g j)) r
  have h4 : |pw K s r - p| ≤ pw K s (rp g (ci g r)) + pw K s (rp g (ci g r + 1)) - 2 * pw K s (mid g (ci g r)) := by
    rw [abs_of_nonpos (sub_nonpos.2 (show _ ≤ p from h1))]; simp only [p, pl, li] at h2 h3 ⊢; linarith
  have h5 : |pw K s r| ≤ _ := (abs_le_abs_of_nonneg (by have := e ▸ pos t; unfold pw; split_ifs <;> positivity) h1).trans (li_max _ _ t)
  --> h5 : |pw K s r| ≤ max |pw K s (rp g (ci g r))| |pw K s (rp g (ci g r + 1))|
  rw [show R r * pw K s r - pl g (ab g F l k K s) r = pl g (orb g F l k) r * (pw K s r - p) + (pl g (orb g F l k) r * p - pl g (ab g F l k K s) r)
    + pw K s r * (R r - pl g (orb g F l k) r) by ring]
  --> ⊢ |pl g (orb g F l k) r * (pw K s r - p) + (pl g (orb g F l k) r * p - pl g (ab g F l k K s) r) + pw K s r * (R r - pl g (orb g F l k) r)| ≤ aberr g F l k K s (ci g r)
  refine (abs_add_three _ _ _).trans (add_le_add (add_le_add ?_ (li_mul _ _ _ _ t)) ?_) <;> rw [abs_mul]
  --> ⊢ |pl g (orb g F l k) r| * |pw K s r - p| ≤ max |orb g F l k (ci g r)| |orb g F l k (ci g r + 1)| * (pw K s (rp g (ci g r)) + pw K s (rp g (ci g r + 1)) - 2 * pw K s (mid g (ci g r)))
  · exact mul_le_mul (li_max _ _ t) h4 (abs_nonneg _) (by positivity)
  --> ⊢ |pw K s r| * |R r - pl g (orb g F l k) r| ≤ max |pw K s (rp g (ci g r))| |pw K s (rp g (ci g r + 1))| / 1000000000000
  · grw [H.one r, h5, mul_one_div]
def kfit (g F l k K : ℕ) (r s : ℝ) : ℝ :=
  if ci g r ≤ ci g s then pl g (ab g F l k K 0) r * pl g (ab g F l k K 1) s else pl g (ab g F l k K 0) s * pl g (ab g F l k K 1) r
lemma kernel_err (H : Close g F l k R) (K) {r s} (hr : rr g 1 < r ∧ r ≤ Rn g) (hs : rr g 1 < s ∧ s ≤ Rn g) :
    |R r * R s * kap K r s - kfit g F l k K r s| ≤ kerr g F l k K (min (ci g r) (ci g s)) (max (ci g r) (ci g s)) := by
  have key {r s} (hr : rr g 1 < r ∧ r ≤ Rn g) (hs : rr g 1 < s ∧ s ≤ Rn g) (h : r ≤ s) : ci g r ≤ ci g s ∧
      |R r * R s * kap K r s - pl g (ab g F l k K 0) r * pl g (ab g F l k K 1) s| ≤
        aberr g F l k K 0 (ci g r) * (abmax g F l k K 1 (ci g s) + aberr g F l k K 1 (ci g s)) + abmax g F l k K 0 (ci g r) * aberr g F l k K 1 (ci g s) := by
    have q {a b c d A B C D : ℝ} (h1 : |a - c| ≤ A) (h2 : |b - d| ≤ B) (h3 : |c| ≤ C) (h4 : |d| ≤ D) : |a * b - c * d| ≤ A * (D + B) + C * B := by
      have := (abs_nonneg _).trans h1; have := (abs_nonneg _).trans h3
      --> this✝ : 0 ≤ A;  this : 0 ≤ C
      rw [show a * b - c * d = (a - c) * (d + (b - d)) + c * (b - d) by ring]; /-> ⊢ |(a - c) * (d + (b - d)) + c * (b - d)| ≤ A * (D + B) + C * B -/ grw [abs_add_le, abs_mul, abs_mul, abs_add_le, h1, h3, h2, h4]
    refine ⟨le_ci g (ci_lt g r) ((ci_le g ((rr_nonneg g 1).trans hr.1.le)).trans h), le_of_eq_of_le ?_
      (q (factor_err H K 0 hr.1.le hr.2) (factor_err H K 1 hs.1.le hs.2) (li_max _ _ (ta01 g r)) (li_max _ _ (ta01 g s)))⟩
    --> ⊢ … = |R r * pw K 0 r * (R s * pw K 1 s) - pl g (ab g F l k K 0) r * pl g (ab g F l k K 1) s|
    congr 2; simp [kap, pw, h]; /-> ⊢ R r * R s * ((r / s) ^ K / s) = R r * r ^ K * (R s * (s ^ (K + 1))⁻¹) -/ ring
  obtain h | h := le_total r s
  --> h : r ≤ s
  · obtain ⟨a, b⟩ := key hr hs h
    --> a : ci g r ≤ ci g s
    --> b : |R r * R s * kap K r s - pl g (ab g F l k K 0) r * pl g (ab g F l k K 1) s| ≤ aberr g F l k K 0 (ci g r) * (abmax g F l k K 1 (ci g s) + aberr g F l k K 1 (ci g s)) + abmax g F l k K 0 (ci g r) * aberr g F l k K 1 (ci g s)
    rw [kfit, if_pos a, min_eq_left a, max_eq_right a]; /-> ⊢ |R r * R s * kap K r s - pl g (ab g F l k K 0) r * pl g (ab g F l k K 1) s| ≤ kerr g F l k K (ci g r) (ci g s) -/ exact b.trans (le_add_of_nonneg_right (by positivity))
  --> h : s ≤ r
  obtain ⟨a, b⟩ := key hs hr h
  --> a : ci g s ≤ ci g r
  --> b : |R s * R r * kap K s r - pl g (ab g F l k K 0) s * pl g (ab g F l k K 1) r| ≤ aberr g F l k K 0 (ci g s) * (abmax g F l k K 1 (ci g r) + aberr g F l k K 1 (ci g r)) + abmax g F l k K 0 (ci g s) * aberr g F l k K 1 (ci g r)
  rw [show R r * R s * kap K r s = R s * R r * kap K s r by simp only [kap, min_comm, max_comm, mul_comm], kfit, min_eq_right a, max_eq_left a]
  --> ⊢ |R s * R r * kap K s r - if ci g r ≤ ci g s then pl g (ab g F l k K 0) r * pl g (ab g F l k K 1) s else pl g (ab g F l k K 0) s * pl g (ab g F l k K 1) r| ≤ kerr g F l k K (ci g s) (ci g r)
  split_ifs with c; swap; /-> c : ¬ci g r ≤ ci g s  ⊢ |R s * R r * kap K s r - pl g (ab g F l k K 0) s * pl g (ab g F l k K 1) r| ≤ kerr g F l k K (ci g s) (ci g r) -/ exact b.trans (le_add_of_nonneg_right (by positivity))
  --> c : ci g r ≤ ci g s
  --> ⊢ |R s * R r * kap K s r - pl g (ab g F l k K 0) r * pl g (ab g F l k K 1) s| ≤ kerr g F l k K (ci g s) (ci g r)
  refine (abs_sub_le _ _ _).trans (add_le_add b ?_)
  --> ⊢ |pl g (ab g F l k K 0) s * pl g (ab g F l k K 1) r - …| ≤ if ci g s = ci g r then |ab g F l k K 0 (ci g s + 1) * ab g F l k K 1 (ci g s) - ab g F l k K 0 (ci g s) * ab g F l k K 1 (ci g s + 1)| else 0
  have t := ta01 g r; have u := ta01 g s
  --> t : 0 ≤ ta g r ∧ ta g r ≤ 1;  u : 0 ≤ ta g s ∧ ta g s ≤ 1
  rw [if_pos (by omega)]; refine le_of_eq_of_le ?_ (mul_le_of_le_one_right (abs_nonneg _) (show |ta g s - ta g r| ≤ 1 by rw [abs_le]; /-> ⊢ -1 ≤ ta g s - ta g r ∧ ta g s - ta g r ≤ 1 -/ constructor <;> linarith))
  --> ⊢ … = … * |ta g s - ta g r|
  rw [← abs_mul]; congr 1; simp only [pl, li, le_antisymm c a]; /-> ⊢ (ab g F l k K 0 (ci g s) + (ab g F l k K 0 (ci g s + 1) - ab g F l k K 0 (ci g s)) * ta g s) * (ab g F l k K 1 (ci g s) + (ab g F l k K 1 (ci g s + 1) - ab g F l k K 1 (ci g s)) * ta g r) - (ab g F l k K 0 (ci g s) + (ab g F l k K 0 (ci g s + 1) - ab g F l k K 0 (ci g s)) * ta g r) * (ab g F l k K 1 (ci g s) + (ab g F l k K 1 (ci g s + 1) - ab g F l k K 1 (ci g s)) * ta g s) = (… - …) * (ta g s - ta g r) -/ ring

lemma exchange_le (H : Close g F l k R) (hk : k < cnt g F l) (hf : BM f) {n} (hn : l + KX g F ≤ n) :
    ∑ m ∈ range n, ctr g (Gam g f m) (xk g F l k m) ≤ ∑ m ∈ ms l, KK (ob g R (YY l m)) f + deg l * ∫ y, f y ^ 2 * dg g (fun j _ => er g F l k j) ‖y‖ := by
  obtain ⟨c, h1, h2⟩ := exchange g H.lb hf l (KX g F)
  --> c : ℕ → ℝ;  h1 : ∑ k ∈ range (KX g F), c k ≤ ∑ m ∈ ms l, KK (ob g R (YY l m)) f
  --> h2 : ∀ (k : ℕ), HI (volume.prod volume) (fun p => deg l / area * (P0 l (dot (dir p.1) (dir p.2)) * P0 k (dot (dir p.1) (dir p.2))) * (wf g f p.1 * wf g f p.2) * (R ‖p.1‖ * R ‖p.2‖ * kap k ‖p.1‖ ‖p.2‖)) (c k)
  have ap := area_pos; have dp := deg_pos l
  --> ap : 0 < area;  dp : 0 < deg l
  let ε (K i j) := kerr g F l k K (min i j) (max i j)
  let E (K i) := ∑ j ∈ range (nn g), wd g j * ε K i j
  let w (x : Space) := f x ^ 2 * (win g ‖x‖ * ‖x‖) ^ 2
  have bw : BM w := hf.sq.mul (by fun_prop)
  have iE (K) := hi (bw.mul ((lbCi g (E K)).comp lbNorm)).int (μ := volume)
  --> iE : ∀ (K : ℕ), HI volume (fun x => w x * E K (ci g ‖x‖)) (∫ (x : Space), w x * E K (ci g ‖x‖))
  have err (K) : HI (volume.prod volume) (fun p : Space × Space => w p.1 * win g ‖p.2‖ ^ 2 * ε K (ci g ‖p.1‖) (ci g ‖p.2‖)) (area * ∫ x, w x * E K (ci g ‖x‖)) := by
    have lb : LB fun p : Space × Space => ε K (ci g ‖p.1‖) (ci g ‖p.2‖) := by
      simpa [ci_lt] using LB.sum (α := Space × Space) (range (nn g)) fun j =>
        ((lbCi g (ε K · j)).comp (lbNorm.comp LB.id.fst)).mul ((lbCi g fun i => if j = i then 1 else 0).comp (lbNorm.comp LB.id.snd))
    have I := ((bw.prod (bmOb g (.const 1) (.const 1)).sq).mul lb).int (μ := volume.prod volume)
    --> I : Integrable (fun x => w x.1 * ob g (fun x => 1) (fun x => 1) x.2 ^ 2 * ε K (ci g ‖x.1‖) (ci g ‖x.2‖)) (volume.prod volume)
    simp only [ob, mul_one] at I
    --> I : Integrable (fun x => w x.1 * win g ‖x.2‖ ^ 2 * ε K (ci g ‖x.1‖) (ci g ‖x.2‖)) (volume.prod volume)
    refine ⟨I, ?_⟩; rw [integral_prod _ I, ← integral_const_mul]; congr 1; ext x
    --> x : Space
    --> ⊢ ∫ (y : Space), w (x, y).1 * win g ‖(x, y).2‖ ^ 2 * ε K (ci g ‖(x, y).1‖) (ci g ‖(x, y).2‖) = area * (w x * E K (ci g ‖x‖))
    have := ob_ob g (lbDg g fun _ _ => 1) (.const 1) (lbDg g fun j _ => ε K (ci g ‖x‖) j) (.const 1)
    --> this : ∫ (x_1 : Space), ob g (dg g fun x x_2 => 1) (fun x => 1) x_1 * ob g (dg g fun j x_2 => ε K (ci g ‖x‖) j) (fun x => 1) x_1 = (∫ (r : ℝ), dg g (fun x x_1 => 1) r * dg g (fun j x_1 => ε K (ci g ‖x‖) j) r ∂rm g) * ∫ (w : Space), 1 * 1 ∂sph
    rw [int_flat] at this; simp only [ob, dg, li_same, mul_one, one_mul] at this
    --> this : ∫ (x_1 : Space), win g ‖x_1‖ * (win g ‖x_1‖ * ε K (ci g ‖x‖) (ci g ‖x_1‖)) = (∑ x_1 ∈ range (nn g), wd g x_1 * ε K (ci g ‖x‖) x_1) * ∫ (w : Space), 1 ∂sph
    simp only [sq (win ..), mul_assoc, integral_const_mul, this]; simp [area, E]; /-> ⊢ w x * ((∑ x_1 ∈ range (nn g), wd g x_1 * ε K (ci g ‖x‖) x_1) * sph.real Set.univ) = sph.real Set.univ * (w x * ∑ j ∈ range (nn g), wd g j * ε K (ci g ‖x‖) j) -/ ring
  have one (K) (hK : K ∈ range (KX g F)) : ∑ m ∈ range n, cc m K l * ctr g (Gam g f m) (fun i x j y =>
      if i ≤ j then ab g F l k K 0 (i + x) * ab g F l k K 1 (j + y) else ab g F l k K 0 (j + y) * ab g F l k K 1 (i + x)) ≤ c K + deg l * ∫ x, w x * E K (ci g ‖x‖) := by
    have I (i x m q) := (hf.lmul (bmOb g (lbDg g (dl i x)) (lbY m q)).1).int (μ := volume)
    --> I : ∀ (i x m q : ℕ), Integrable (fun x_1 => ob g (dg g (dl i x)) (YY m q) x_1 * f x_1) volume
    refine ((HI.sum _ fun m => (HI.ctr g (G := Gam g f m) (fun i x j y => HI.sum (ms m) fun q => ⟨(I i x m q).mul_prod (I j y m q), integral_prod_mul (L := ℝ) (fun z => ob g _ _ z * f z) fun z => ob g _ _ z * f z⟩) _).mul _).le
      ((h2 K).add (((err K).add ⟨(err K).1.swap, (integral_prod_swap _).trans (err K).2⟩).mul (deg l / area / 2))) fun ⟨x, y⟩ => ?_).trans_eq (by field_simp; /-> ⊢ c K * 2 + (deg l * ∫ (x : Space), w x * E K (ci g ‖x‖)) * (1 + 1) = 2 * (c K + …) -/ ring)
    --> x✝ : Space × Space;  x y : Space  ⊢ (long)
    refine le_of_eq_of_le (b := deg l / area * (P0 l (dot (dir x) (dir y)) * P0 K (dot (dir x) (dir y))) * (wf g f x * wf g f y) * kfit g F l k K ‖x‖ ‖y‖) ?_ ?_
    --> ⊢ (∑ i ∈ range n, cc i K l * (ctr g fun i_1 x_1 j y_1 => ∑ i_2 ∈ ms i, ob g (dg g (dl i_1 x_1)) (YY i i_2) (x, y).1 * f (x, y).1 * (ob g (dg g (dl j y_1)) (YY i i_2) (x, y).2 * f (x, y).2)) …) = deg l / area * (P0 l (dot (dir x) (dir y)) * P0 K (dot (dir x) (dir y))) * (wf g f x * wf g f y) * kfit g F l k K ‖x‖ ‖y‖
    · rw [P0_mul l K (n := n) (by rw [mem_range] at hK; omega), mul_sum, sum_mul, sum_mul]; refine sum_congr rfl fun m _ => ?_
      --> m : ℕ;  x✝ : m ∈ range n
      --> ⊢ (cc m K l * (ctr g fun i x_1 j y_1 => ∑ i_1 ∈ ms m, ob g (dg g (dl i x_1)) (YY m i_1) (x, y).1 * f (x, y).1 * (ob g (dg g (dl j y_1)) (YY m i_1) (x, y).2 * f (x, y).2)) …) = deg l / area * (linr l K m * P0 m (dot (dir x) (dir y))) * (wf g f x * wf g f y) * kfit g F l k K ‖x‖ ‖y‖
      rw [ctr_sum, Y_add' m (norm_dir x) (norm_dir y)]; simp only [mul_sum, sum_mul]; refine sum_congr rfl fun q _ => ?_
      --> q : ℕ;  x✝ : q ∈ ms m
      --> ⊢ (cc m K l * (ctr g fun i x_1 j y_1 => ob g (dg g (dl i x_1)) (YY m q) x * f x * (ob g (dg g (dl j y_1)) (YY m q) y * f y)) …) = deg l / area * (linr l K m * (area / deg m * (YY m q (dir x) * YY m q (dir y)))) * (wf g f x * wf g f y) * kfit g F l k K ‖x‖ ‖y‖
      have e (X : ℕ → ℕ → ℕ → ℕ → ℝ) : ctr g (fun i a j b => ob g (dg g (dl i a)) (YY m q) x * f x * (ob g (dg g (dl j b)) (YY m q) y * f y)) X =
          dg g (fun i a => dg g (X i a) ‖y‖) ‖x‖ * (wf g f x * wf g f y * YY m q (dir x) * YY m q (dir y)) := by
        rw [dg_dl]; simp only [dg_dl g (X _ _), ctr_apply, sum_mul, ob, wf]; congr! 4; /-> a✝³ : x✝³ ∈ range (nn g);  a✝² : x✝² ∈ range 2;  a✝¹ : x✝¹ ∈ range (nn g);  a✝ : x✝ ∈ range 2  ⊢ X x✝³ x✝² x✝¹ x✝ * (win g ‖x‖ * dg g (dl x✝³ x✝²) ‖x‖ * YY m q (dir x) * f x * (win g ‖y‖ * dg g (dl x✝¹ x✝) ‖y‖ * YY m q (dir y) * f y)) = X x✝³ x✝² x✝¹ x✝ * dg g (dl x✝¹ x✝) ‖y‖ * dg g (dl x✝³ x✝²) ‖x‖ * (win g ‖x‖ * f x * (win g ‖y‖ * f y) * YY m q (dir x) * YY m q (dir y)) -/ ring
      have := deg_pos m
      --> this : 0 < deg m
      rw [e]; simp only [dg, kfit, pl, cc, li, add_zero]; split_ifs <;> field_simp
    simp only [comp, Prod.swap]
    --> ⊢ deg l / area * (P0 l (dot (dir x) (dir y)) * P0 K (dot (dir x) (dir y))) * (wf g f x * wf g f y) * kfit g F l k K ‖x‖ ‖y‖ ≤ deg l / area * (P0 l (dot (dir x) (dir y)) * P0 K (dot (dir x) (dir y))) * (wf g f x * wf g f y) * (R ‖x‖ * R ‖y‖ * kap K ‖x‖ ‖y‖) + deg l / area / 2 * (w x * win g ‖y‖ ^ 2 * ε K (ci g ‖x‖) (ci g ‖y‖) + w y * win g ‖x‖ ^ 2 * ε K (ci g ‖y‖) (ci g ‖x‖))
    by_cases a : rr g 1 < ‖x‖ ∧ ‖x‖ ≤ Rn g; swap; /-> a : ¬(rr g 1 < ‖x‖ ∧ ‖x‖ ≤ Rn g) -/ simp [wf, w, show win g ‖x‖ = 0 from if_neg a]
    --> a : rr g 1 < ‖x‖ ∧ ‖x‖ ≤ Rn g
    by_cases b : rr g 1 < ‖y‖ ∧ ‖y‖ ≤ Rn g; swap; /-> b : ¬(rr g 1 < ‖y‖ ∧ ‖y‖ ≤ Rn g) -/ simp [wf, w, show win g ‖y‖ = 0 from if_neg b]
    --> b : rr g 1 < ‖y‖ ∧ ‖y‖ ≤ Rn g
    have u {r} (a : rr g 1 < r ∧ r ≤ Rn g) : win g r * r = 1 := by rw [win, if_pos a, inv_mul_cancel₀ ((rr_nonneg g 1).trans_lt a.1).ne']
    have q {p q a b d e : ℝ} (h1 : |p| ≤ 1) (h2 : |q| ≤ 1) (h3 : |d| ≤ e) : -(p * q * (a * b) * d) ≤ 1 * 1 * ((a ^ 2 + b ^ 2) / 2) * e := by
      refine (neg_le_abs _).trans ?_; simp only [abs_mul]; gcongr; /-> ⊢ |a| * |b| ≤ (a ^ 2 + b ^ 2) / 2 -/ nlinarith [sq_nonneg (|a| - |b|), sq_abs a, sq_abs b]
    have t := dot_le (norm_dir x) (norm_dir y)
    --> t : |dot (dir x) (dir y)| ≤ 1
    have := mul_le_mul_of_nonneg_left (q (a := f x * win g ‖y‖) (b := f y * win g ‖x‖) (P0_le l t) (P0_le K t) (kernel_err H K a b)) (div_pos dp ap).le
    --> this : deg l / area * -(P0 l (dot (dir x) (dir y)) * P0 K (dot (dir x) (dir y)) * (f x * win g ‖y‖ * (f y * win g ‖x‖)) * (R ‖x‖ * R ‖y‖ * kap K ‖x‖ ‖y‖ - kfit g F l k K ‖x‖ ‖y‖)) ≤ deg l / area * (1 * 1 * (((f x * win g ‖y‖) ^ 2 + (f y * win g ‖x‖) ^ 2) / 2) * kerr g F l k K (min (ci g ‖x‖) (ci g ‖y‖)) (max (ci g ‖x‖) (ci g ‖y‖)))
    simp only [w, u a, u b, ε, wf, min_comm (ci g ‖y‖), max_comm (ci g ‖y‖)]; /-> ⊢ … * (win g ‖x‖ * f x * (win g ‖y‖ * f y)) * kfit g F l k K ‖x‖ ‖y‖ ≤ … * (win g ‖x‖ * f x * (win g ‖y‖ * f y)) * (R ‖x‖ * R ‖y‖ * kap K ‖x‖ ‖y‖) + deg l / area / 2 * (f x ^ 2 * 1 ^ 2 * win g ‖y‖ ^ 2 * kerr g F l k K (min (ci g ‖x‖) (ci g ‖y‖)) (max (ci g ‖x‖) (ci g ‖y‖)) + f y ^ 2 * 1 ^ 2 * win g ‖x‖ ^ 2 * kerr g F l k K (min (ci g ‖x‖) (ci g ‖y‖)) (max (ci g ‖x‖) (ci g ‖y‖))) -/ linarith
  refine le_trans (le_of_eq ?_) ((sum_le_sum one).trans ?_)
  --> ⊢ … = ∑ i ∈ range (KX g F), ∑ m ∈ range n, cc m i l * (ctr g (Gam g f m)) fun i_1 x j y => if i_1 ≤ j then ab g F l k i 0 (i_1 + x) * ab g F l k i 1 (j + y) else ab g F l k i 0 (j + y) * ab g F l k i 1 (i_1 + x)
  · rw [sum_comm]; refine sum_congr rfl fun m _ => ?_
    --> m : ℕ;  x✝ : m ∈ range n
    --> ⊢ (ctr g (Gam g f m)) (xk g F l k m) = ∑ x ∈ range (KX g F), cc m x l * (ctr g (Gam g f m)) fun i x_1 j y => if i ≤ j then ab g F l k x 0 (i + x_1) * ab g F l k x 1 (j + y) else ab g F l k x 0 (j + y) * ab g F l k x 1 (i + x_1)
    simp only [← smul_eq_mul (cc ..), ← map_smul, ← map_sum]; congr 1; ext; simp only [Finset.sum_apply]; /-> ⊢ xk g F l k m x✝³ x✝² x✝¹ x✝ = ∑ c ∈ range (KX g F), (cc m c l • fun i x j y => if i ≤ j then ab g F l k c 0 (i + x) * ab g F l k c 1 (j + y) else ab g F l k c 0 (j + y) * ab g F l k c 1 (i + x)) x✝³ x✝² x✝¹ x✝ -/ rfl
  --> ⊢ ∑ i ∈ range (KX g F), (c i + deg l * ∫ (x : Space), w x * E i (ci g ‖x‖)) ≤ …
  rw [sum_add_distrib, ← mul_sum]
  --> ⊢ ∑ x ∈ range (KX g F), c x + deg l * ∑ i ∈ range (KX g F), ∫ (x : Space), w x * E i (ci g ‖x‖) ≤ …
  refine add_le_add h1 (mul_le_mul_of_nonneg_left ((HI.sum _ iE).le (hi (hf.sq.mul (by fun_prop)).int) fun x => ?_) dp.le)
  --> x : Space
  --> ⊢ ∑ i ∈ range (KX g F), w x * E i (ci g ‖x‖) ≤ f x ^ 2 * dg g (fun j x => er g F l k j) ‖x‖
  simp only [dg, li_same, ← mul_sum, w, mul_assoc]; refine mul_le_mul_of_nonneg_left ?_ (sq_nonneg _)
  --> ⊢ (win g ‖x‖ * ‖x‖) ^ 2 * ∑ i ∈ range (KX g F), E i (ci g ‖x‖) ≤ er g F l k (ci g ‖x‖)
  unfold win; split_ifs with a
  --> a : rr g 1 < ‖x‖ ∧ ‖x‖ ≤ Rn g
  --> ⊢ (‖x‖⁻¹ * ‖x‖) ^ 2 * ∑ i ∈ range (KX g F), E i (ci g ‖x‖) ≤ er g F l k (ci g ‖x‖)
  · rw [inv_mul_cancel₀ ((rr_nonneg g 1).trans_lt a.1).ne', er, if_pos ⟨hk, (in_cell g a.1.le a.2).2, ci_lt g _⟩, one_pow, one_mul]; /-> ⊢ … ≤ ∑ K ∈ range (KX g F), |∑ j ∈ range (nn g), wd g j * kerr g F l k K (min (ci g ‖x‖) j) (max (ci g ‖x‖) j)| -/ exact sum_le_sum fun _ _ => le_abs_self _
  --> a : ¬(rr g 1 < ‖x‖ ∧ ‖x‖ ≤ Rn g)
  --> ⊢ (0 * ‖x‖) ^ 2 * ∑ i ∈ range (KX g F), E i (ci g ‖x‖) ≤ er g F l k (ci g ‖x‖)
  · simp only [zero_mul, zero_pow two_ne_zero, er]; /-> ⊢ 0 ≤ if k < cnt g F l ∧ 0 < ci g ‖x‖ ∧ ci g ‖x‖ < nn g then ∑ K ∈ range (KX g F), |∑ j ∈ range (nn g), wd g j * kerr g F l k K (min (ci g ‖x‖) j) (max (ci g ‖x‖) j)| else 0 -/ positivity
end Coul

/-! ## The energy of a Slater determinant -/

section Slater
variable {n : ℕ} {Z E : ℝ}
lemma pair_int {g : Fin n → Space → ℝ} {i j : Fin n} (e : i ≠ j) (I : Integrable fun x : Cfg n => (∏ k, g k (x k)) * ‖x i - x j‖⁻¹) :
    ∫ x : Cfg n, (∏ k, g k (x k)) * ‖x i - x j‖⁻¹ = ∏ k, if k = i then 1 else ∫ y, g k y * if k = j then ∫ z, g i z * ‖z - y‖⁻¹ else 1 := by
  obtain _ | n := n; /-> g : Fin 0 → Space → ℝ;  i j : Fin 0  ⊢ ∫ (x : Cfg 0), (∏ k, g k (x k)) * ‖x i - x j‖⁻¹ = … -/ exact i.elim0
  --> g : Fin (n + 1) → Space → ℝ;  i j : Fin (n + 1)
  --> ⊢ ∫ (x : Cfg (n + 1)), (∏ k, g k (x k)) * ‖x i - x j‖⁻¹ = …
  obtain ⟨j, rfl⟩ := Fin.exists_succAbove_eq e.symm
  --> j : Fin n;  e : i ≠ i.succAbove j
  --> I : Integrable (fun x => (∏ k, g k (x k)) * ‖x i - x (i.succAbove j)‖⁻¹) volume
  --> ⊢ ∫ (x : Cfg (n + 1)), (∏ k, g k (x k)) * ‖x i - x (i.succAbove j)‖⁻¹ = ∏ k, if k = i then 1 else ∫ (y : Space), g k y * if k = i.succAbove j then ∫ (z : Space), g i z * ‖z - y‖⁻¹ else 1
  rw [fubX i I]; simp only [Fin.prod_univ_succAbove _ i, ins_same, ins_above, Fin.succAbove_ne, if_true, if_false, one_mul, Fin.succAbove_right_inj]
  --> ⊢ ∫ (X : Cfg n) (y : Space), (g i y * ∏ x, g (i.succAbove x) (X x)) * ‖y - X j‖⁻¹ = ∏ x, ∫ (y : Space), g (i.succAbove x) y * if x = j then ∫ (z : Space), g i z * ‖z - y‖⁻¹ else 1
  rw [← integral_fintype_prod_volume_eq_prod]; congr 1; ext X
  --> X : Cfg n
  --> ⊢ ∫ (y : Space), … = ∏ i_1, g (i.succAbove i_1) (X i_1) * if i_1 = j then ∫ (z : Space), g i z * ‖z - X i_1‖⁻¹ else 1
  simp only [prod_mul_distrib, prod_ite_eq', mem_univ, if_true, ← integral_const_mul]; congr 1; ext; /-> x✝ : Space  ⊢ (g i x✝ * ∏ x, g (i.succAbove x) (X x)) * ‖x✝ - X j‖⁻¹ = (∏ x, g (i.succAbove x) (X x)) * (g i x✝ * ‖x✝ - X j‖⁻¹) -/ ring

theorem slater {u : Fin n → Space → ℝ} (hu : ∀ i, Tst (u i)) {s} (orn : ∀ i j, s i = s j → ∫ y, u i y * u j y = if i = j then 1 else 0) (P : Pos Z E (sec s)) :
    E ≤ ∑ i, (∫ y, u i y * h1 Z (u i) y) + (∑ i, ∑ j, (JJ (u i) (u j) - if s i = s j then KK (u i) (u j) else 0)) / 2 := by
  have T : Tst fun x : Cfg n => ∏ i, u i (x i) := by
    choose B hB using fun i => (hu i).supp
    --> B : Fin n → ℝ;  hB : ∀ (i : Fin n) (x : Space), u i x ≠ 0 → ‖x‖ ≤ B i
    exact .of (contDiff_prod fun i _ => (hu i).1.comp (by fun_prop)) ‖B‖ fun x h => (pi_norm_le_iff_of_nonneg (norm_nonneg _)).2 fun i =>
      (hB i _ (prod_ne_zero_iff.1 h i (mem_univ i))).trans ((Real.le_norm_self _).trans (norm_le_pi_norm B i))
  let F : TS n := ⟨_, T⟩
  let c (p : Equiv.Perm (Fin n)) : ℝ := if ∀ i, s (p i) = s i then ((p.sign : ℤ) : ℝ) else 0
  obtain ⟨G, hG⟩ : ∃ G, G = ∑ p, c p • pm p⁻¹ F := ⟨_, rfl⟩
  have eq (q : Equiv.Perm (Fin n)) (h : ∀ i, s (q i) = s i) : G = c q • pm q⁻¹ G := by
    refine (hG.trans (Equiv.sum_comp (.mulRight q) _).symm).trans ?_
    --> ⊢ ∑ i, c ((Equiv.mulRight q) i) • (pm ((Equiv.mulRight q) i)⁻¹) F = c q • (pm q⁻¹) G
    simp only [hG, map_sum, smul_sum, map_smul, smul_smul, pm_pm, Equiv.coe_mulRight, mul_inv_rev]; congr! 2 with p
    --> p : Equiv.Perm (Fin n);  a✝ : p ∈ univ  ⊢ c (p * q) = c q * c p
    have : (∀ i, s (p (q i)) = s i) ↔ ∀ i, s (p i) = s i := by rw [q.surjective.forall (p := fun i => s (p i) = s i)]; /-> ⊢ (∀ (i : Fin n), s (p (q i)) = s i) ↔ ∀ (x : Fin n), s (p (q x)) = s (q x) -/ simp only [h]
    simp [c, h, this, mul_comm]
  have c1 : c 1 = 1 := by simp [c]
  have c2 {i j} (e : i ≠ j) : c (.swap i j) = if s i = s j then -1 else 0 := by
    have : (∀ k, s (Equiv.swap i j k) = s k) ↔ s i = s j := ⟨fun h => by simpa using h j, Equiv.apply_swap_eq_self⟩
    simp [c, this, e]
  have p := P G (mem_sec.2 fun b i hi j hj e => by
    --> b : Bool;  i : Fin n;  hi : i ∈ cls s b;  j : Fin n;  hj : j ∈ cls s b;  e : i ≠ j
    --> ⊢ (pm (Equiv.swap i j)) G = -G
    rw [mem_cls] at hi hj
    --> hi : s i = b;  hj : s j = b
    have := eq (.swap i j) (Equiv.apply_swap_eq_self (hi.trans hj.symm))
    --> this : G = c (Equiv.swap i j) • (pm (Equiv.swap i j)⁻¹) G
    rw [c2 e, if_pos (hi.trans hj.symm), Equiv.swap_inv] at this
    --> this : G = -1 • (pm (Equiv.swap i j)) G
    linear_combination (norm := module) this)
  --> p : 0 ≤ ((QB Z E) G) G
  have e (q) : c q * QB Z E G (pm q⁻¹ F) = c q ^ 2 * QB Z E G F := by
    by_cases h : ∀ i, s (q i) = s i
    --> h : ∀ (i : Fin n), s (q i) = s i
    · nth_rw 1 [eq q h]
      --> ⊢ c q * ((QB Z E) (c q • (pm q⁻¹) G)) ((pm q⁻¹) F) = c q ^ 2 * ((QB Z E) G) F
      rw [LinearMap.map_smul₂, QB_pm, smul_eq_mul]; /-> ⊢ c q * (c q * ((QB Z E) G) F) = c q ^ 2 * ((QB Z E) G) F -/ ring
    --> h : ¬∀ (i : Fin n), s (q i) = s i
    · simp only [c, if_neg h]; /-> ⊢ 0 * ((QB Z E) G) ((pm q⁻¹) F) = 0 ^ 2 * ((QB Z E) G) F -/ ring
  nth_rw 2 [hG] at p
  --> p : 0 ≤ ((QB Z E) G) (∑ p, c p • (pm p⁻¹) F)
  simp only [map_sum, map_smul, smul_eq_mul, e, ← sum_mul] at p
  --> p : 0 ≤ (∑ i, c i ^ 2) * ((QB Z E) G) F
  replace p := nonneg_of_mul_nonneg_right p (sum_pos' (fun _ _ => sq_nonneg _) ⟨1, by simp [c1]⟩)
  --> p : 0 ≤ ((QB Z E) G) F
  have pe (p : Equiv.Perm (Fin n)) (x) : (pm p⁻¹ F).1 x = ∏ i, u (p i) (x i) := by rw [pm_apply]; simp only [F]; rw [← Equiv.prod_comp p]; /-> ⊢ ∏ i, u (p i) ((x ∘ ⇑p⁻¹) (p i)) = ∏ i, u (p i) (x i) -/ simp
  have pp (p : Equiv.Perm (Fin n)) (x) : (pm p⁻¹ F).1 x * F.1 x = ∏ i, u (p i) (x i) * u i (x i) := by rw [pe, prod_mul_distrib]
  have z (p : Equiv.Perm (Fin n)) (a : Fin n → ℝ) (k) (h : p k ≠ k) (e : a k = ∫ y, u (p k) y * u k y) : c p * ∏ k, a k = 0 := by
    simp only [c]; split_ifs with q
    --> q : ∀ (i : Fin n), s (p i) = s i  ⊢ ↑↑(Equiv.Perm.sign p) * ∏ k, a k = 0
    · rw [prod_eq_zero (mem_univ k) (by rw [e, orn _ _ (q k), if_neg h]), mul_zero]
    --> q : ¬∀ (i : Fin n), s (p i) = s i  ⊢ 0 * ∏ k, a k = 0
    · simp
  have z0 : ∑ p, c p * ∫ x, (pm p⁻¹ F).1 x * F.1 x = 1 := by
    simp only [pp, fun p : Equiv.Perm (Fin n) => integral_fintype_prod_volume_eq_prod fun i y => u (p i) y * u i y]
    --> ⊢ ∑ x, c x * ∏ i, ∫ (x_1 : Space), u (x i) x_1 * u i x_1 = 1
    rw [Fintype.sum_eq_single 1 fun p h => by obtain ⟨k, hk⟩ := not_forall.1 (mt Equiv.ext h); exact z p _ k hk rfl]; /-> ⊢ c 1 * ∏ i, ∫ (x : Space), u (1 i) x * u i x = 1 -/ simp [c1, orn]
  have z1 (i) : ∑ p, c p * ∫ x, (pm p⁻¹ F).1 x * hI Z i F.1 x = ∫ y, u i y * h1 Z (u i) y := by
    have k (p : Equiv.Perm (Fin n)) : ∫ x, (pm p⁻¹ F).1 x * hI Z i F.1 x = ∏ k, ∫ y, u (p k) y * if k = i then h1 Z (u i) y else u k y := by
      rw [← integral_fintype_prod_volume_eq_prod]; congr 1; ext x; rw [pe, prod_mul_distrib]; congr 1
      --> x : Cfg n  ⊢ hI Z i (↑F) x = ∏ x_1, if x_1 = i then h1 Z (u i) (x x_1) else u x_1 (x x_1)
      simp only [hI, F, ← prod_erase_mul univ _ (mem_univ i), update_self, if_true]
      --> ⊢ h1 Z (fun y => (∏ i_1 ∈ univ.erase i, u i_1 (update x i y i_1)) * u i y) (x i) = (∏ x_1 ∈ univ.erase i, …) * h1 Z (u i) (x i)
      rw [← h1_cmul]; /-> ⊢ … = h1 Z (fun x_1 => (∏ x_2 ∈ univ.erase i, if x_2 = i then h1 Z (u i) (x x_2) else u x_2 (x x_2)) * u i x_1) (x i) -/ exact congrArg (h1 Z · (x i)) (funext fun y => congrArg (· * u i y) (prod_congr rfl fun k h => by simp [ne_of_mem_erase h]))
    simp only [k]; rw [Fintype.sum_eq_single 1 fun p h => ?_]; simp [c1]; /-> ⊢ (∏ x, ∫ (y : Space), if x = i then u x y * h1 Z (u i) y else u x y * u x y) = ∫ (y : Space), u i y * h1 Z (u i) y -/ rw [Fintype.prod_eq_single i] <;> simp +contextual [orn]
    --> p : Equiv.Perm (Fin n);  h : p ≠ 1
    --> ⊢ (c p * ∏ k, ∫ (y : Space), u (p k) y * if k = i then h1 Z (u i) y else u k y) = 0
    obtain ⟨k, a, b⟩ : ∃ k, k ≠ i ∧ p k ≠ k := by
      clear * - h; by_contra! q; /-> q : ∀ (k : Fin n), k ≠ i → p k = k  ⊢ False -/ exact h (Equiv.ext fun k => by have a := q k; have b := q (p k); clear h q; simp at b ⊢; /-> k : Fin n;  a : k ≠ i → p k = k;  b : ¬p k = i → p k = k  ⊢ p k = k -/ grind)
    exact z p _ k b (by simp [a])
  have z2 (i j) : ∑ p, c p * ∫ x, (pm p⁻¹ F).1 x * F.1 x * ‖x i - x j‖⁻¹ = JJ (u i) (u j) - if s i = s j then KK (u i) (u j) else 0 := by
    by_cases e : i = j; /-> e : i = j -/ simp [e, JJ, KK, sq]
    --> e : ¬i = j
    have k (p : Equiv.Perm (Fin n)) := pair_int (g := fun i y => u (p i) y * u i y) e (by simpa only [pp] using ((tst (pm p⁻¹ F)).bm.mul (tst F).bm.1).rep i j)
    --> k : ∀ (p : Equiv.Perm (Fin n)), ∫ (x : Cfg n), (∏ k, u (p k) (x k) * u k (x k)) * ‖x i - x j‖⁻¹ = ∏ k, if k = i then 1 else ∫ (y : Space), u (p k) y * u k y * if k = j then ∫ (z : Space), u (p i) z * u i z * ‖z - y‖⁻¹ else 1
    simp only [pp, k]
    --> ⊢ (∑ x, c x * ∏ k, if k = i then 1 else ∫ (y : Space), u (x k) y * u k y * if k = j then ∫ (z : Space), u (x i) z * u i z * ‖z - y‖⁻¹ else 1) = …
    rw [Fintype.sum_eq_add 1 (.swap i j) (by simpa [eq_comm] using e) fun p h => ?_, c1, c2 e, Fintype.prod_eq_single j, Fintype.prod_eq_single j]
    --> ⊢ ((1 * if j = i then 1 else ∫ (y : Space), u (1 j) y * u j y * if j = j then ∫ (z : Space), u (1 i) z * u i z * ‖z - y‖⁻¹ else 1) + (if s i = s j then -1 else 0) * if j = i then 1 else ∫ (y : Space), u ((Equiv.swap i j) j) y * u j y * if j = j then ∫ (z : Space), u ((Equiv.swap i j) i) z * u i z * ‖z - y‖⁻¹ else 1) = …
    · simp [Ne.symm e, JJ, KK, sq, mul_comm (u j _) (u i _)]; /-> ⊢ ((∫ (y : Space), u j y * u j y * ∫ (z : Space), u i z * u i z * ‖z - y‖⁻¹) + if s i = s j then -∫ (y : Space), u i y * u j y * ∫ (z : Space), u i z * u j z * ‖z - y‖⁻¹ else 0) = (∫ (y : Space), u j y * u j y * ∫ (z : Space), u i z * u i z * ‖z - y‖⁻¹) - if s i = s j then ∫ (y : Space), u i y * u j y * ∫ (z : Space), u i z * u j z * ‖z - y‖⁻¹ else 0 -/ split_ifs <;> ring
    --> ⊢ ∀ (x : Fin n), x ≠ j → (if x = i then 1 else ∫ (y : Space), u ((Equiv.swap i j) x) y * u x y * if x = j then ∫ (z : Space), u ((Equiv.swap i j) i) z * u i z * ‖z - y‖⁻¹ else 1) = 1
    · simp +contextual [Equiv.swap_apply_def, orn]
    --> ⊢ ∀ (x : Fin n), x ≠ j → (if x = i then 1 else ∫ (y : Space), u (1 x) y * u x y * if x = j then ∫ (z : Space), u (1 i) z * u i z * ‖z - y‖⁻¹ else 1) = 1
    · simp +contextual [orn]
    --> p : Equiv.Perm (Fin n);  h : p ≠ 1 ∧ p ≠ Equiv.swap i j
    --> ⊢ (c p * ∏ k, if k = i then 1 else ∫ (y : Space), u (p k) y * u k y * if k = j then ∫ (z : Space), u (p i) z * u i z * ‖z - y‖⁻¹ else 1) = 0
    obtain ⟨k, a, b, d⟩ : ∃ k, k ≠ i ∧ k ≠ j ∧ p k ≠ k := by
      clear * - h e; by_contra! q; have a := q (p i); have b := q (p j); have d := p.injective.ne e; simp only [p.apply_eq_iff_eq] at a b
      --> q : ∀ (k : Fin n), k ≠ i → k ≠ j → p k = k;  d : p i ≠ p j;  a : p i ≠ i → p i ≠ j → p i = i
      --> b : p j ≠ i → p j ≠ j → p j = j  ⊢ False
      by_cases t : p i = i
      --> t : p i = i
      · exact h.1 (Equiv.ext fun k => by have := q k; clear h q; simp; /-> k : Fin n;  this : k ≠ i → k ≠ j → p k = k  ⊢ p k = k -/ grind)
      --> t : ¬p i = i
      · exact h.2 (Equiv.ext fun k => by have := q k; clear h q; /-> k : Fin n;  this : k ≠ i → k ≠ j → p k = k  ⊢ p k = (Equiv.swap i j) k -/ grind)
    exact z p _ k d (by simp [a, b])
  have q (f : TS n) : QB Z E f F = ∑ i, (∫ x, f.1 x * hI Z i F.1 x) + (∑ i, ∑ j, ∫ x, f.1 x * F.1 x * ‖x i - x j‖⁻¹) / 2 - (∫ x, f.1 x * F.1 x) * E := by
    rw [QB_apply, QQ, (hi_Hop (tst f).bm (tst F).1 Z E).2, sum_add_distrib, ← mul_sum]
    --> ⊢ ((∑ x, ∫ (x_1 : Cfg n), ↑f x_1 * hI Z x (↑F) x_1) + 1 / 2 * ∑ i, ∫ (x : Cfg n), ↑f x * ↑F x * vI i x) - E * ∫ (x : Cfg n), ↑f x * ↑F x = …
    simp only [← fun i => integral_finset_sum univ fun j _ => ((tst f).bm.mul (tst F).bm.1).rep i j, vI, ← mul_sum]; /-> ⊢ (… + 1 / 2 * ∑ i, ∫ (x : Cfg n), ↑f x * ↑F x * ∑ j, ‖x i - x j‖⁻¹) - E * ∫ (x : Cfg n), ↑f x * ↑F x = (∑ x, ∫ (x_1 : Cfg n), ↑f x_1 * hI Z x (↑F) x_1) + (∑ x, ∫ (a : Cfg n), ↑f a * ↑F a * ∑ i, ‖a x - a i‖⁻¹) / 2 - (∫ (x : Cfg n), ↑f x * ↑F x) * E -/ ring
  simp only [hG, LinearMap.map_sum₂, LinearMap.map_smul₂, smul_eq_mul] at p
  --> p : 0 ≤ ∑ x, c x * ((QB Z E) ((pm x⁻¹) F)) F
  simp only [q, mul_sub, mul_add, sum_sub_distrib, sum_add_distrib, ← mul_assoc _ _ E, ← sum_mul, z0, ← mul_div_assoc, ← sum_div, mul_sum,
    sum_comm (s := (univ : Finset (Equiv.Perm (Fin n)))) (t := (univ : Finset (Fin n))), z1, z2] at p ⊢
  --> p : 0 ≤ (∑ x, ∫ (y : Space), u x y * h1 Z (u x) y) + (∑ x, ∑ x_1, JJ (u x) (u x_1) - ∑ x, ∑ x_1, if s x = s x_1 then KK (u x) (u x_1) else 0) / 2 - 1 * E
  --> ⊢ E ≤ … + (∑ x, ∑ x_1, JJ (u x) (u x_1) - ∑ x, ∑ x_1, if s x = s x_1 then KK (u x) (u x_1) else 0) / 2
  linarith

/-- The average over the ways to fill `q` of the orbitals `O`. -/
lemma average {ι : Type} [DecidableEq ι] (I O : Finset ι) {q} (hq : q ≤ #O) (h : ι → ℝ) (W : ι → ι → ℝ)
    (H : ∀ S ∈ powersetCard q O, E ≤ ∑ i ∈ I \ (O \ S), h i + (∑ i ∈ I \ (O \ S), ∑ j ∈ I \ (O \ S), W i j) / 2) :
    E ≤ ∑ i ∈ I, q.choose #({i} ∩ O) / (#O).choose #({i} ∩ O) * h i + (∑ i ∈ I, ∑ j ∈ I, q.choose #({i, j} ∩ O) / (#O).choose #({i, j} ∩ O) * W i j) / 2 := by
  have c (T : Finset ι) (a : ℝ) : ∑ S ∈ powersetCard q O, (if T ∩ O ⊆ S then a else 0) = (#O).choose q * (q.choose #(T ∩ O) / (#O).choose #(T ∩ O) * a) := by
    obtain k | k := le_or_gt #(T ∩ O) q
    --> k : #(T ∩ O) ≤ q
    · have p : (0 : ℝ) < (#O).choose #(T ∩ O) := mod_cast Nat.choose_pos (card_le_card inter_subset_right)
      have := Nat.choose_mul (n := #O) k; rify at this
      --> this : ↑((#O).choose q) * ↑(q.choose #(T ∩ O)) = ↑((#O).choose #(T ∩ O)) * ↑((#O - #(T ∩ O)).choose (q - #(T ∩ O)))
      rw [← sum_filter, sum_const, card_filter_powersetCard_subset _ _ _ inter_subset_right k, nsmul_eq_mul]; field_simp; /-> ⊢ ↑((#O - #(T ∩ O)).choose (q - #(T ∩ O))) * a * ↑((#O).choose #(T ∩ O)) = a * ↑((#O).choose q) * ↑(q.choose #(T ∩ O)) -/ linear_combination -a * this
    --> k : q < #(T ∩ O)
    · rw [Nat.choose_eq_zero_of_lt k, sum_eq_zero fun S hS => if_neg fun e => by have := card_le_card e; have := (mem_powersetCard.1 hS).2; omega]; /-> ⊢ 0 = ↑((#O).choose q) * (↑0 / ↑((#O).choose #(T ∩ O)) * a) -/ simp
  have := sum_le_sum fun S hS => (H S hS).trans_eq (c := ∑ i ∈ I, (if {i} ∩ O ⊆ S then h i else 0) + (∑ i ∈ I, ∑ j ∈ I, if {i, j} ∩ O ⊆ S then W i j else 0) / 2) (by
    --> S : Finset ι;  hS : S ∈ powersetCard q O
    --> ⊢ ∑ i ∈ I \ (O \ S), h i + (∑ i ∈ I \ (O \ S), ∑ j ∈ I \ (O \ S), W i j) / 2 = (∑ i ∈ I, if {i} ∩ O ⊆ S then h i else 0) + (∑ i ∈ I, ∑ j ∈ I, if {i, j} ∩ O ⊆ S then W i j else 0) / 2
    simp only [sdiff_eq_filter I, sum_filter, ite_sum_zero, ← ite_and]; /-> ⊢ (∑ a ∈ I, if a ∉ O \ S then h a else 0) + (∑ x ∈ I, ∑ x_1 ∈ I, if x ∉ O \ S ∧ x_1 ∉ O \ S then W x x_1 else 0) / 2 = … -/ congr! 5 <;> simp [subset_iff] <;> grind)
  --> this : ∑ i ∈ powersetCard q O, E ≤ ∑ i ∈ powersetCard q O, ((∑ i_1 ∈ I, if {i_1} ∩ O ⊆ i then h i_1 else 0) + (∑ i_1 ∈ I, ∑ j ∈ I, if {i_1, j} ∩ O ⊆ i then W i_1 j else 0) / 2)
  simp only [sum_add_distrib, ← sum_div, sum_comm (s := powersetCard q O) (t := I), c, ← mul_sum] at this
  --> this : ∑ i ∈ powersetCard q O, E ≤ ↑((#O).choose q) * ∑ i ∈ I, ↑(q.choose #({i} ∩ O)) / ↑((#O).choose #({i} ∩ O)) * h i + (↑((#O).choose q) * ∑ i ∈ I, ∑ i_1 ∈ I, ↑(q.choose #({i, i_1} ∩ O)) / ↑((#O).choose #({i, i_1} ∩ O)) * W i i_1) / 2
  rw [sum_const, card_powersetCard, nsmul_eq_mul] at this
  --> this : ↑((#O).choose q) * E ≤ …
  exact le_of_mul_le_mul_left (by linarith) (show (0 : ℝ) < (#O).choose q from mod_cast Nat.choose_pos hq)
end Slater

/-! ## Smooth orbitals close to those of the certificate -/

section Orbitals
variable (g : ℕ) [Big g]
structure Rad (R : ℝ → ℝ) : Prop where
  sm : Sm R
  supp : ∀ r, r ≤ rr g 1 ∨ Rn g ≤ r → R r = 0
/-- Bounded convergence. -/
structure BC (F : ℕ → ℝ → ℝ) (f : ℝ → ℝ) : Prop where
  lb : ∀ n, LB (F n)
  bdd : ∃ C, ∀ n r, |F n r| ≤ C
  lim : ∀ᵐ r ∂rm g, Tendsto (F · r) atTop (𝓝 (f r))
def slp (a : ℕ → ℝ) : ℝ → ℝ := dg g fun j _ => (a (j + 1) - a j) / hh g j
structure App (R : ℕ → ℝ → ℝ) (a : ℕ → ℝ) : Prop where
  rad : ∀ n, Rad g (R n)
  val : BC g R (pl g a)
  der : BC g (fun n => Dv 1 (R n)) (slp g a)
  uni : ∃ ε : ℕ → ℝ, Tendsto ε atTop (𝓝 0) ∧ ∀ n r, |R n r - pl g a r| ≤ ε n
variable {g} {R S : ℕ → ℝ → ℝ} {f h : ℝ → ℝ} {a b : ℕ → ℝ}
lemma BC.add (p : BC g R f) (q : BC g S h) : BC g (fun n r => R n r + S n r) fun r => f r + h r := by
  obtain ⟨C, a⟩ := p.2; obtain ⟨D, b⟩ := q.2
  --> C : ℝ;  a : ∀ (n : ℕ) (r : ℝ), |R n r| ≤ C;  D : ℝ;  b : ∀ (n : ℕ) (r : ℝ), |S n r| ≤ D
  exact ⟨fun n => (p.1 n).add (q.1 n), ⟨C + D, fun n r => by grw [abs_add_le, a, b]⟩, (p.3.and q.3).mono fun _ h => h.1.add h.2⟩
lemma BC.mul (p : BC g R f) (q : BC g S h) : BC g (fun n r => R n r * S n r) fun r => f r * h r := by
  obtain ⟨C, a⟩ := p.2; obtain ⟨D, b⟩ := q.2
  --> C : ℝ;  a : ∀ (n : ℕ) (r : ℝ), |R n r| ≤ C;  D : ℝ;  b : ∀ (n : ℕ) (r : ℝ), |S n r| ≤ D
  exact ⟨fun n => (p.1 n).mul (q.1 n), ⟨C * D, fun n r => norm_mul_le_of_le (α := ℝ) (a n r) (b n r)⟩, (p.3.and q.3).mono fun _ h => h.1.mul h.2⟩
lemma BC.const {c d} (h : Tendsto c atTop (𝓝 d)) : BC g (fun n _ => c n) fun _ => d :=
  ⟨fun _ => .const _, h.abs.bddAbove_range.imp fun _ k n _ => k ⟨n, rfl⟩, .of_forall fun _ => h⟩
lemma BC.int (p : BC g R f) (hh : LB h) : Tendsto (fun n => ∫ r, R n r * h r ∂rm g) atTop (𝓝 (∫ r, f r * h r ∂rm g)) := by
  obtain ⟨C, a⟩ := p.2
  --> C : ℝ;  a : ∀ (n : ℕ) (r : ℝ), |R n r| ≤ C
  exact tendsto_integral_of_dominated_convergence _ (fun n => ((p.1 n).mul hh).ri.1) (hh.ri.norm.const_mul C)
    (fun n => .of_forall fun r => norm_mul_le_of_le (a n r) le_rfl) (p.3.mono fun _ h => h.mul_const _)
lemma App.sum (s : Finset ℕ) {R : ℕ → ℕ → ℝ → ℝ} {a c : ℕ → ℕ → ℝ} {d : ℕ → ℝ} (h : ∀ i, App g (R i) (a i)) (k : ∀ i, Tendsto (c i) atTop (𝓝 (d i))) :
    App g (fun n r => ∑ i ∈ s, c i n * R i n r) fun j => ∑ i ∈ s, d i * a i j := by
  induction s using Finset.cons_induction with
  | empty =>
    --> ⊢ App g (fun n r => ∑ i ∈ ∅, c i n * R i n r) fun j => ∑ i ∈ ∅, d i * a i j
    have := BC.const (g := g) (tendsto_const_nhds (x := 0))
    --> this : BC g (fun n x => 0) fun x => 0
    exact ⟨fun _ => ⟨contDiff_const, by simp⟩, by unfold pl; simpa, by unfold slp dg; simpa, _, tendsto_const_nhds, by simp [pl]⟩
  | cons i s hi ih =>
    --> i : ℕ;  hi : i ∉ s;  ih : App g (fun n r => ∑ i ∈ s, c i n * R i n r) fun j => ∑ i ∈ s, d i * a i j
    --> ⊢ App g (fun n r => ∑ i ∈ cons i s hi, c i n * R i n r) fun j => ∑ i ∈ cons i s hi, d i * a i j
    simp only [sum_cons]
    --> ⊢ App g (fun n r => c i n * R i n r + ∑ i ∈ s, c i n * R i n r) fun j => d i * a i j + ∑ i ∈ s, d i * a i j
    obtain ⟨p1, p2, p3, ε, p4, p5⟩ := h i; obtain ⟨q1, q2, q3, δ, q4, q5⟩ := ih; obtain ⟨C, hC⟩ := p2.2
    --> p1 : ∀ (n : ℕ), Rad g (R i n);  p2 : BC g (R i) (pl g (a i))
    --> p3 : BC g (fun n => Dv 1 (R i n)) (slp g (a i));  ε : ℕ → ℝ;  p4 : Tendsto ε atTop (𝓝 0)
    --> p5 : ∀ (n : ℕ) (r : ℝ), |R i n r - pl g (a i) r| ≤ ε n
    --> q1 : ∀ (n : ℕ), Rad g fun r => ∑ i ∈ s, c i n * R i n r
    --> q2 : BC g (fun n r => ∑ i ∈ s, c i n * R i n r) (pl g fun j => ∑ i ∈ s, d i * a i j)
    --> q3 : BC g (fun n => Dv 1 fun r => ∑ i ∈ s, c i n * R i n r) (slp g fun j => ∑ i ∈ s, d i * a i j)
    --> δ : ℕ → ℝ;  q4 : Tendsto δ atTop (𝓝 0)
    --> q5 : ∀ (n : ℕ) (r : ℝ), |∑ i ∈ s, c i n * R i n r - pl g (fun j => ∑ i ∈ s, d i * a i j) r| ≤ δ n
    --> C : ℝ;  hC : ∀ (n : ℕ) (r : ℝ), |R i n r| ≤ C
    refine ⟨fun n => ⟨(contDiff_const.mul (p1 n).1).add (q1 n).1, fun r h => by simp [(p1 n).2 r h, (q1 n).2 r h]⟩, ?_, ?_,
      fun n => |c i n - d i| * C + |d i| * ε n + δ n, by simpa using ((((k i).sub_const (d i)).abs.mul_const C).add (p4.const_mul |d i|)).add q4, fun n r => ?_⟩
    --> ⊢ BC g … (pl g …)
    · convert ((BC.const (k i)).mul p2).add q2 using 2; simp only [pl, li]; /-> ⊢ d i * a i (ci g x✝) + ∑ i ∈ s, d i * a i (ci g x✝) + (d i * a i (ci g x✝ + 1) + ∑ i ∈ s, d i * a i (ci g x✝ + 1) - (d i * a i (ci g x✝) + ∑ i ∈ s, d i * a i (ci g x✝))) * ta g x✝ = d i * (a i (ci g x✝) + (a i (ci g x✝ + 1) - a i (ci g x✝)) * ta g x✝) + (∑ i ∈ s, d i * a i (ci g x✝) + (∑ i ∈ s, d i * a i (ci g x✝ + 1) - ∑ i ∈ s, d i * a i (ci g x✝)) * ta g x✝) -/ ring
    --> ⊢ BC g (fun n => Dv 1 fun r => …) (slp g …)
    · simp only [Dv_add (contDiff_const.mul (p1 _).1) (q1 _).1, Dv_cmul (p1 _).1]
      --> ⊢ BC g (fun n x => c i n * Dv 1 (R i n) x + Dv 1 (fun r => ∑ i ∈ s, c i n * R i n r) x) …
      convert ((BC.const (k i)).mul p3).add q3 using 2; simp only [slp, dg, li]; ring
    --> n : ℕ;  r : ℝ
    --> ⊢ |… - pl g (fun j => d i * a i j + ∑ i ∈ s, d i * a i j) r| ≤ (fun n => |c i n - d i| * C + |d i| * ε n + δ n) n
    · dsimp only; grw [← hC n r, ← p5 n r, ← q5 n r, ← abs_mul, ← abs_mul, ← abs_add_three]; apply le_of_eq; congr 1; simp only [pl, li]; ring

lemma exists_App (z : ∀ j, j < 3 ∨ nn g ≤ j + 1 → a j = 0) : ∃ R, App g R a := by
  obtain ⟨K, hK⟩ := pl_lip g a; have big := Big.big (g := g)
  --> K : NNReal;  hK : LipschitzWith K (pl g a);  big : 4 < nn g
  obtain ⟨ε, -, e1, e2⟩ := exists_seq_strictAnti_tendsto' (lt_min (hh_pos g 1) (hh_pos g (nn g - 1)))
  --> ε : ℕ → ℝ;  e1 : ∀ (n : ℕ), ε n ∈ Set.Ioo 0 (min (hh g 1) (hh g (nn g - 1)))
  --> e2 : Tendsto ε atTop (𝓝 0)
  choose R sm hR using fun n => mollify hK.continuous (e1 n).1
  --> R : ℕ → ℝ → ℝ;  sm : ∀ (n : ℕ), ContDiff ℝ (↑⊤) (R n)
  --> hR : ∀ (n : ℕ) (x y a_1 b C : ℝ), (∀ (z : ℝ), ‖z‖ < ε n → |pl g a (x - z) - a_1 * pl g a (y - z) - b| ≤ C) → |R n x - a_1 * R n y - b| ≤ C
  have lip (x y) : |pl g a x - pl g a y| ≤ K * |x - y| := hK.dist_le_mul x y
  have u (n r) : |R n r - pl g a r| ≤ K * ε n := by
    simpa using hR n r 0 0 (pl g a r) (K * ε n) fun z hz => by rw [zero_mul, sub_zero]; /-> z : ℝ;  hz : ‖z‖ < ε n  ⊢ |pl g a (r - z) - pl g a r| ≤ ↑K * ε n -/ exact (lip _ _).trans (by gcongr; /-> ⊢ |r - z - r| ≤ ε n -/ simpa using hz.le)
  obtain ⟨C, hC⟩ := ((range (nn g + 1)).image fun j => |a j|).exists_le
  --> C : ℝ;  hC : ∀ i ∈ image (fun j => |a j|) (range (nn g + 1)), i ≤ C
  rw [forall_mem_image] at hC
  --> hC : ∀ ⦃x : ℕ⦄, x ∈ range (nn g + 1) → |a x| ≤ C
  refine ⟨R, fun n => ⟨sm n, fun r h => ?_⟩, ⟨fun n => smLB (sm n), ⟨C, fun n r => ?_⟩, .of_forall fun r => ?_⟩,
    ⟨fun n => smLB (smDv (sm n) 1), ⟨K, fun n r => ?_⟩, ?_⟩, _, by simpa using e2.const_mul (K : ℝ), u⟩
  --> n : ℕ;  r : ℝ;  h : r ≤ rr g 1 ∨ Rn g ≤ r  ⊢ R n r = 0
  · simpa using hR n r 0 0 0 0 fun y hy => by
      --> y : ℝ;  hy : ‖y‖ < ε n  ⊢ |pl g a (r - y) - 0 * pl g a (0 - y) - 0| ≤ 0
      have k := hy.trans (e1 n).2; rw [lt_min_iff, Real.norm_eq_abs, abs_lt, abs_lt] at k
      --> k : (-hh g 1 < y ∧ y < hh g 1) ∧ -hh g (nn g - 1) < y ∧ y < hh g (nn g - 1)
      have e := rr_succ g (nn g - 1); rw [Nat.sub_add_cancel (by omega), ← Rn] at e
      --> e : Rn g = rr g (nn g - 1) + hh g (nn g - 1)
      have : ci g (r - y) < 2 ∨ nn g - 1 ≤ ci g (r - y) := h.imp (fun h => ci_below g (by linarith [rr_succ g 1]) two_pos) fun h => le_ci g (by omega) (by linarith)
      rw [pl, z _ (by omega), z (_ + 1) (by omega)]; /-> ⊢ |li 0 0 (ta g (r - y)) - 0 * pl g a (0 - y) - 0| ≤ 0 -/ simp
  --> n : ℕ;  r : ℝ  ⊢ |R n r| ≤ C
  · simpa using hR n r 0 0 0 C fun y _ => by
      --> y : ℝ;  x✝ : ‖y‖ < ε n  ⊢ |pl g a (r - y) - 0 * pl g a (0 - y) - 0| ≤ C
      have := ci_lt g (r - y)
      --> this : ci g (r - y) < nn g
      rw [zero_mul, sub_zero, sub_zero]; /-> ⊢ |pl g a (r - y)| ≤ C -/ exact (li_max _ _ (ta01 g _)).trans (max_le (hC (by simp; omega)) (hC (by simp; /-> ⊢ ci g (r - y) < nn g -/ omega)))
  --> r : ℝ  ⊢ Tendsto (fun x => R x r) atTop (𝓝 (pl g a r))
  · exact tendsto_iff_norm_sub_tendsto_zero.2 (squeeze_zero (fun _ => norm_nonneg _) (u · r) (by simpa using e2.const_mul (K : ℝ)))
  --> n : ℕ;  r : ℝ  ⊢ |Dv 1 (R n) r| ≤ ↑K
  · exact norm_deriv_le_of_lipschitz (f := R n) (.of_dist_le_mul fun x y => by simpa [Real.dist_eq] using hR n x y 1 0 _ fun z _ => by simpa using lip (x - z) (y - z))
  --> ⊢ ∀ᵐ (r : ℝ) ∂rm g, Tendsto (fun x => Dv 1 (R x) r) atTop (𝓝 (slp g a r))
  filter_upwards [ae_rm g, ae_restrict_of_ae (ae_all_iff.2 fun j => Measure.ae_ne volume (rr g j))] with r h ne
  --> r : ℝ;  h : rr g 1 < r ∧ r ≤ Rn g;  ne : ∀ (i : ℕ), r ≠ rr g i
  have m : Set.Ioo (rr g (ci g r)) (rr g (ci g r + 1)) ∈ 𝓝 r := Ioo_mem_nhds ((ci_le g ((rr_nonneg g 1).trans h.1.le)).lt_of_ne' (ne _)) ((ci_ge g h.2).lt_of_ne (ne _))
  obtain ⟨δ, hδ, k⟩ := Metric.mem_nhds_iff.1 m
  --> δ : ℝ;  hδ : δ > 0;  k : Metric.ball r δ ⊆ Set.Ioo (rr g (ci g r)) (rr g (ci g r + 1))
  have af (x) (h : |x - r| < δ) : pl g a x = a (ci g r) + slp g a r * (x - rr g (ci g r)) := by
    simp only [pl, cell g (ci_lt g r) (k h).1.le (k h).2, slp, dg, li]; /-> ⊢ a (ci g r) + (a (ci g r + 1) - a (ci g r)) * ((x - rr g (ci g r)) / hh g (ci g r)) = a (ci g r) + ((a (ci g r + 1) - a (ci g r)) / hh g (ci g r) + ((a (ci g r + 1) - a (ci g r)) / hh g (ci g r) - (a (ci g r + 1) - a (ci g r)) / hh g (ci g r)) * ta g r) * (x - rr g (ci g r)) -/ ring
  refine tendsto_const_nhds.congr' ((e2.eventually_lt_const (half_pos hδ)).mono fun n hn => ?_)
  --> n : ℕ;  hn : ε n < δ / 2  ⊢ slp g a r = (fun x => Dv 1 (R x) r) n
  refine ((HasDerivAt.deriv (f := R n) (((((hasDerivAt_id' r).sub_const r).mul_const (slp g a r)).const_add (R n r)).congr_of_eventuallyEq ?_)).trans (one_mul _)).symm
  --> ⊢ R n =ᶠ[𝓝 r] fun x => R n r + (x - r) * slp g a r
  filter_upwards [Metric.ball_mem_nhds r (half_pos hδ)] with x (hx : |x - r| < δ / 2)
  --> x : ℝ;  hx : |x - r| < δ / 2  ⊢ R n x = R n r + (x - r) * slp g a r
  have := hR n x r 1 ((x - r) * slp g a r) 0 fun y (hy : |y| < _) => by
    --> y : ℝ;  hy : |y| < ε n  ⊢ |pl g a (x - y) - 1 * pl g a (r - y) - (x - r) * slp g a r| ≤ 0
    rw [af _ (by grind), af _ (by grind), abs_nonpos_iff]; /-> ⊢ a (ci g r) + slp g a r * (x - y - rr g (ci g r)) - 1 * (a (ci g r) + slp g a r * (r - y - rr g (ci g r))) - (x - r) * slp g a r = 0 -/ ring
  --> this : |R n x - 1 * R n r - (x - r) * slp g a r| ≤ 0
  linarith [abs_nonpos_iff.1 this]

lemma Rad.tst (H : Rad g f) (l m) : Tst (ob g f (YY l m)) := by
  refine .of (contDiff_iff_contDiffAt.2 fun x => ?_) (Rn g) fun _ h => (ob_supp g h).2
  --> x : Space  ⊢ ContDiffAt ℝ (↑⊤) (ob g f (YY l m)) x
  obtain rfl | e := eq_or_ne x 0
  --> ⊢ ContDiffAt ℝ (↑⊤) (ob g f (YY l m)) 0
  · refine (contDiffAt_const (c := 0)).congr_of_eventuallyEq ?_
    --> ⊢ ob g f (YY l m) =ᶠ[𝓝 0] fun x => 0
    filter_upwards [Metric.closedBall_mem_nhds 0 (rr_pos g one_pos)] with y hy; /-> y : Space;  hy : y ∈ Metric.closedBall 0 (rr g 1)  ⊢ ob g f (YY l m) y = 0 -/ simp [ob, H.2 ‖y‖ (.inl (by simpa using hy))]
  --> e : x ≠ 0
  have n := contDiffAt_norm ℝ (n := (⊤ : ℕ∞)) e; have i := n.inv (norm_ne_zero_iff.2 e)
  --> n : ContDiffAt ℝ (↑⊤) norm x;  i : ContDiffAt ℝ (↑⊤) norm⁻¹ x
  refine ((i.mul (H.1.comp_contDiffAt x n)).mul ((smY l m).comp_contDiffAt x (i.smul contDiffAt_id))).congr_of_eventuallyEq ?_
  --> ⊢ ob g f (YY l m) =ᶠ[𝓝 x] fun x => norm⁻¹ x * (f ∘ norm) x * (YY l m ∘ (norm⁻¹ • id)) x
  filter_upwards [eventually_ne_nhds e] with y hy
  --> y : Space;  hy : y ≠ 0  ⊢ ob g f (YY l m) y = norm⁻¹ y * (f ∘ norm) y * (YY l m ∘ (norm⁻¹ • id)) y
  rw [ob, dir, if_neg hy, win]; split_ifs with h; rfl; /-> h : ¬(rr g 1 < ‖y‖ ∧ ‖y‖ ≤ Rn g)  ⊢ 0 * f ‖y‖ * YY l m (‖y‖⁻¹ • y) = norm⁻¹ y * (f ∘ norm) y * (YY l m ∘ (norm⁻¹ • id)) y -/ simp [H.2 ‖y‖ (by grind)]
lemma ob_pot (hf : LB f) (hh : LB h) {V : ℝ → ℝ} (hV : LB V) {l m k q} (hm : m ∈ ms l) (hq : q ∈ ms k) :
    ∫ y, ob g f (YY l m) y * ob g h (YY k q) y * V ‖y‖ = if l = k ∧ m = q then ∫ r, f r * h r * V r ∂rm g else 0 := by
  convert ob_ob g hf (lbY l m) (hh.mul hV) (lbY k q) using 1
  --> ⊢ … = ∫ (x : Space), ob g f (YY l m) x * ob g (fun x => h x * V x) (YY k q) x
  · congr 1; ext y; simp only [ob]; /-> y : Space  ⊢ win g ‖y‖ * f ‖y‖ * YY l m (dir y) * (win g ‖y‖ * h ‖y‖ * YY k q (dir y)) * V ‖y‖ = win g ‖y‖ * f ‖y‖ * YY l m (dir y) * (win g ‖y‖ * (h ‖y‖ * V ‖y‖) * YY k q (dir y)) -/ ring
  --> ⊢ (if l = k ∧ m = q then ∫ (r : ℝ), f r * h r * V r ∂rm g else 0) = (∫ (r : ℝ), f r * (h r * V r) ∂rm g) * ∫ (w : Space), YY l m w * YY k q w ∂sph
  · simp [Y_on hm hq, mul_assoc]
lemma Rad.energy (H : Rad g f) (Z) {l m} (hm : m ∈ ms l) : ∫ y, ob g f (YY l m) y * h1 Z (ob g f (YY l m)) y =
    ∫ r, Dv 1 f r * Dv 1 f r / 2 + f r * f r * (l * (l + 1) / 2 * win g r ^ 2 - Z * win g r) ∂rm g := by
  have T := H.tst l m
  --> T : Tst (ob g f (YY l m))
  have val (r w) (hr : 0 < r) (hw : ‖w‖ = 1) : r * ob g f (YY l m) (r • w) = f r * YY l m w := by
    rw [ob, norm_ray hr hw, dir_ray hr hw, win]; split_ifs with h; field_simp; /-> h : ¬(rr g 1 < r ∧ r ≤ Rn g)  ⊢ r * (0 * f r * YY l m w) = f r * YY l m w -/ simp [H.2 r (by grind)]
  have e (y) : ob g f (YY l m) y * h1 Z (ob g f (YY l m)) y = ob g f (YY l m) y * (-lap (ob g f (YY l m)) y / 2 - Z * (ob g f (YY l m) y * win g ‖y‖)) := by
    by_cases k : ob g f (YY l m) y = 0; simp [k]; /-> k : ¬ob g f (YY l m) y = 0 -/ rw [h1, win, if_pos (ob_supp g k)]
  have b0 := smLB H.1; have b1 := smLB (smDv H.1 1); have b2 := smLB (smDv (smDv H.1 1) 1); have b3 := T.bm.1; have b4 := smLB (smLap T.1)
  --> b0 : LB f;  b1 : LB (Dv 1 f);  b2 : LB (Dv 1 (Dv 1 f));  b3 : LB (ob g f (YY l m))
  --> b4 : LB (lap (ob g f (YY l m)))
  simp only [e]; rw [ob_int g b0 (lbY l m) (by fun_prop)]
  --> ⊢ ∫ (r : ℝ), f r * (r * ∫ (w : Space), YY l m w * (-lap (ob g f (YY l m)) (r • w) / 2 - Z * (ob g f (YY l m) (r • w) * win g ‖r • w‖)) ∂sph) ∂rm g = …
  clear e; generalize ob g f (YY l m) = u at *
  --> u : Space → ℝ;  T : Tst u
  --> val : ∀ (r : ℝ) (w : Space), 0 < r → ‖w‖ = 1 → r * u (r • w) = f r * YY l m w;  b3 : LB u
  --> b4 : LB (lap u)
  --> ⊢ ∫ (r : ℝ), f r * (r * ∫ (w : Space), YY l m w * (-lap u (r • w) / 2 - Z * (u (r • w) * win g ‖r • w‖)) ∂sph) ∂rm g = …
  have d {f : ℝ → ℝ} (h : Sm f) (r) : HasDerivAt f (Dv 1 f r) r := (smd h r).hasDerivAt
  have z : HI (rm g) (fun r => Dv 1 f r * Dv 1 f r + f r * Dv 1 (Dv 1 f) r) 0 := ⟨LB.ri (by fun_prop), by
    --> ⊢ ∫ (x : ℝ), Dv 1 f x * Dv 1 f x + f x * Dv 1 (Dv 1 f) x ∂rm g = 0
    rw [rm, ← intervalIntegral.integral_of_le (r1_le g), intervalIntegral.integral_eq_sub_of_hasDerivAt (fun r _ => (d H.1 r).mul (d (smDv H.1 1) r)) (LB.ii (by fun_prop))]
    --> ⊢ (f * Dv 1 f) (Rn g) - (f * Dv 1 f) (rr g 1) = 0
    simp [H.2]⟩
  refine (integral_congr_ae ((ae_rm g).mono fun r h => ?_)).trans ((((hi (LB.ri (f := fun r => Dv 1 f r * Dv 1 f r / 2 + f r * f r * (l * (l + 1) / 2 * win g r ^ 2 - Z * win g r))
    (by fun_prop))).sub (z.mul (1 / 2))).2).trans (by simp))
  --> r : ℝ;  h : rr g 1 < r ∧ r ≤ Rn g  ⊢ … = … - 1 / 2 * (Dv 1 f r * Dv 1 f r + f r * Dv 1 (Dv 1 f) r)
  have hr := (rr_nonneg g 1).trans_lt h.1
  --> hr : 0 < r
  have s : Sm fun w : Space => u (r • w) := T.1.comp (by fun_prop)
  have i0 : HI sph (fun w => YY l m w * u (r • w)) (f r / r) := ⟨((lbY l m).mul (smLB s)).si, by
    --> ⊢ ∫ (x : Space), YY l m x * u (r • x) ∂sph = f r / r
    rw [sph_congr (g := fun w => f r / r * (YY l m w * YY l m w)) fun w hw => by field_simp; linear_combination YY l m w * val r w hr hw, integral_const_mul, Y_on hm hm]; /-> ⊢ (f r / r * if l = l ∧ m = m then 1 else 0) = f r / r -/ simp⟩
  have i1 : HI sph _ _ := ⟨((lbY l m).mul (smLB (smL2 s))).si, (harY l m).L2 s⟩
  --> i1 : HI sph (fun x => YY l m x * L2 (fun w => u (r • w)) x) (↑l * (↑l + 1) * ∫ (w : Space), YY l m w * u (r • w) ∂sph)
  have i2 : HI sph _ _ := ⟨((lbY l m).mul (lbY l m)).si, Y_on hm hm⟩
  --> i2 : HI sph (fun x => YY l m x * YY l m x) (if l = l ∧ m = m then 1 else 0)
  rw [(sph_congr fun w hw => ?_).trans (((i1.mul (1 / (2 * r ^ 2))).sub (i0.mul (Z / r))).sub (i2.mul (Dv 1 (Dv 1 f) r / (2 * r)))).2]
  --> ⊢ f r * (r * (1 / (2 * r ^ 2) * (↑l * (↑l + 1) * ∫ (w : Space), YY l m w * u (r • w) ∂sph) - Z / r * (f r / r) - Dv 1 (Dv 1 f) r / (2 * r) * if l = l ∧ m = m then 1 else 0)) = …
  · simp only [i0.2, win, if_pos h, and_self, if_true]; field_simp; /-> ⊢ f r * (f r * (↑l * (↑l + 1) - r * 2 * Z) - r ^ 2 * Dv 1 (Dv 1 f) r) = r ^ 2 * Dv 1 f r ^ 2 + f r ^ 2 * (↑l * (↑l + 1) - r * 2 * Z) - r ^ 2 * (Dv 1 f r ^ 2 + f r * Dv 1 (Dv 1 f) r) -/ ring
  --> w : Space;  hw : ‖w‖ = 1
  --> ⊢ … = 1 / (2 * r ^ 2) * (YY l m w * L2 (fun w => u (r • w)) w) - Z / r * (YY l m w * u (r • w)) - Dv 1 (Dv 1 f) r / (2 * r) * (YY l m w * YY l m w)
  have un {p q p' q' : ℝ → ℝ} (a : ∀ r, HasDerivAt p (p' r) r) (b : ∀ r, HasDerivAt q (q' r) r) (e : ∀ r, 0 < r → p r = q r) (r) (h : 0 < r) : p' r = q' r :=
    (a r).unique ((b r).congr_of_eventuallyEq ((eventually_gt_nhds h).mono e))
  have d0 := ray_deriv T.1 w
  --> d0 : ∀ (r : ℝ), HasDerivAt (fun r => u (r • w)) (∑ k, w.ofLp k * Dv (bv k) u (r • w)) r
  have d1 (r) := HasDerivAt.fun_sum (u := univ) fun k _ => (ray_deriv (smDv T.1 (bv k)) w r).const_mul (w k)
  --> d1 : ∀ (r : ℝ), HasDerivAt (fun y => ∑ i, w.ofLp i * Dv (bv i) u (y • w)) (∑ i, w.ofLp i * ∑ k, w.ofLp k * Dv (bv k) (Dv (bv i) u) (r • w)) r
  have := un (fun r => ((d0 r).const_mul 1).fun_add ((hasDerivAt_id' r).fun_mul (d1 r))) (fun r => (d (smDv H.1 1) r).mul_const _)
    (un (fun r => (hasDerivAt_id' r).fun_mul (d0 r)) (fun r => (d H.1 r).mul_const _) fun r hr => val r w hr hw) r hr
  --> this : 1 * ∑ k, w.ofLp k * Dv (bv k) u (r • w) + (1 * ∑ i, w.ofLp i * Dv (bv i) u (r • w) + r * ∑ i, w.ofLp i * ∑ k, w.ofLp k * Dv (bv k) (Dv (bv i) u) (r • w)) = Dv 1 (Dv 1 f) r * YY l m w
  rw [← L2_ray T.1, L2_eq T.1, norm_ray hr hw, win, if_pos h]
  --> ⊢ YY l m w * (-lap u (r • w) / 2 - Z * (u (r • w) * r⁻¹)) = 1 / (2 * r ^ 2) * (YY l m w * (∑ k, (r • w).ofLp k * Eu (Dv (bv k) u) (r • w) + 2 * Eu u (r • w) - r ^ 2 * lap u (r • w))) - Z / r * (YY l m w * u (r • w)) - …
  simp only [Eu, Fin.sum_univ_three, PiLp.smul_apply, smul_eq_mul] at this ⊢
  linear_combination (norm := (field_simp; ring)) -YY l m w / (2 * r) * this

variable {F l k : ℕ}
lemma App.close (H : App g R (orb g F l k)) : ∀ᶠ n in atTop, Close g F l k (R n) := by
  obtain ⟨ε, a, b⟩ := H.uni; obtain ⟨C, hC⟩ := (H.val.mul H.val).2
  --> ε : ℕ → ℝ;  a : Tendsto ε atTop (𝓝 0);  b : ∀ (n : ℕ) (r : ℝ), |R n r - pl g (orb g F l k) r| ≤ ε n
  --> C : ℝ;  hC : ∀ (n : ℕ) (r : ℝ), |R n r * R n r| ≤ C
  have := tendsto_integral_of_dominated_convergence (μ := rm g) (F := fun n r => |R n r * R n r - pl g (orb g F l k) r * pl g (orb g F l k) r|)
    (fun r => C + |pl g (orb g F l k) r * pl g (orb g F l k) r|) (fun n => (LB.ri (by have := H.val.1 n; fun_prop)).1) (LB.ri (by fun_prop))
    (fun n => .of_forall fun r => by grw [Real.norm_eq_abs, abs_abs, abs_sub, hC]) ((H.val.mul H.val).3.mono fun r h => (h.sub_const _).abs)
  --> this : Tendsto (fun n => ∫ (a : ℝ), |R n a * R n a - pl g (orb g F l k) a * pl g (orb g F l k) a| ∂rm g) atTop (𝓝 (∫ (a : ℝ), |pl g (orb g F l k) a * pl g (orb g F l k) a - pl g (orb g F l k) a * pl g (orb g F l k) a| ∂rm g))
  filter_upwards [a.eventually_le_const (u := 1 / 1000000000000) (by norm_num),
    this.eventually_le_const (u := rr g 1 / 1000000000) (by simpa using rr_pos g one_pos)] with n p q
  --> n : ℕ;  p : ε n ≤ 1 / 1000000000000
  --> q : ∫ (a : ℝ), |R n a * R n a - pl g (orb g F l k) a * pl g (orb g F l k) a| ∂rm g ≤ rr g 1 / 1000000000
  exact ⟨H.val.1 n, fun r => (b n r).trans p, q⟩
lemma App.dens (H : App g R (orb g F l k)) (C) :
    Tendsto (fun n => ∫ r, R n r * R n r * dg g C r ∂rm g) atTop (𝓝 (∑ j ∈ range (nn g), Numerics.dens g F l k j (C j 0) (C j 1))) :=
  (hi_dens g F l k C).2 ▸ (H.val.mul H.val).int (lbDg g C)
lemma App.one (H : App g R (orb g F l k)) {Z} (hZ : 0 ≤ Z) :
    ∀ᶠ n in atTop, ∀ m ∈ ms l, ∫ y, ob g (R n) (YY l m) y * h1 Z (ob g (R n) (YY l m)) y ≤ hone g F l k Z := by
  let A (j x) := 1 / rp g (j + x) ^ 2
  let B (j x) := (2 * mid g j - rr g (j + x)) / mid g j ^ 2
  refine (((((H.der.mul H.der).int (.const 1)).const_mul (1 / 2)).add ((H.dens A).const_mul (l * (l + 1) / 2 : ℝ))).sub ((H.dens B).const_mul Z)).eventually_le_const
    (u := hone g F l k Z) ?_ |>.mono fun n h m hm => le_trans ?_ h
  --> ⊢ 1 / 2 * ∫ (r : ℝ), slp g (orb g F l k) r * slp g (orb g F l k) r * 1 ∂rm g + ↑l * (↑l + 1) / 2 * ∑ j ∈ range (nn g), Numerics.dens g F l k j (A j 0) (A j 1) - Z * ∑ j ∈ range (nn g), Numerics.dens g F l k j (B j 0) (B j 1) < hone g F l k Z
  · simp only [mul_one, slp, int_flat, hone, A, B, add_zero]; simp only [← sq]; linarith
  --> n : ℕ
  --> h : 1 / 2 * ∫ (r : ℝ), Dv 1 (R n) r * Dv 1 (R n) r * 1 ∂rm g + ↑l * (↑l + 1) / 2 * ∫ (r : ℝ), R n r * R n r * dg g A r ∂rm g - Z * ∫ (r : ℝ), R n r * R n r * dg g B r ∂rm g ≤ hone g F l k Z
  --> m : ℕ;  hm : m ∈ ms l
  --> ⊢ … ≤ 1 / 2 * ∫ (r : ℝ), Dv 1 (R n) r * Dv 1 (R n) r * 1 ∂rm g + ↑l * (↑l + 1) / 2 * ∫ (r : ℝ), R n r * R n r * dg g A r ∂rm g - Z * ∫ (r : ℝ), R n r * R n r * dg g B r ∂rm g
  have := H.val.1 n; have := H.der.1 n
  --> this✝ : LB (R n);  this : LB (Dv 1 (R n))
  rw [(H.rad n).energy Z hm]
  --> ⊢ ∫ (r : ℝ), Dv 1 (R n) r * Dv 1 (R n) r / 2 + R n r * R n r * (↑l * (↑l + 1) / 2 * win g r ^ 2 - Z * win g r) ∂rm g ≤ …
  refine (hi (LB.ri (by fun_prop))).ae ((((hi (LB.ri (by fun_prop))).mul _).add ((hi (LB.ri (by fun_prop))).mul _)).sub ((hi (LB.ri (by fun_prop))).mul _)) ((ae_rm g).mono fun r h => ?_)
  --> r : ℝ;  h : rr g 1 < r ∧ r ≤ Rn g
  --> ⊢ … ≤ 1 / 2 * (Dv 1 (R n) r * Dv 1 (R n) r * 1) + ↑l * (↑l + 1) / 2 * (R n r * R n r * dg g A r) - Z * (R n r * R n r * dg g B r)
  have hr := (rr_nonneg g 1).trans_lt h.1
  --> hr : 0 < r
  have a : r⁻¹ ^ 2 ≤ dg g A r := le_of_eq_of_le (by simp) (inv_cell g 2 h.1.le)
  have b : dg g B r ≤ r⁻¹ := by
    have m0 : 0 < mid g (ci g r) := add_pos_of_nonneg_of_pos (rr_nonneg g _) (half_pos (hh_pos g _))
    refine le_of_eq_of_le (b := (2 * mid g (ci g r) - li (rr g (ci g r)) (rr g (ci g r + 1)) (ta g r)) / mid g (ci g r) ^ 2) (by simp only [dg, B, li, add_zero]; ring) ?_
    --> ⊢ (2 * mid g (ci g r) - li (rr g (ci g r)) (rr g (ci g r + 1)) (ta g r)) / mid g (ci g r) ^ 2 ≤ r⁻¹
    rw [pl_rr g hr.le h.2, ← one_div, div_le_div_iff₀ (by positivity) hr]; /-> ⊢ (2 * mid g (ci g r) - r) * r ≤ 1 * mid g (ci g r) ^ 2 -/ linarith [sq_nonneg (r - mid g (ci g r))]
  rw [win, if_pos h]
  --> ⊢ Dv 1 (R n) r * Dv 1 (R n) r / 2 + R n r * R n r * (↑l * (↑l + 1) / 2 * r⁻¹ ^ 2 - Z * r⁻¹) ≤ …
  linarith [mul_le_mul_of_nonneg_left a (show 0 ≤ l * (l + 1) * R n r ^ 2 by positivity), mul_le_mul_of_nonneg_left b (show 0 ≤ Z * R n r ^ 2 by positivity)]
lemma App.two {G m q} (H : App g R (orb g F l k)) (K : App g S (orb g G m q)) (hk : k < cnt g F l) (hq : q < cnt g G m) :
    ∀ᶠ n in atTop, ∑ a ∈ ms l, ∑ b ∈ ms m, (JJ (ob g (R n) (YY l a)) (ob g (S n) (YY m b)) - if F = G then KK (ob g (R n) (YY l a)) (ob g (S n) (YY m b)) else 0) ≤
      rep g F l k G m q + 1 / 1000000000 := by
  have M (i) (hi : i ∈ range (nn g)) (x) (hx : x ∈ range 2) : Tendsto (fun n => ∫ r, dg g (dl i x) r * S n r ∂rm g) atTop (𝓝 (mo g G m q i x)) := by
    simp only [mul_comm (dg ..)]; convert K.val.int (lbDg g (dl i x)) using 2
    --> ⊢ mo g G m q i x = ∫ (r : ℝ), pl g (orb g G m q) r * dg g (dl i x) r ∂rm g
    refine (Eq.trans (by simp [dg, pl]) ((int_tri g (fun j x => orb g G m q (j + x)) (dl i x) fun _ _ => 1).2.trans ?_)).symm
    --> ⊢ ∑ j ∈ range (nn g), wd g j * tri (orb g G m q (j + 0)) (orb g G m q (j + 1)) (dl i x j 0) (dl i x j 1) 1 1 = mo g G m q i x
    rw [sum_eq_single_of_mem i hi fun j _ e => by simp [dl, e, tri]]; rw [mem_range] at hx
    --> hx : x < 2
    --> ⊢ wd g i * tri (orb g G m q (i + 0)) (orb g G m q (i + 1)) (dl i x i 0) (dl i x i 1) 1 1 = mo g G m q i x
    interval_cases x <;> simp [dl, tri, mo] <;> ring
  have X := tendsto_finset_sum _ fun i hi => tendsto_finset_sum _ fun x hx => tendsto_finset_sum _ fun j hj => tendsto_finset_sum _ fun y hy =>
    ((M i hi x hx).mul (M j hj y hy)).const_mul (xk g F l k m i x j y)
  --> X : Tendsto (fun b => ∑ c ∈ range (nn g), ∑ c_1 ∈ range 2, ∑ c_2 ∈ range (nn g), ∑ c_3 ∈ range 2, xk g F l k m c c_1 c_2 c_3 * ((∫ (r : ℝ), dg g (dl c c_1) r * S b r ∂rm g) * ∫ (r : ℝ), dg g (dl c_2 c_3) r * S b r ∂rm g)) atTop (𝓝 (∑ c ∈ range (nn g), ∑ c_1 ∈ range 2, ∑ c_2 ∈ range (nn g), ∑ c_3 ∈ range 2, xk g F l k m c c_1 c_2 c_3 * (mo g G m q c c_1 * mo g G m q c_2 c_3)))
  filter_upwards [H.close, ((((K.dens (vj g F l k)).const_mul (deg l)).add ((((K.dens fun j _ => er g F l k j).const_mul (deg l)).sub X).const_mul (if F = G then 1 else 0))).const_mul (deg m)).eventually_le_const
    (u := rep g F l k G m q + 1 / 1000000000) (by rw [rep, if_pos (And.intro hk hq), ite_mul, one_mul, zero_mul]; linarith)] with n cl h
  --> n : ℕ;  cl : Close g F l k (R n)
  --> h : deg m * (deg l * ∫ (r : ℝ), S n r * S n r * dg g (vj g F l k) r ∂rm g + (if F = G then 1 else 0) * (deg l * ∫ (r : ℝ), S n r * S n r * dg g (fun j x => er g F l k j) r ∂rm g - ∑ c ∈ range (nn g), ∑ c_1 ∈ range 2, ∑ c_2 ∈ range (nn g), ∑ c_3 ∈ range 2, xk g F l k m c c_1 c_2 c_3 * ((∫ (r : ℝ), dg g (dl c c_1) r * S n r ∂rm g) * ∫ (r : ℝ), dg g (dl c_2 c_3) r * S n r ∂rm g))) ≤ rep g F l k G m q + 1 / 1000000000
  refine le_trans ?_ h
  --> ⊢ … ≤ deg m * (deg l * ∫ (r : ℝ), S n r * S n r * dg g (vj g F l k) r ∂rm g + (if F = G then 1 else 0) * (deg l * ∫ (r : ℝ), S n r * S n r * dg g (fun j x => er g F l k j) r ∂rm g - ∑ c ∈ range (nn g), ∑ c_1 ∈ range 2, ∑ c_2 ∈ range (nn g), ∑ c_3 ∈ range 2, xk g F l k m c c_1 c_2 c_3 * ((∫ (r : ℝ), dg g (dl c c_1) r * S n r ∂rm g) * ∫ (r : ℝ), dg g (dl c_2 c_3) r * S n r ∂rm g)))
  rw [sum_comm, ← sum_ms m]; refine sum_le_sum fun b hb => ?_
  --> b : ℕ;  hb : b ∈ ms m
  --> ⊢ ∑ x ∈ ms l, (JJ (ob g (R n) (YY l x)) (ob g (S n) (YY m b)) - if F = G then KK (ob g (R n) (YY l x)) (ob g (S n) (YY m b)) else 0) ≤ … + …
  have s := K.val.1 n; have bm := bmOb g s (lbY m b)
  --> s : LB (S n);  bm : BM (ob g (S n) (YY m b))
  have h1 := direct_le cl hk bm; have h2 := exchange_le cl hk bm (n := l + KX g F + m + 1) (by omega)
  --> h1 : ∑ m_1 ∈ ms l, JJ (ob g (R n) (YY l m_1)) (ob g (S n) (YY m b)) ≤ deg l * ∫ (y : Space), ob g (S n) (YY m b) y ^ 2 * dg g (vj g F l k) ‖y‖
  --> h2 : ∑ m_1 ∈ range (l + KX g F + m + 1), (ctr g (Gam g (ob g (S n) (YY m b)) m_1)) (xk g F l k m_1) ≤ ∑ m_1 ∈ ms l, KK (ob g (R n) (YY l m_1)) (ob g (S n) (YY m b)) + deg l * ∫ (y : Space), ob g (S n) (YY m b) y ^ 2 * dg g (fun j x => er g F l k j) ‖y‖
  have e (p) : Gam g (ob g (S n) (YY m b)) p = fun i x j y => if p = m then (∫ r, dg g (dl i x) r * S n r ∂rm g) * ∫ r, dg g (dl j y) r * S n r ∂rm g else 0 := by
    ext i x j y; simp only [Gam, ob_ob g (lbDg g _) (lbY _ _) s (lbY _ _)]
    --> i x j y : ℕ
    --> ⊢ ∑ x_1 ∈ ms p, (… * ∫ (w : Space), YY p x_1 w * YY m b w ∂sph) * ((∫ (r : ℝ), dg g (dl j y) r * S n r ∂rm g) * ∫ (w : Space), YY p x_1 w * YY m b w ∂sph) = if p = m then (∫ (r : ℝ), dg g (dl i x) r * S n r ∂rm g) * … else 0
    rw [sum_congr rfl fun a ha => by rw [Y_on ha hb]]; /-> ⊢ ∑ a ∈ ms p, (… * if p = m ∧ a = b then 1 else 0) * (… * if p = m ∧ a = b then 1 else 0) = … -/ split_ifs with e <;> simp [e, -mem_range, hb]
  rw [sum_eq_single_of_mem m (by simp) fun p _ k => by simp [e, k, ctr_apply], e] at h2
  --> h2 : (ctr g fun i x j y => if m = m then (∫ (r : ℝ), dg g (dl i x) r * S n r ∂rm g) * ∫ (r : ℝ), dg g (dl j y) r * S n r ∂rm g else 0) (xk g F l k m) ≤ …
  simp only [sq, ob_pot s s (lbDg g _) hb hb, and_self, if_true, ctr_apply] at h1 h2
  --> h1 : … ≤ deg l * ∫ (r : ℝ), S n r * S n r * dg g (vj g F l k) r ∂rm g
  --> h2 : ∑ i ∈ range (nn g), ∑ x ∈ range 2, ∑ j ∈ range (nn g), ∑ y ∈ range 2, xk g F l k m i x j y * (… * …) ≤ … + deg l * ∫ (r : ℝ), S n r * S n r * dg g (fun j x => er g F l k j) r ∂rm g
  rw [sum_sub_distrib]; split_ifs; linarith; /-> h✝ : ¬F = G  ⊢ ∑ x ∈ ms l, … - ∑ x ∈ ms l, 0 ≤ … + 0 * … -/ simpa using h1

/-- The smooth orbitals can be made exactly orthonormal. -/
lemma exists_orbitals (F l) (H : F < 2 → ∀ t < cnt g F l, 0 < ∑ a ∈ range (cnt g F l), ∑ b ∈ range (cnt g F l), gs g F l t t a * gs g F l t t b * ov g F l a b) :
    ∃ R : ℕ → ℕ → ℝ → ℝ, (∀ k, App g (R k) (orb g F l k)) ∧
      (F < 2 → ∀ᶠ n in atTop, ∀ k < cnt g F l, ∀ q, ∫ r, R k n r * R q n r ∂rm g = if k = q then 1 else 0) := by
  choose R hR using fun k => exists_App (g := g) (a := raw g F l k) fun j h => if_pos h
  --> R : ℕ → ℕ → ℝ → ℝ;  hR : ∀ (k : ℕ), App g (R k) (raw g F l k)
  unfold orb; by_cases hF : F < 2 <;> simp only [hF, if_true, if_false]; swap; /-> hF : ¬F < 2  ⊢ ∃ R, (∀ (k : ℕ), App g (R k) fun j => raw g F l k j) ∧ (False → …) -/ exact ⟨R, hR, by simp⟩
  --> hF : F < 2
  --> ⊢ ∃ R, (∀ (k : ℕ), App g (R k) fun j => ∑ i ∈ range (cnt g F l), gs g F l (cnt g F l) k i * raw g F l i j) ∧ (True → …)
  set C := range (cnt g F l) with hC
  --> ⊢ ∃ R, (∀ (k : ℕ), App g (R k) fun j => ∑ i ∈ C, …) ∧ …
  let S (n a b) := ∫ r, R a n r * R b n r ∂rm g
  have lS (a b) : Tendsto (S · a b) atTop (𝓝 (ov g F l a b)) := by
    convert ((hR a).val.mul (hR b).val).int (lbDg g fun _ _ => 1) using 2; /-> ⊢ S x✝ a b = ∫ (r : ℝ), R a x✝ r * R b x✝ r * dg g (fun x x_1 => 1) r ∂rm g -/ simp [S, dg]
    --> ⊢ ov g F l a b = ∫ (r : ℝ), pl g (raw g F l a) r * pl g (raw g F l b) r * dg g (fun x x_1 => 1) r ∂rm g
    exact (int_tri g (fun j x => raw g F l a (j + x)) (fun j x => raw g F l b (j + x)) fun _ _ => 1).2.symm
  have sy (n) (x y : ℕ → ℝ) : ∑ a ∈ C, ∑ b ∈ C, x a * y b * S n a b = ∑ a ∈ C, ∑ b ∈ C, y a * x b * S n a b := by rw [sum_comm]; /-> ⊢ ∑ y_1 ∈ C, ∑ x_1 ∈ C, x x_1 * y y_1 * S n x_1 y_1 = ∑ a ∈ C, ∑ b ∈ C, y a * x b * S n a b -/ simp only [S, mul_comm]
  let B (n) := mkSym (V := ℕ → ℝ) (fun x y => ∑ a ∈ C, ∑ b ∈ C, x a * y b * S n a b) (sy n) (by simp [add_mul, sum_add_distrib]) (by simp [mul_sum, mul_assoc])
  replace sy (n x y) : B n x y = B n y x := sy n x y
  have ex (t) (ht : t ≤ cnt g F l) : ∃ c : ℕ → ℕ → ℕ → ℝ, (∀ k i, Tendsto (c · k i) atTop (𝓝 (gs g F l t k i))) ∧
      ∀ᶠ n in atTop, ∀ k < t, ∀ q, B n (c n k) (c n q) = if k = q then 1 else 0 := by
    induction t with
    --> ht : 0 ≤ cnt g F l
    --> ⊢ ∃ c, (∀ (k i : ℕ), Tendsto (fun x => c x k i) atTop (𝓝 (gs g F l 0 k i))) ∧ ∀ᶠ (n : ℕ) in atTop, ∀ k < 0, …
    | zero => exact ⟨fun _ => gs g F l 0, fun _ _ => tendsto_const_nhds, by simp⟩
    | succ t ih =>
      --> ih : t ≤ cnt g F l → ∃ c, (∀ (k i : ℕ), Tendsto (fun x => c x k i) atTop (𝓝 (gs g F l t k i))) ∧ ∀ᶠ (n : ℕ) in atTop, ∀ k < t, ∀ (q : ℕ), ((B n) (c n k)) (c n q) = if k = q then 1 else 0
      --> ht : t + 1 ≤ cnt g F l
      --> ⊢ ∃ c, (∀ (k i : ℕ), Tendsto (fun x => c x k i) atTop (𝓝 (gs g F l (t + 1) k i))) ∧ ∀ᶠ (n : ℕ) in atTop, ∀ k < t + 1, …
      obtain ⟨c, c1, c2⟩ := ih (by omega); have p := H hF t ht
      --> c : ℕ → ℕ → ℕ → ℝ;  c1 : ∀ (k i : ℕ), Tendsto (fun x => c x k i) atTop (𝓝 (gs g F l t k i))
      --> c2 : ∀ᶠ (n : ℕ) in atTop, ∀ k < t, ∀ (q : ℕ), ((B n) (c n k)) (c n q) = if k = q then 1 else 0
      --> p : 0 < ∑ a ∈ C, ∑ b ∈ C, gs g F l t t a * gs g F l t t b * ov g F l a b
      have lB (k) : Tendsto (fun n => B n (c n k) (c n t)) atTop (𝓝 _) := tendsto_finset_sum C fun a _ => tendsto_finset_sum C fun b _ => ((c1 k a).mul (c1 t b)).mul (lS a b)
      --> lB : ∀ (k : ℕ), Tendsto (fun n => ((B n) (c n k)) (c n t)) atTop (𝓝 (∑ c ∈ C, ∑ c_1 ∈ C, gs g F l t k c * gs g F l t t c_1 * ov g F l c c_1))
      refine ⟨fun n k => if k = t then (√(B n (c n t) (c n t)))⁻¹ • c n t else c n k - (B n (c n k) (c n t) / B n (c n t) (c n t)) • c n t, fun k i => ?_, ?_⟩
      --> k i : ℕ
      --> ⊢ Tendsto (fun x => (fun n k => if k = t then (√(((B n) (c n t)) (c n t)))⁻¹ • c n t else c n k - (((B n) (c n k)) (c n t) / ((B n) (c n t)) (c n t)) • c n t) x k i) atTop (𝓝 (gs g F l (t + 1) k i))
      · rw [gs]; simp only [Nat.succ_ne_zero, if_false, Nat.add_sub_cancel]; split_ifs with e
        --> e : k = t
        --> ⊢ Tendsto (fun x => ((√(((B x) (c x t)) (c x t)))⁻¹ • c x t) i) atTop (𝓝 (gs g F l t k i / √(∑ x ∈ range (cnt g F l), ∑ x_1 ∈ range (cnt g F l), gs g F l t k x * gs g F l t k x_1 * ov g F l x x_1)))
        · rw [div_eq_inv_mul, e]; /-> ⊢ Tendsto … atTop (𝓝 ((√(∑ x ∈ range (cnt g F l), ∑ x_1 ∈ range (cnt g F l), gs g F l t t x * gs g F l t t x_1 * ov g F l x x_1))⁻¹ * gs g F l t t i)) -/ exact ((lB t).sqrt.inv₀ (Real.sqrt_pos.2 p).ne').mul (c1 t i)
        --> e : ¬k = t
        --> ⊢ Tendsto (fun x => (c x k - (((B x) (c x k)) (c x t) / ((B x) (c x t)) (c x t)) • c x t) i) atTop (𝓝 (gs g F l t k i - ((∑ x ∈ range (cnt g F l), ∑ x_1 ∈ range (cnt g F l), gs g F l t k x * gs g F l t t x_1 * ov g F l x x_1) / ∑ x ∈ range (cnt g F l), ∑ x_1 ∈ range (cnt g F l), gs g F l t t x * gs g F l t t x_1 * ov g F l x x_1) * gs g F l t t i))
        · exact (c1 k i).sub (((lB k).div (lB t) p.ne').mul (c1 t i))
      --> ⊢ ∀ᶠ (n : ℕ) in atTop, ∀ k < t + 1, ∀ (q : ℕ), ((B n) ((fun n k => if k = t then (√(((B n) (c n t)) (c n t)))⁻¹ • c n t else c n k - (((B n) (c n k)) (c n t) / ((B n) (c n t)) (c n t)) • c n t) n k)) ((fun n k => if k = t then (√(((B n) (c n t)) (c n t)))⁻¹ • c n t else c n k - (((B n) (c n k)) (c n t) / ((B n) (c n t)) (c n t)) • c n t) n q) = if k = q then 1 else 0
      filter_upwards [c2, (lB t).eventually_const_lt p] with n o p k hk q
      --> n : ℕ;  o : ∀ k < t, ∀ (q : ℕ), ((B n) (c n k)) (c n q) = if k = q then 1 else 0
      --> p : 0 < ((B n) (c n t)) (c n t);  k : ℕ;  hk : k < t + 1;  q : ℕ
      --> ⊢ ((B n) (if k = t then … else …)) (if q = t then … else c n q - (((B n) (c n q)) (c n t) / ((B n) (c n t)) (c n t)) • c n t) = if k = q then 1 else 0
      by_cases e1 : k = t <;> by_cases e2 : q = t <;> simp only [e1, e2, if_true, if_false, map_sub, map_smul, LinearMap.sub_apply, LinearMap.smul_apply, smul_eq_mul]
      --> e1 : k = t;  e2 : q = t
      --> ⊢ (√(((B n) (c n t)) (c n t)))⁻¹ * ((√(((B n) (c n t)) (c n t)))⁻¹ * ((B n) (c n t)) (c n t)) = 1
      · rw [← mul_assoc, ← mul_inv, Real.mul_self_sqrt p.le, inv_mul_cancel₀ p.ne']
      --> e1 : k = t;  e2 : ¬q = t
      --> ⊢ (√(((B n) (c n t)) (c n t)))⁻¹ * ((B n) (c n t)) (c n q) - ((B n) (c n q)) (c n t) / ((B n) (c n t)) (c n t) * ((√(((B n) (c n t)) (c n t)))⁻¹ * ((B n) (c n t)) (c n t)) = if t = q then 1 else 0
      · rw [if_neg (Ne.symm e2), sy n (c n q)]; field_simp; /-> ⊢ ((B n) (c n t)) (c n q) * (1 - 1) = √(((B n) (c n t)) (c n t)) * 0 -/ ring
      --> e1 : ¬k = t;  e2 : q = t
      --> ⊢ (√(((B n) (c n t)) (c n t)))⁻¹ * (((B n) (c n k)) (c n t) - ((B n) (c n k)) (c n t) / ((B n) (c n t)) (c n t) * ((B n) (c n t)) (c n t)) = 0
      all_goals simp [o k (by omega), e1]
  obtain ⟨c, c1, c2⟩ := ex _ le_rfl
  --> c : ℕ → ℕ → ℕ → ℝ;  c1 : ∀ (k i : ℕ), Tendsto (fun x => c x k i) atTop (𝓝 (gs g F l (cnt g F l) k i))
  --> c2 : ∀ᶠ (n : ℕ) in atTop, ∀ k < cnt g F l, ∀ (q : ℕ), ((B n) (c n k)) (c n q) = if k = q then 1 else 0
  refine ⟨_, fun k => App.sum C hR (c1 k), fun _ => c2.mono fun n o k hk q => Eq.trans ?_ (o k hk q)⟩
  --> x✝ : True;  n : ℕ;  o : ∀ k < cnt g F l, ∀ (q : ℕ), ((B n) (c n k)) (c n q) = if k = q then 1 else 0
  --> k : ℕ;  hk : k < cnt g F l;  q : ℕ
  --> ⊢ ∫ (r : ℝ), (∑ i ∈ C, c n k i * R i n r) * ∑ i ∈ C, c n q i * R i n r ∂rm g = ((B n) (c n k)) (c n q)
  exact ((HI.sum C fun a => HI.sum C fun b => (hi (((hR a).val.1 n).mul ((hR b).val.1 n)).ri).mul (c n k a * c n q b)).congr fun r => by
    --> r : ℝ  ⊢ ∑ i ∈ C, ∑ i_1 ∈ C, c n k i * c n q i_1 * (R i n r * R i_1 n r) = …
    rw [sum_mul_sum]; congr! 2; ring).2

def TrialFacts (g : ℕ) : Prop :=
  (∀ F < 2, ∀ l < 4, ∀ t < cnt g F l, 0 < ∑ a ∈ range (cnt g F l), ∑ b ∈ range (cnt g F l), gs g F l t t a * gs g F l t t b * ov g F l a b) ∧
  opn g 0 < 2 ∧ 0 < opn g 1 ∧ opn g 1 < 4 ∧ opn g 2 < cnt g (opn g 0) (opn g 1) ∧ opn g 3 ≤ 2 * opn g 1 + 1 ∧
  (∑ F ∈ range 2, ∑ l ∈ range 4, ∑ _k ∈ range (cnt g F l), (2 * l + 1)) + opn g 3 = NE + (2 * opn g 1 + 1)

theorem trial_le (H : TrialFacts g) {Z E} (hZ : 0 ≤ Z) (P : ∀ s : Fin NE → Bool, Pos Z E (sec s)) : E ≤ trial g Z := by
  obtain ⟨H0, o0, o1, o2, o3, o4, o5⟩ := H
  --> H0 : ∀ F < 2, ∀ l < 4, ∀ t < cnt g F l, 0 < ∑ a ∈ range (cnt g F l), ∑ b ∈ range (cnt g F l), gs g F l t t a * gs g F l t t b * ov g F l a b
  --> o0 : opn g 0 < 2;  o1 : 0 < opn g 1;  o2 : opn g 1 < 4;  o3 : opn g 2 < cnt g (opn g 0) (opn g 1)
  --> o4 : opn g 3 ≤ 2 * opn g 1 + 1
  --> o5 : ∑ F ∈ range 2, ∑ l ∈ range 4, ∑ _k ∈ range (cnt g F l), (2 * l + 1) + opn g 3 = NE + (2 * opn g 1 + 1)
  have ex (F l) : ∃ R : ℕ → ℕ → ℝ → ℝ, l < 4 → _ := if h : l < 4 then (exists_orbitals (g := g) F l fun k => H0 F k l h).imp fun _ k _ => k else ⟨0, fun k => (h k).elim⟩
  --> ex : ∀ (F l : ℕ), ∃ R, l < 4 → (∀ (k : ℕ), App g (R k) (orb g F l k)) ∧ (F < 2 → ∀ᶠ (n : ℕ) in atTop, ∀ k < cnt g F l, ∀ (q : ℕ), ∫ (r : ℝ), R k n r * R q n r ∂rm g = if k = q then 1 else 0)
  choose R hR using ex
  --> R : ℕ → ℕ → ℕ → ℕ → ℝ → ℝ
  --> hR : ∀ (F l : ℕ), l < 4 → (∀ (k : ℕ), App g (R F l k) (orb g F l k)) ∧ (F < 2 → ∀ᶠ (n : ℕ) in atTop, ∀ k < cnt g F l, ∀ (q : ℕ), ∫ (r : ℝ), R F l k n r * R F l q n r ∂rm g = if k = q then 1 else 0)
  let A : Finset (Σ _ : ℕ, Σ _ : ℕ, ℕ) := (range 2).sigma fun F => (range 4).sigma fun l => range (cnt g F l)
  have mA {a} : a ∈ A ↔ a.1 < 2 ∧ a.2.1 < 4 ∧ a.2.2 < cnt g a.1 a.2.1 := by simp only [A, mem_sigma, mem_range]
  have ap {a} (h : a ∈ A) := (hR a.1 a.2.1 (mA.1 h).2.1).1 a.2.2
  --> ap : ∀ {a : (_ : ℕ) × (_ : ℕ) × ℕ}, a ∈ A → App g (R a.fst a.snd.fst a.snd.snd) (orb g a.fst a.snd.fst a.snd.snd)
  obtain ⟨n, hn⟩ := ((eventually_all_finset A).2 fun a h => ((hR a.1 a.2.1 (mA.1 h).2.1).2 (mA.1 h).1).and (((ap h).one hZ).and
    ((eventually_all_finset A).2 fun b k => (ap h).two (ap k) (mA.1 h).2.2 (mA.1 k).2.2))).exists
  --> n : ℕ
  let I := A.sigma fun a => ms a.2.1
  let o : Σ _ : ℕ, Σ _ : ℕ, ℕ := ⟨opn g 0, opn g 1, opn g 2⟩
  let O := ({o} : Finset _).sigma fun a => ms a.2.1
  let u (i : Σ _ : (Σ _ : ℕ, Σ _ : ℕ, ℕ), ℕ) := ob g (R i.1.1 i.1.2.1 i.1.2.2 n) (YY i.1.2.1 i.2)
  have cO : #O = 2 * opn g 1 + 1 := by simp [O, o]
  have mO {i} (h : i ∈ I) : i ∈ O ↔ i.1.1 = opn g 0 ∧ i.1.2.1 = opn g 1 ∧ i.1.2.2 = opn g 2 := by
    rw [mem_sigma, and_iff_left (mem_sigma.1 h).2]; /-> ⊢ i.fst ∈ {o} ↔ i.fst.fst = opn g 0 ∧ i.fst.snd.fst = opn g 1 ∧ i.fst.snd.snd = opn g 2 -/ simp [o, Sigma.ext_iff]
  refine (average I O (cO ▸ o4) (fun i => ∫ y, u i y * h1 Z (u i) y) (fun i j => JJ (u i) (u j) - if i.1.1 = j.1.1 then KK (u i) (u j) else 0) fun S hS => ?_).trans ?_
  --> S : Finset ((_ : (_ : ℕ) × (_ : ℕ) × ℕ) × ℕ);  hS : S ∈ powersetCard (opn g 3) O
  --> ⊢ E ≤ (∑ i ∈ I \ (O \ S), ∫ (y : Space), u i y * h1 Z (u i) y) + (∑ i ∈ I \ (O \ S), ∑ j ∈ I \ (O \ S), (JJ (u i) (u j) - if i.fst.fst = j.fst.fst then KK (u i) (u j) else 0)) / 2
  · rw [mem_powersetCard] at hS
    --> hS : S ⊆ O ∧ #S = opn g 3
    have c : #(I \ (O \ S)) = NE := by
      rw [card_sdiff_of_subset (sdiff_subset.trans (sigma_mono (singleton_subset_iff.2 (mA.2 ⟨o0, o2, o3⟩)) fun _ => subset_rfl)), card_sdiff_of_subset hS.1, cO, hS.2]
      --> ⊢ #(A.sigma fun a => ms a.snd.fst) - (2 * opn g 1 + 1 - opn g 3) = NE
      simp only [card_sigma, card_range, A, sum_sigma]; /-> ⊢ ∑ x ∈ range 2, ∑ x_1 ∈ range 4, ∑ x ∈ range (cnt g x x_1), (2 * x_1 + 1) - (2 * opn g 1 + 1 - opn g 3) = NE -/ omega
    let e := (equivFinOfCardEq c).symm
    have m (i) := mem_sigma.1 (mem_sdiff.1 (e i).2).1
    --> m : ∀ (i : Fin NE), (↑(e i)).fst ∈ A ∧ (↑(e i)).snd ∈ ms (↑(e i)).fst.snd.fst
    have sp (i j) : decide ((e i).1.1.1 = 0) = decide ((e j).1.1.1 = 0) ↔ (e i).1.1.1 = (e j).1.1.1 := by
      have := (mA.1 (m i).1).1; have := (mA.1 (m j).1).1; rw [decide_eq_decide]; /-> this✝ : (↑(e i)).fst.fst < 2;  this : (↑(e j)).fst.fst < 2  ⊢ ((↑(e i)).fst.fst = 0 ↔ (↑(e j)).fst.fst = 0) ↔ (↑(e i)).fst.fst = (↑(e j)).fst.fst -/ omega
    simp only [← sum_coe_sort (I \ (O \ S)), ← e.sum_comp, ← sp]
    --> ⊢ E ≤ (∑ i, ∫ (y : Space), u (↑(e i)) y * h1 Z (u ↑(e i)) y) + (∑ x, ∑ x_1, (JJ (u ↑(e x)) (u ↑(e x_1)) - if decide ((↑(e x)).fst.fst = 0) = decide ((↑(e x_1)).fst.fst = 0) then KK (u ↑(e x)) (u ↑(e x_1)) else 0)) / 2
    refine slater (u := fun i => u (e i)) (fun i => ((ap (m i).1).rad n).tst _ _) (s := fun i => decide ((e i).1.1.1 = 0)) (fun i j h => ?_) (P _)
    --> i j : Fin NE;  h : decide ((↑(e i)).fst.fst = 0) = decide ((↑(e j)).fst.fst = 0)
    --> ⊢ ∫ (y : Space), u (↑(e i)) y * u (↑(e j)) y = if i = j then 1 else 0
    rw [sp] at h; have mi := m i; have mj := m j
    --> h : (↑(e i)).fst.fst = (↑(e j)).fst.fst
    --> mi : (↑(e i)).fst ∈ A ∧ (↑(e i)).snd ∈ ms (↑(e i)).fst.snd.fst
    --> mj : (↑(e j)).fst ∈ A ∧ (↑(e j)).snd ∈ ms (↑(e j)).fst.snd.fst
    have := ob_pot (g := g) ((ap mi.1).val.1 n) ((ap mj.1).val.1 n) (.const 1) mi.2 mj.2
    simp only [mul_one] at this; simp only [u, this, ← e.apply_eq_iff_eq, Subtype.ext_iff]
    --> ⊢ (if (↑(e i)).fst.snd.fst = (↑(e j)).fst.snd.fst ∧ (↑(e i)).snd = (↑(e j)).snd then ∫ (r : ℝ), R (↑(e i)).fst.fst (↑(e i)).fst.snd.fst (↑(e i)).fst.snd.snd n r * R (↑(e j)).fst.fst (↑(e j)).fst.snd.fst (↑(e j)).fst.snd.snd n r ∂rm g else 0) = if ↑(e i) = ↑(e j) then 1 else 0
    have orn := (hn _ mi.1).1 _ (mA.1 mi.1).2.2
    --> orn : ∀ (q : ℕ), ∫ (r : ℝ), R (↑(e i)).fst.fst (↑(e i)).fst.snd.fst (↑(e i)).fst.snd.snd n r * R (↑(e i)).fst.fst (↑(e i)).fst.snd.fst q n r ∂rm g = if (↑(e i)).fst.snd.snd = q then 1 else 0
    generalize (e i).1 = a at h orn ⊢; generalize (e j).1 = b at h ⊢
    --> a : (_ : (_ : ℕ) × (_ : ℕ) × ℕ) × ℕ
    --> orn : ∀ (q : ℕ), ∫ (r : ℝ), R a.fst.fst a.fst.snd.fst a.fst.snd.snd n r * R a.fst.fst a.fst.snd.fst q n r ∂rm g = if a.fst.snd.snd = q then 1 else 0
    --> b : (_ : (_ : ℕ) × (_ : ℕ) × ℕ) × ℕ;  h : a.fst.fst = b.fst.fst
    --> ⊢ (if a.fst.snd.fst = b.fst.snd.fst ∧ a.snd = b.snd then ∫ (r : ℝ), R a.fst.fst a.fst.snd.fst a.fst.snd.snd n r * R b.fst.fst b.fst.snd.fst b.fst.snd.snd n r ∂rm g else 0) = if a = b then 1 else 0
    by_cases k : a.1.2.1 = b.1.2.1
    --> k : a.fst.snd.fst = b.fst.snd.fst
    · simp only [← h, ← k, orn, Sigma.ext_iff, heq_eq_eq, true_and]; /-> ⊢ (if a.snd = b.snd then if a.fst.snd.snd = b.fst.snd.snd then 1 else 0 else 0) = if a.fst.snd.snd = b.fst.snd.snd ∧ a.snd = b.snd then 1 else 0 -/ grind
    --> k : ¬a.fst.snd.fst = b.fst.snd.fst
    · simp [k, Sigma.ext_iff]
  --> ⊢ (∑ i ∈ I, ↑((opn g 3).choose #({i} ∩ O)) / ↑((#O).choose #({i} ∩ O)) * ∫ (y : Space), u i y * h1 Z (u i) y) + (∑ i ∈ I, ∑ j ∈ I, ↑((opn g 3).choose #({i, j} ∩ O)) / ↑((#O).choose #({i, j} ∩ O)) * (JJ (u i) (u j) - if i.fst.fst = j.fst.fst then KK (u i) (u j) else 0)) / 2 ≤ trial g Z
  refine add_le_add ?_ (div_le_div_of_nonneg_right ?_ zero_le_two)
  --> ⊢ ∑ i ∈ I, … ≤ ∑ F ∈ range 2, ∑ l ∈ range 4, ∑ k ∈ range (cnt g F l), occ g F l k * (deg l * hone g F l k Z)
  · rw [sum_congr rfl (g := fun i => occ g i.1.1 i.1.2.1 i.1.2.2 * ∫ y, u i y * h1 Z (u i) y) fun i hi => by
      --> i : (_ : (_ : ℕ) × (_ : ℕ) × ℕ) × ℕ;  hi : i ∈ I
      --> ⊢ … = occ g i.fst.fst i.fst.snd.fst i.fst.snd.snd * ∫ (y : Space), u i y * h1 Z (u i) y
      congr 1; simp only [occ, ← mO hi]; split_ifs with h <;> simp [h, cO, deg]; rw [((mO hi).1 h).2.1], sum_sigma]
    --> ⊢ ∑ a ∈ A, ∑ s ∈ ms a.snd.fst, occ g ⟨a, s⟩.fst.fst ⟨a, s⟩.fst.snd.fst ⟨a, s⟩.fst.snd.snd * ∫ (y : Space), u ⟨a, s⟩ y * h1 Z (u ⟨a, s⟩) y ≤ …
    refine (sum_le_sum fun a ha => (sum_le_sum fun m hm => mul_le_mul_of_nonneg_left ((hn a ha).2.1 m hm)
      (show 0 ≤ occ g a.1 a.2.1 a.2.2 by unfold occ deg; positivity))).trans_eq ?_
    --> ⊢ ∑ i ∈ A, ∑ i_1 ∈ ms i.snd.fst, occ g i.fst i.snd.fst i.snd.snd * hone g i.fst i.snd.fst i.snd.snd Z = …
    simp only [sum_ms, A, sum_sigma, mul_left_comm]
  --> ⊢ ∑ i ∈ I, … ≤ ∑ F ∈ range 2, ∑ l ∈ range 4, ∑ k ∈ range (cnt g F l), ∑ G ∈ range 2, ∑ m ∈ range 4, ∑ q ∈ range (cnt g G m), occ2 g F l k G m q * (rep g F l k G m q + 1 / 1000000000)
  have d1 : (1 : ℝ) ≤ opn g 1 := mod_cast o1
  have o2 (F l k G m q) : 0 ≤ occ2 g F l k G m q := by
    unfold occ2; split
    --> h✝ : (F = opn g 0 ∧ l = opn g 1 ∧ k = opn g 2) ∧ G = opn g 0 ∧ m = opn g 1 ∧ q = opn g 2
    --> ⊢ 0 ≤ ↑(opn g 3) * (↑(opn g 3) - 1) / (deg l * (deg l - 1))
    · exact div_nonneg (by obtain _ | q := opn g 3 <;> simp; positivity) (by simp [deg]; /-> ⊢ 0 ≤ (2 * ↑l + 1) * (2 * ↑l) -/ positivity)
    --> h✝ : ¬((F = opn g 0 ∧ l = opn g 1 ∧ k = opn g 2) ∧ G = opn g 0 ∧ m = opn g 1 ∧ q = opn g 2)
    --> ⊢ 0 ≤ occ g F l k * occ g G m q
    · unfold occ deg; /-> ⊢ 0 ≤ (if F = opn g 0 ∧ l = opn g 1 ∧ k = opn g 2 then ↑(opn g 3) / (2 * ↑l + 1) else 1) * if G = opn g 0 ∧ m = opn g 1 ∧ q = opn g 2 then ↑(opn g 3) / (2 * ↑m + 1) else 1 -/ positivity
  refine le_trans (le_of_eq ?_) ((sum_le_sum fun a ha => sum_le_sum fun b hb => mul_le_mul_of_nonneg_left ((hn a ha).2.2 b hb)
    (o2 a.1 a.2.1 a.2.2 b.1 b.2.1 b.2.2)).trans_eq (by simp only [A, sum_sigma]))
  --> ⊢ … = ∑ i ∈ A, ∑ i_1 ∈ A, occ2 g i.fst i.snd.fst i.snd.snd i_1.fst i_1.snd.fst i_1.snd.snd * ∑ a ∈ ms i.snd.fst, ∑ b ∈ ms i_1.snd.fst, (JJ (ob g (R i.fst i.snd.fst i.snd.snd n) (YY i.snd.fst a)) (ob g (R i_1.fst i_1.snd.fst i_1.snd.snd n) (YY i_1.snd.fst b)) - if i.fst = i_1.fst then KK (ob g (R i.fst i.snd.fst i.snd.snd n) (YY i.snd.fst a)) (ob g (R i_1.fst i_1.snd.fst i_1.snd.snd n) (YY i_1.snd.fst b)) else 0)
  trans ∑ i ∈ I, ∑ j ∈ I, occ2 g i.1.1 i.1.2.1 i.1.2.2 j.1.1 j.1.2.1 j.1.2.2 * (JJ (u i) (u j) - if i.1.1 = j.1.1 then KK (u i) (u j) else 0)
  --> ⊢ … = ∑ i ∈ I, ∑ j ∈ I, occ2 g i.fst.fst i.fst.snd.fst i.fst.snd.snd j.fst.fst j.fst.snd.fst j.fst.snd.snd * (JJ (u i) (u j) - if i.fst.fst = j.fst.fst then KK (u i) (u j) else 0)
  · refine sum_congr rfl fun i hi => sum_congr rfl fun j hj => ?_
    --> i : (_ : (_ : ℕ) × (_ : ℕ) × ℕ) × ℕ;  hi : i ∈ I;  j : (_ : (_ : ℕ) × (_ : ℕ) × ℕ) × ℕ;  hj : j ∈ I
    --> ⊢ ↑((opn g 3).choose #({i, j} ∩ O)) / ↑((#O).choose #({i, j} ∩ O)) * (JJ (u i) (u j) - if i.fst.fst = j.fst.fst then KK (u i) (u j) else 0) = occ2 g i.fst.fst i.fst.snd.fst i.fst.snd.snd j.fst.fst j.fst.snd.fst j.fst.snd.snd * (JJ (u i) (u j) - if i.fst.fst = j.fst.fst then KK (u i) (u j) else 0)
    by_cases e : i = j; simp [e, JJ, KK, sq]
    --> e : ¬i = j
    congr 1; simp only [occ2, occ, ← mO hi, ← mO hj]
    --> ⊢ … = if i ∈ O ∧ j ∈ O then ↑(opn g 3) * (↑(opn g 3) - 1) / (deg i.fst.snd.fst * (deg i.fst.snd.fst - 1)) else (if i ∈ O then ↑(opn g 3) / deg i.fst.snd.fst else 1) * if j ∈ O then ↑(opn g 3) / deg j.fst.snd.fst else 1
    have a := fun h => ((mO hi).1 h).2.1; have b := fun h => ((mO hj).1 h).2.1
    --> a : i ∈ O → i.fst.snd.fst = opn g 1;  b : j ∈ O → j.fst.snd.fst = opn g 1
    by_cases p : i ∈ O <;> by_cases q : j ∈ O <;> simp [p, q, a, b, e, cO, deg, Nat.cast_choose_two]
    --> p : i ∈ O;  q : j ∈ O
    --> ⊢ ↑(opn g 3) * (↑(opn g 3) - 1) / 2 / ((2 * ↑(opn g 1) + 1) * (2 * ↑(opn g 1)) / 2) = ↑(opn g 3) * (↑(opn g 3) - 1) / ((2 * ↑(opn g 1) + 1) * (2 * ↑(opn g 1)))
    field_simp
  --> ⊢ ∑ i ∈ I, ∑ j ∈ I, occ2 g i.fst.fst i.fst.snd.fst i.fst.snd.snd j.fst.fst j.fst.snd.fst j.fst.snd.snd * … = …
  · simp only [I, sum_sigma, mul_sum]; exact sum_congr rfl fun a _ => sum_comm
end Orbitals

/-! ## The classical inequality for the weighted repulsion -/

section Point
variable {n : ℕ}
def SS (F : Fin n → Fin n → ℝ) : ℝ := ∑ i, ∑ j, F i j - ∑ i, F i i
lemma SS_le {F G : Fin n → Fin n → ℝ} (h : ∀ i j, i ≠ j → F i j + F j i ≤ G i j + G j i) : SS F ≤ SS G := by
  have := sum_le_sum fun i (_ : i ∈ univ) => sum_le_sum fun j (hj : j ∈ univ.erase i) => h i j (ne_of_mem_erase hj).symm
  --> this : ∑ i, ∑ i_1 ∈ univ.erase i, (F i i_1 + F i_1 i) ≤ ∑ i, ∑ i_1 ∈ univ.erase i, (G i i_1 + G i_1 i)
  simp only [sum_erase_eq_sub (mem_univ _), sum_add_distrib, sum_sub_distrib] at this
  --> this : ∑ x, ∑ x_1, F x x_1 + ∑ x, ∑ x_1, F x_1 x - (∑ x, F x x + ∑ x, F x x) ≤ ∑ x, ∑ x_1, G x x_1 + ∑ x, ∑ x_1, G x_1 x - (∑ x, G x x + ∑ x, G x x)
  rw [sum_comm (f := fun i j => F j i), sum_comm (f := fun i j => G j i)] at this; unfold SS; /-> this : ∑ x, ∑ x_1, F x x_1 + ∑ y, ∑ x, F y x - (∑ x, F x x + ∑ x, F x x) ≤ ∑ x, ∑ x_1, G x x_1 + ∑ y, ∑ x, G y x - (∑ x, G x x + ∑ x, G x x)  ⊢ ∑ i, ∑ j, F i j - ∑ i, F i i ≤ ∑ i, ∑ j, G i j - ∑ i, G i i -/ linarith

variable (g e : ℕ) [Big g] {r : ℝ} {a b : ℕ → ℝ}
lemma pl_le (h : ∀ j < nn g + 1, a j ≤ b j) (r) : pl g a r ≤ pl g b r := have := ci_lt g r; li_le (h _ (by omega)) (h _ (by omega)) (ta01 g r)
lemma pl_add : pl g (fun j => a j + b j) r = pl g a r + pl g b r := li_add ..
lemma pl_sub : pl g (fun j => a j - b j) r = pl g a r - pl g b r := li_sub ..
lemma pl_cmul (c) : pl g (fun j => c * a j) r = c * pl g a r := li_cmul ..
lemma pl_mulc (c) : pl g (fun j => a j * c) r = pl g a r * c := li_mulc ..
lemma pl_const (c) : pl g (fun _ => c) r = c := li_same ..
lemma pl_sum (s : Finset ℕ) (a : ℕ → ℕ → ℝ) : pl g (fun j => ∑ k ∈ s, a k j) r = ∑ k ∈ s, pl g (a k) r := li_sum ..
lemma beyond_in (h : r ≤ Rn g) : beyond g r = 0 := by simp [beyond, h]
lemma beyond_pos (r) : 0 ≤ beyond g r := sub_nonneg.2 (pow_le_pow_left₀ (Rn_pos g).le (le_max_right _ _) _)
lemma pl_quad {u C t : ℝ} (hu : 0 ≤ u) (ht : t ≤ u) (h : ∀ j < nn g, ∀ x < 2, a (j + x) ≤ u * (rr g (j + x) ^ 2 - hh g j ^ 2 / 4) + C) (hr : 0 ≤ r) :
    pl g a r + t * beyond g r ≤ u * r ^ 2 + C := by
  have p := li_le (h _ (ci_lt g r) 0 two_pos) (h _ (ci_lt g r) 1 one_lt_two) (ta01 g r)
  --> p : li (a (ci g r + 0)) (a (ci g r + 1)) (ta g r) ≤ li (u * (rr g (ci g r + 0) ^ 2 - hh g (ci g r) ^ 2 / 4) + C) (u * (rr g (ci g r + 1) ^ 2 - hh g (ci g r) ^ 2 / 4) + C) (ta g r)
  have q : r ^ 2 = pl g (rr g) r ^ 2 + beyond g r := by
    obtain k | k := le_total r (Rn g)
    --> k : r ≤ Rn g
    · rw [pl, pl_rr g hr k, beyond_in g k, add_zero]
    --> k : Rn g ≤ r
    · rw [pl_out g _ k, beyond, max_eq_left k, Rn]; /-> ⊢ r ^ 2 = rr g (nn g) ^ 2 + (r ^ 2 - rr g (nn g) ^ 2) -/ ring
  rw [q]; simp only [pl, li, add_zero, rr_succ] at p ⊢
  --> p : a (ci g r) + (a (ci g r + 1) - a (ci g r)) * ta g r ≤ u * (rr g (ci g r) ^ 2 - hh g (ci g r) ^ 2 / 4) + C + (u * ((rr g (ci g r) + hh g (ci g r)) ^ 2 - hh g (ci g r) ^ 2 / 4) + C - (u * (rr g (ci g r) ^ 2 - hh g (ci g r) ^ 2 / 4) + C)) * ta g r
  --> ⊢ a (ci g r) + (a (ci g r + 1) - a (ci g r)) * ta g r + t * beyond g r ≤ u * ((rr g (ci g r) + (rr g (ci g r) + hh g (ci g r) - rr g (ci g r)) * ta g r) ^ 2 + beyond g r) + C
  linarith [mul_le_mul_of_nonneg_right ht (beyond_pos g r), mul_nonneg hu (sq_nonneg (hh g (ci g r) * (2 * ta g r - 1)))]
lemma sq_pl (h : 0 ≤ r) (k : r ≤ Rn g) : r ^ 2 ≤ pl g (fun j => rr g j ^ 2) r := (congrArg (· ^ 2) (pl_rr g h k)).ge.trans (li_sq _ _ (ta01 g r))

/-- The positive definite kernel of a family of modes. -/
def MK (m : ℕ → ℕ) (f : ℕ → ℕ → ℕ → ℝ) (x y : Space) : ℝ :=
  ∑ L ∈ range (NL g e), ∑ k ∈ range (m L), P0 L (dot (dir x) (dir y)) * (pl g (f L k) ‖x‖ * pl g (f L k) ‖y‖)
lemma MK_sum (m f) (c : Fin n → ℝ) (x : Cfg n) : ∑ i, ∑ j, c i * c j * MK g e m f (x i) (x j) = ∑ L ∈ range (NL g e), ∑ k ∈ range (m L),
    ∑ i, ∑ j, P0 L (dot (dir (x i)) (dir (x j))) * (c i * pl g (f L k) ‖x i‖ * (c j * pl g (f L k) ‖x j‖)) := by
  simp only [MK, mul_sum, sum_comm (s := (univ : Finset (Fin n))) (t := range _)]; congr! 4; /-> a✝³ : x✝³ ∈ range (NL g e);  a✝² : x✝² ∈ range (m x✝³);  x✝¹ : Fin n;  a✝¹ : x✝¹ ∈ univ;  x✝ : Fin n;  a✝ : x✝ ∈ univ  ⊢ c x✝¹ * c x✝ * (P0 x✝³ (dot (dir (x x✝¹)) (dir (x x✝))) * (pl g (f x✝³ x✝²) ‖x x✝¹‖ * pl g (f x✝³ x✝²) ‖x x✝‖)) = P0 x✝³ (dot (dir (x x✝¹)) (dir (x x✝))) * (c x✝¹ * pl g (f x✝³ x✝²) ‖x x✝¹‖ * (c x✝ * pl g (f x✝³ x✝²) ‖x x✝‖)) -/ ring
lemma MK_psd (m f) (c : Fin n → ℝ) (x : Cfg n) : 0 ≤ ∑ i, ∑ j, c i * c j * MK g e m f (x i) (x j) :=
  MK_sum g e m f c x ▸ sum_nonneg fun L _ => sum_nonneg fun _ _ => P0_psd _ L _ fun _ => norm_dir _
lemma MK_diag (m f x) : MK g e m f x x ≤ pl g (fun j => ∑ L ∈ range (NL g e), ∑ k ∈ range (m L), f L k j ^ 2) ‖x‖ := by
  simp only [MK, pl_sum, dot_self, norm_dir, one_pow, P0_one, one_mul, ← sq]
  --> ⊢ ∑ x_1 ∈ range (NL g e), ∑ x_2 ∈ range (m x_1), pl g (f x_1 x_2) ‖x‖ ^ 2 ≤ ∑ x_1 ∈ range (NL g e), ∑ k ∈ range (m x_1), pl g (fun j => f x_1 k j ^ 2) ‖x‖
  exact sum_le_sum fun _ _ => sum_le_sum fun _ _ => li_sq _ _ (ta01 g _)
lemma MK_zero {m f} {x : Space} (h : ∀ L k, pl g (f L k) ‖x‖ = 0) (y) : MK g e m f x y = 0 ∧ MK g e m f y x = 0 := by simp [MK, h]
abbrev KQ (c : ℕ) := MK g e (nq g e c) (fq g e c)
abbrev KC (c : ℕ) := MK g e (nc g e c) (fc g e c)
def lamk (k : ℕ) (r : ℝ) : ℝ := pl g (lk g e k) r + lk g e k (nn g) / Rn g ^ 2 * beyond g r
def vk (k : ℕ) (w y : Space) : ℝ := ∑ L ∈ range (NL g e), P0 L (dot w (dir y)) * pl g (vv g e k L) ‖y‖
/-- What the electron at `y` adds to the multiplier inequality of the electron at `x`. -/
def pairW (x y : Space) : ℝ := phi g e 0 ‖x‖ * ‖x - y‖⁻¹ + ∑ k ∈ range (nE g e), lamk g e k ‖x‖ * vk g e k (dir x) y
lemma lk_pos (k j) : 0 ≤ lk g e k j := by unfold lk lam; /-> ⊢ 0 ≤ |dlam g j| * |dshare g e k j| / ∑ m ∈ range (nE g e), |dshare g e m j| -/ positivity
lemma lamk_pos (k r) : 0 ≤ lamk g e k r :=
  add_nonneg (li_lb (lk_pos ..) (lk_pos ..) (ta01 g r)) (mul_nonneg (div_nonneg (lk_pos ..) (sq_nonneg _)) (beyond_pos g r))
lemma par_pos (i) : 0 ≤ par g e i := abs_nonneg _

structure FarFacts : Prop where
  nl : 0 < NL g e
  n0 : 0 < n1 g
  n2 : n1 g + 1 < nn g
  c0 : 0 ≤ cub g
  p0 : PairFacts g e 0
  p1 : PairFacts g e 1
  z : 0 < par g e 6
  small : (par g e 3 + par g e 4 / rr g (n1 g) ^ 2) * (1 + 3 * par g e 6 / rr g (n1 g)) ≤ cub g
  v : ∀ k < nE g e, ∀ j < nn g, ∀ x < 2, ∑ L ∈ range (NL g e), |vv g e k L (j + x)| ≤ |depth g e k| * chi g e (rr g (j + 1))
  cells : ∀ j < nn g, ∀ x < 2, uu g e 0 (j + x) ≤ par g e 1 * (rr g (j + x) ^ 2 - hh g j ^ 2 / 4) + par g e 2 ∧
    ∑ k ∈ range (nE g e), |depth g e k| * lk g e k (j + x) ≤ par g e 3 * (rr g (j + x) ^ 2 - hh g j ^ 2 / 4) + par g e 4 ∧
    (j < n1 g ∨ wt g e 1 (j + x) ≤ cub g * (mid g j ^ 2 * (3 * rr g (j + x) - 2 * mid g j)))
  tail : ∑ k ∈ range (nE g e), |depth g e k| * (lk g e k (nn g) / Rn g ^ 2) ≤ par g e 3
  nodes : ∀ j < nn g + 1, uu g e 0 j + selfq g e 0 j + selfc g e 0 j ≤ NE * aa g e 0 j ∧ (n1 g < j ∨ uu g e 0 j + selfq g e 0 j + selfc g e 0 j ≤ par g e 2) ∧
    (j < n1 g ∨ cub g * rr g j ^ 3 ≤ ww g j) ∧ -par g e 5 ≤ farU g e j ∧ par g e 7 ≤ (NE + 1) * aa g e 0 j
  last : NE * par g e 5 ≤ farU g e (nn g) ∧ par g e 5 + par g e 7 ≤ aa g e 1 (nn g)

variable {g e}
lemma chi_pos (r) : 0 ≤ chi g e r := div_nonneg (par_pos g e 6) (le_max_of_le_right (par_pos g e 6))
namespace FarFacts
variable (H : FarFacts g e)
include H
lemma chi_anti {s} (h : r ≤ s ∨ Rn g ≤ s) : chi g e s ≤ chi g e r :=
  div_le_div_of_nonneg_left H.z.le (lt_max_of_lt_right H.z) (max_le_max (by grind) le_rfl)
lemma cube (h : rr g (n1 g) ≤ r) : cub g * r ^ 3 ≤ phi g e 0 r := by
  have c := le_ci g (by have := H.n2; omega) h; have d := ci_lt g r
  --> c : n1 g ≤ ci g r;  d : ci g r < nn g
  have p := li_le ((H.nodes (ci g r) (by omega)).2.2.1.resolve_left (by omega)) ((H.nodes (ci g r + 1) (by omega)).2.2.1.resolve_left (by omega)) (ta01 g r)
  --> p : li (cub g * rr g (ci g r) ^ 3) (cub g * rr g (ci g r + 1) ^ 3) (ta g r) ≤ li (ww g (ci g r)) (ww g (ci g r + 1)) (ta g r)
  have q := mul_le_mul_of_nonneg_left (li_convex (convexOn_pow 3) (rr_nonneg g (ci g r)) (rr_nonneg g (ci g r + 1)) (ta01 g r)) H.c0
  --> q : cub g * li (rr g (ci g r)) (rr g (ci g r + 1)) (ta g r) ^ 3 ≤ cub g * li (rr g (ci g r) ^ 3) (rr g (ci g r + 1) ^ 3) (ta g r)
  rw [li_cmul] at p; replace p : cub g * pl g (rr g) r ^ 3 ≤ pl g (wt g e 0) r := q.trans p
  rw [phi, cb, if_pos rfl]; obtain k | k := le_total r (Rn g)
  --> k : r ≤ Rn g  ⊢ cub g * r ^ 3 ≤ pl g (wt g e 0) r + cub g * (max r (Rn g) ^ 3 - Rn g ^ 3)
  · rw [pl, pl_rr g ((rr_nonneg g _).trans h) k] at p; /-> p : cub g * r ^ 3 ≤ pl g (wt g e 0) r -/ simpa [k] using p
  --> k : Rn g ≤ r  ⊢ cub g * r ^ 3 ≤ pl g (wt g e 0) r + cub g * (max r (Rn g) ^ 3 - Rn g ^ 3)
  · rw [pl_out g (rr g) k] at p; rw [max_eq_left k, Rn]; /-> p : cub g * rr g (nn g) ^ 3 ≤ pl g (wt g e 0) r  ⊢ cub g * r ^ 3 ≤ pl g (wt g e 0) r + cub g * (r ^ 3 - rr g (nn g) ^ 3) -/ linarith
lemma crude (x y : Space) : phi g e 0 ‖x‖ * ‖x - y‖⁻¹ - (par g e 3 * ‖x‖ ^ 2 + par g e 4) * chi g e ‖y‖ ≤ pairW g e x y := by
  have p := pl_quad g (a := fun j => ∑ k ∈ range (nE g e), |depth g e k| * lk g e k j) (par_pos g e 3) H.tail (fun j a x b => (H.cells j a x b).2.1) (norm_nonneg x)
  --> p : pl g (fun j => ∑ k ∈ range (nE g e), |depth g e k| * lk g e k j) ‖x‖ + (∑ k ∈ range (nE g e), |depth g e k| * (lk g e k (nn g) / Rn g ^ 2)) * beyond g ‖x‖ ≤ par g e 3 * ‖x‖ ^ 2 + par g e 4
  have := chi_pos (g := g) (e := e) ‖y‖
  --> this : 0 ≤ chi g e ‖y‖
  grw [← p]; simp only [pl_sum, pl_cmul, sum_mul, ← sum_add_distrib, pairW, sub_eq_add_neg (_ * _ : ℝ), ← sum_neg_distrib]; gcongr with k hk
  --> k : ℕ;  hk : k ∈ range (nE g e)
  --> ⊢ -((|depth g e k| * pl g (lk g e k) ‖x‖ + |depth g e k| * (lk g e k (nn g) / Rn g ^ 2) * beyond g ‖x‖) * chi g e ‖y‖) ≤ lamk g e k ‖x‖ * vk g e k (dir x) y
  have v : |vk g e k (dir x) y| ≤ |depth g e k| * chi g e ‖y‖ := by
    have h := H.v k (mem_range.1 hk) _ (ci_lt g ‖y‖)
    --> h : ∀ x < 2, ∑ L ∈ range (NL g e), |vv g e k L (ci g ‖y‖ + x)| ≤ |depth g e k| * chi g e (rr g (ci g ‖y‖ + 1))
    grw [← H.chi_anti (s := rr g (ci g ‖y‖ + 1)) ((le_total ‖y‖ (Rn g)).imp (ci_ge g) fun h => by rw [(ci_out g h).1, Rn])]
    --> ⊢ |vk g e k (dir x) y| ≤ |depth g e k| * chi g e (rr g (ci g ‖y‖ + 1))
    refine le_trans ?_ (li_ub (h 0 two_pos) (h 1 one_lt_two) (ta01 g ‖y‖))
    --> ⊢ |vk g e k (dir x) y| ≤ li (∑ L ∈ range (NL g e), |vv g e k L (ci g ‖y‖ + 0)|) (∑ L ∈ range (NL g e), |vv g e k L (ci g ‖y‖ + 1)|) (ta g ‖y‖)
    rw [li_sum]; refine (abs_sum_le_sum_abs _ _).trans (sum_le_sum fun L _ => ?_)
    --> L : ℕ;  x✝ : L ∈ range (NL g e)
    --> ⊢ |P0 L (dot (dir x) (dir y)) * pl g (vv g e k L) ‖y‖| ≤ li |vv g e k L (ci g ‖y‖ + 0)| |vv g e k L (ci g ‖y‖ + 1)| (ta g ‖y‖)
    grw [abs_mul, P0_le L (dot_le (norm_dir x) (norm_dir y)), one_mul]; /-> ⊢ |pl g (vv g e k L) ‖y‖| ≤ li |vv g e k L (ci g ‖y‖ + 0)| |vv g e k L (ci g ‖y‖ + 1)| (ta g ‖y‖) -/ exact li_abs _ _ (ta01 g _)
  exact le_of_eq_of_le (by rw [lamk]; ring) (mul_le_mul_of_nonneg_left (abs_le.1 v).1 (lamk_pos g e k _))
lemma outside {x y : Space} (ne : x ≠ y) (h : rr g (n1 g) ≤ max ‖x‖ ‖y‖) : 0 ≤ pairW g e x y + pairW g e y x := by
  wlog k : ‖x‖ ≤ ‖y‖ generalizing x y
  --> this : ∀ {x y : Space}, x ≠ y → rr g (n1 g) ≤ max ‖x‖ ‖y‖ → ‖x‖ ≤ ‖y‖ → 0 ≤ pairW g e x y + pairW g e y x
  --> k : ¬‖x‖ ≤ ‖y‖
  · linarith [this ne.symm (max_comm ‖x‖ _ ▸ h) (by linarith)]
  --> k : ‖x‖ ≤ ‖y‖
  rw [max_eq_right k] at h
  --> h : rr g (n1 g) ≤ ‖y‖
  have R := rr_pos g H.n0; have y0 := R.trans_le h; have z := H.z; have p3 := par_pos g e 3; have p4 := par_pos g e 4
  --> R : 0 < rr g (n1 g);  y0 : 0 < ‖y‖;  z : 0 < par g e 6;  p3 : 0 ≤ par g e 3;  p4 : 0 ≤ par g e 4
  have R1 : rr g (n1 g) ≤ Rn g := rr_le g (by have := H.n2; /-> this : n1 g + 1 < nn g  ⊢ n1 g ≤ nn g -/ omega)
  have c1 {r} (h : rr g (n1 g) ≤ r) : chi g e r ≤ par g e 6 / rr g (n1 g) := div_le_div_of_nonneg_left z.le R (le_max_of_le_left (le_min h R1))
  have c2 : chi g e ‖x‖ ≤ 1 := div_le_one_of_le₀ (le_max_right _ _) (by positivity)
  have c3 : ‖x‖ * chi g e ‖x‖ ≤ ‖y‖ * (par g e 6 / rr g (n1 g)) := by
    obtain q | q := le_total (rr g (n1 g)) ‖x‖
    --> q : rr g (n1 g) ≤ ‖x‖
    · exact mul_le_mul k (c1 q) (chi_pos _) y0.le
    --> q : ‖x‖ ≤ rr g (n1 g)
    · rw [chi, min_eq_left (q.trans R1), mul_div_left_comm, mul_div_left_comm ‖y‖]
      --> ⊢ par g e 6 * (‖x‖ / max ‖x‖ (par g e 6)) ≤ par g e 6 * (‖y‖ / rr g (n1 g))
      exact mul_le_mul_of_nonneg_left ((div_le_one_of_le₀ (le_max_left _ _) (by positivity)).trans ((one_le_div R).2 h)) z.le
  have l {r} (r0 : 0 ≤ r) (h1 : r ≤ ‖y‖) : par g e 3 * r ^ 2 + par g e 4 ≤ (par g e 3 + par g e 4 / rr g (n1 g) ^ 2) * ‖y‖ ^ 2 := by
    rw [add_mul]; gcongr; rw [div_mul_eq_mul_div, le_div_iff₀ (by positivity)]; /-> ⊢ par g e 4 * rr g (n1 g) ^ 2 ≤ par g e 4 * ‖y‖ ^ 2 -/ gcongr
  have cx := chi_pos (g := g) (e := e) ‖x‖; have cy := chi_pos (g := g) (e := e) ‖y‖
  --> cx : 0 ≤ chi g e ‖x‖;  cy : 0 ≤ chi g e ‖y‖
  suffices (par g e 3 * ‖x‖ ^ 2 + par g e 4) * chi g e ‖y‖ + (par g e 3 * ‖y‖ ^ 2 + par g e 4) * chi g e ‖x‖ ≤ phi g e 0 ‖y‖ * ‖y - x‖⁻¹ by
    --> this : (par g e 3 * ‖x‖ ^ 2 + par g e 4) * chi g e ‖y‖ + (par g e 3 * ‖y‖ ^ 2 + par g e 4) * chi g e ‖x‖ ≤ phi g e 0 ‖y‖ * ‖y - x‖⁻¹
    linarith [H.crude x y, H.crude y x, mul_nonneg (phi_pos g e 0 zero_ne_one H.c0 ‖x‖) (inv_nonneg.2 (norm_nonneg (x - y)))]
  rw [le_mul_inv_iff₀ (norm_pos_iff.2 (sub_ne_zero.2 ne.symm))]
  --> ⊢ (… + …) * ‖y - x‖ ≤ phi g e 0 ‖y‖
  grw [l (norm_nonneg x) k, l y0.le le_rfl, norm_sub_le, ← H.cube h, ← H.small]
  --> ⊢ ((par g e 3 + par g e 4 / rr g (n1 g) ^ 2) * ‖y‖ ^ 2 * chi g e ‖y‖ + (par g e 3 + par g e 4 / rr g (n1 g) ^ 2) * ‖y‖ ^ 2 * chi g e ‖x‖) * (‖y‖ + ‖x‖) ≤ (par g e 3 + par g e 4 / rr g (n1 g) ^ 2) * (1 + 3 * par g e 6 / rr g (n1 g)) * ‖y‖ ^ 3
  have : (chi g e ‖y‖ + chi g e ‖x‖) * (‖y‖ + ‖x‖) ≤ (1 + 3 * par g e 6 / rr g (n1 g)) * ‖y‖ := by
    linear_combination c3 + ‖y‖ * c2 + 2 * ‖y‖ * c1 h + chi g e ‖y‖ * k
  linear_combination (par g e 3 + par g e 4 / rr g (n1 g) ^ 2) * ‖y‖ ^ 2 * this
lemma inside {x y : Space} (ne : x ≠ y) (hx : ‖x‖ ≤ Rn g) (hy : ‖y‖ ≤ Rn g) :
    (KQ g e 0 x y + KC g e 0 x y + pl g (aa g e 0) ‖x‖) + (KQ g e 0 y x + KC g e 0 y x + pl g (aa g e 0) ‖y‖) ≤ pairW g e x y + pairW g e y x := by
  have k (x y : Space) (h : ‖x‖ ≤ Rn g) : ker g e (half g e 0) x y = KQ g e 0 x y + KC g e 0 x y + pl g (aa g e 0) ‖x‖ - (pairW g e x y - pl g (wt g e 0) ‖x‖ * ‖x - y‖⁻¹) := by
    unfold ker half; simp only [if_true, pl_add, pl_sub, pl_sum, pl_cmul, pl_mulc, pl_const]
    --> ⊢ ∑ x_1 ∈ range (NL g e), P0 x_1 (dot (dir x) (dir y)) * (∑ x_2 ∈ range (nq g e 0 x_1), pl g (fq g e 0 x_1 x_2) ‖x‖ * pl g (fq g e 0 x_1 x_2) ‖y‖ + ∑ x_2 ∈ range (nc g e 0 x_1), pl g (fc g e 0 x_1 x_2) ‖x‖ * pl g (fc g e 0 x_1 x_2) ‖y‖ + (if x_1 = 0 then 1 else 0) * pl g (aa g e 0) ‖x‖ - ∑ x_2 ∈ range (nE g e), pl g (lk g e x_2) ‖x‖ * pl g (vv g e x_2 x_1) ‖y‖) = …
    simp only [mul_sub, mul_add, sum_sub_distrib, sum_add_distrib, mul_sum]
    refine congrArg₂ _ (congrArg₂ _ rfl (by simp [H.nl])) ?_
    --> ⊢ ∑ x_1 ∈ range (NL g e), ∑ i ∈ range (nE g e), P0 x_1 (dot (dir x) (dir y)) * (pl g (lk g e i) ‖x‖ * pl g (vv g e i x_1) ‖y‖) = pairW g e x y - pl g (wt g e 0) ‖x‖ * ‖x - y‖⁻¹
    rw [sum_comm]; /-> ⊢ ∑ y_1 ∈ range (nE g e), ∑ x_1 ∈ range (NL g e), P0 x_1 (dot (dir x) (dir y)) * (pl g (lk g e y_1) ‖x‖ * pl g (vv g e y_1 x_1) ‖y‖) = … -/ simp [pairW, phi, h, lamk, beyond_in g h, vk, mul_sum, mul_left_comm]
  linarith [twobody H.p0 ne hx hy (by simp), k x y hx, k y x hy]
lemma scaled {x y : Space} (ne : x ≠ y) {t : ℝ} (t0 : 0 < t) (t1 : t ≤ 1) (hx : ‖t • x‖ ≤ Rn g) (hy : ‖t • y‖ ≤ Rn g) (h : n1 g < ci g ‖t • x‖ ∨ n1 g < ci g ‖t • y‖) :
    (KC g e 1 (t • x) (t • y) + pl g (aa g e 1) ‖t • x‖) + (KC g e 1 (t • y) (t • x) + pl g (aa g e 1) ‖t • y‖) ≤ t ^ 2 * (pairW g e x y + pairW g e y x) := by
  have nt (x : Space) : ‖t • x‖ = t * ‖x‖ := norm_smul_of_nonneg t0.le x
  have p3 := par_pos g e 3; have p4 := par_pos g e 4; have c0 := H.c0
  --> p3 : 0 ≤ par g e 3;  p4 : 0 ≤ par g e 4;  c0 : 0 ≤ cub g
  have k (x y : Space) (h : ‖t • x‖ ≤ Rn g) : KC g e 1 (t • x) (t • y) + pl g (aa g e 1) ‖t • x‖ + pl g (wt g e 1) ‖t • x‖ * ‖t • x - t • y‖⁻¹ ≤
      ker g e (half g e 1) (t • x) (t • y) + t ^ 2 * pairW g e x y := by
    have e1 (x y) : ker g e (half g e 1) x y = KC g e 1 x y + (pl g (aa g e 1) ‖x‖ + (par g e 3 * pl g (fun j => rr g j ^ 2) ‖x‖ + par g e 4) * pl g (fun j => chi g e (rr g (j - 1))) ‖y‖) := by
      unfold ker half; simp only [one_ne_zero, if_false, if_true, pl_add, pl_sum, pl_cmul, pl_mulc, pl_const]
      --> ⊢ ∑ x_1 ∈ range (NL g e), P0 x_1 (dot (dir x) (dir y)) * (∑ x_2 ∈ range (nc g e 1 x_1), pl g (fc g e 1 x_1 x_2) ‖x‖ * pl g (fc g e 1 x_1 x_2) ‖y‖ + (if x_1 = 0 then 1 else 0) * …) = KC g e 1 x y + (pl g (aa g e 1) ‖x‖ + (par g e 3 * pl g (fun j => rr g j ^ 2) ‖x‖ + par g e 4) * pl g (fun j => chi g e (rr g (j - 1))) ‖y‖)
      simp only [mul_add (P0 ..), sum_add_distrib, mul_sum]; /-> ⊢ ∑ x_1 ∈ range (NL g e), ∑ i ∈ range (nc g e 1 x_1), P0 x_1 (dot (dir x) (dir y)) * (pl g (fc g e 1 x_1 i) ‖x‖ * pl g (fc g e 1 x_1 i) ‖y‖) + ∑ x_1 ∈ range (NL g e), P0 x_1 (dot (dir x) (dir y)) * ((if x_1 = 0 then 1 else 0) * …) = … -/ exact congrArg₂ _ rfl (by simp [H.nl])
    have e2 : chi g e ‖y‖ ≤ pl g (fun j => chi g e (rr g (j - 1))) ‖t • y‖ :=
      have q := (ci_le g (norm_nonneg (t • y))).trans ((nt y).trans_le (mul_le_of_le_one_left (norm_nonneg y) t1))
      li_lb (H.chi_anti (.inl ((rr_le g (Nat.sub_le _ _)).trans q))) (H.chi_anti (.inl q)) (ta01 g _)
    have e3 : t ^ 2 * (par g e 3 * ‖x‖ ^ 2 + par g e 4) ≤ par g e 3 * pl g (fun j => rr g j ^ 2) ‖t • x‖ + par g e 4 := by
      grw [← sq_pl g (norm_nonneg _) h]; rw [nt]; /-> ⊢ t ^ 2 * (par g e 3 * ‖x‖ ^ 2 + par g e 4) ≤ par g e 3 * (t * ‖x‖) ^ 2 + par g e 4 -/ linear_combination par g e 4 * pow_le_one₀ (n := 2) t0.le t1
    have e4 : pl g (wt g e 1) ‖t • x‖ ≤ t ^ 3 * phi g e 0 ‖x‖ := by
      obtain q | q := lt_or_ge (ci g ‖t • x‖) (n1 g)
      --> q : ci g ‖t • x‖ < n1 g
      · exact le_of_eq_of_le (by simp [pl, wt, q, q.le]) (mul_nonneg (pow_pos t0 3).le (phi_pos g e 0 zero_ne_one c0 _))
      --> q : n1 g ≤ ci g ‖t • x‖
      have w (a ha) := (H.cells _ (ci_lt g ‖t • x‖) a ha).2.2.resolve_left q.not_gt
      --> w : ∀ a < 2, wt g e 1 (ci g ‖t • x‖ + a) ≤ cub g * (mid g (ci g ‖t • x‖) ^ 2 * (3 * rr g (ci g ‖t • x‖ + a) - 2 * mid g (ci g ‖t • x‖)))
      have m0 : 0 < mid g (ci g ‖t • x‖) := add_pos_of_nonneg_of_pos (rr_nonneg g _) (half_pos (hh_pos g _))
      grw [← H.cube (((rr_le g q).trans (ci_le g (norm_nonneg _))).trans ((nt x).trans_le (mul_le_of_le_one_left (norm_nonneg x) t1)))]
      --> ⊢ pl g (wt g e 1) ‖t • x‖ ≤ t ^ 3 * (cub g * ‖x‖ ^ 3)
      refine (li_le (w 0 two_pos) (w 1 one_lt_two) (ta01 g _)).trans ?_
      --> ⊢ li (cub g * (mid g (ci g ‖t • x‖) ^ 2 * (3 * rr g (ci g ‖t • x‖ + 0) - 2 * mid g (ci g ‖t • x‖)))) (cub g * (mid g (ci g ‖t • x‖) ^ 2 * (3 * rr g (ci g ‖t • x‖ + 1) - 2 * mid g (ci g ‖t • x‖)))) (ta g ‖t • x‖) ≤ t ^ 3 * (cub g * ‖x‖ ^ 3)
      simp only [li_cmul, li_sub, li_same, add_zero, pl_rr g (norm_nonneg _) h]
      --> ⊢ cub g * (mid g (ci g ‖t • x‖) ^ 2 * (3 * ‖t • x‖ - 2 * mid g (ci g ‖t • x‖))) ≤ t ^ 3 * (cub g * ‖x‖ ^ 3)
      generalize mid g _ = m at m0; rw [nt]; /-> m : ℝ;  m0 : 0 < m  ⊢ cub g * (m ^ 2 * (3 * (t * ‖x‖) - 2 * m)) ≤ t ^ 3 * (cub g * ‖x‖ ^ 3) -/ linarith [show 0 ≤ cub g * ((t * ‖x‖ - m) ^ 2 * (t * ‖x‖ + 2 * m)) by positivity]
    have e5 := mul_le_mul e3 e2 (chi_pos _) (le_trans (by positivity) e3)
    --> e5 : t ^ 2 * (par g e 3 * ‖x‖ ^ 2 + par g e 4) * chi g e ‖y‖ ≤ (par g e 3 * pl g (fun j => rr g j ^ 2) ‖t • x‖ + par g e 4) * pl g (fun j => chi g e (rr g (j - 1))) ‖t • y‖
    grw [e1, e4, ← e5, ← H.crude, ← smul_sub, nt (x - y), mul_inv]; apply le_of_eq; generalize ‖x - y‖⁻¹ = d; field_simp; /-> d : ℝ  ⊢ … + t ^ 2 * phi g e 0 ‖x‖ * d = KC g e 1 (t • x) (t • y) + (pl g (aa g e 1) ‖t • x‖ + t ^ 2 * (par g e 3 * ‖x‖ ^ 2 + par g e 4) * chi g e ‖y‖) + t ^ 2 * (phi g e 0 ‖x‖ * d - (par g e 3 * ‖x‖ ^ 2 + par g e 4) * chi g e ‖y‖) -/ ring
  linarith [twobody H.p1 ((smul_right_injective _ t0.ne').ne ne) hx hy fun _ => h, k x y hx, k y x hy]

theorem pointwise (hn : NE ≤ n) {x : Cfg (n + 1)} (ne : ∀ i j, i ≠ j → x i ≠ x j) :
    ∑ i, ∑ j, KQ g e 0 (x i) (x j) + ∑ i, (pl g (uu g e 0) ‖x i‖ + par g e 1 * beyond g ‖x i‖) + (n - NE) * par g e 7 ≤ SS fun i j => pairW g e (x i) (x j) := by
  rify at hn
  --> hn : ↑NE ≤ ↑n
  have a7 (r) : par g e 7 ≤ (NE + 1) * pl g (aa g e 0) r := by simpa only [pl_const, pl_cmul] using pl_le g (fun j h => (H.nodes j h).2.2.2.2) r
  have a0 (r) : 0 ≤ pl g (aa g e 0) r := nonneg_of_mul_nonneg_right ((par_pos g e 7).trans (a7 r)) (by positivity)
  have dQ (x) : KQ g e 0 x x ≤ pl g (selfq g e 0) ‖x‖ := MK_diag ..
  have dC (c x) : KC g e c x x ≤ pl g (selfc g e c) ‖x‖ := MK_diag ..
  obtain ⟨m, hm⟩ := Finite.exists_max fun i => ‖x i‖
  --> m : Fin (n + 1);  hm : ∀ (x_1 : Fin (n + 1)), ‖x x_1‖ ≤ ‖x m‖
  obtain h | h := le_or_gt ‖x m‖ (Rn g)
  --> h : ‖x m‖ ≤ Rn g
  · refine le_trans ?_ (SS_le (F := fun i j => KQ g e 0 (x i) (x j) + KC g e 0 (x i) (x j) + pl g (aa g e 0) ‖x i‖) fun i j k => H.inside (ne i j k) ((hm i).trans h) ((hm j).trans h))
    --> ⊢ … ≤ SS fun i j => KQ g e 0 (x i) (x j) + KC g e 0 (x i) (x j) + pl g (aa g e 0) ‖x i‖
    have h1 := MK_psd g e (nc g e 0) (fc g e 0) (fun _ => 1) x
    --> h1 : 0 ≤ ∑ i, ∑ j, 1 * 1 * MK g e (nc g e 0) (fc g e 0) (x i) (x j)
    have h2 := sum_le_sum fun i (_ : i ∈ univ) => add_le_add (add_le_add (dQ (x i)) (dC 0 (x i))) (pl_le g (fun j h => (H.nodes j h).1) ‖x i‖)
    --> h2 : ∑ i, (KQ g e 0 (x i) (x i) + KC g e 0 (x i) (x i) + pl g (fun j => uu g e 0 j + selfq g e 0 j + selfc g e 0 j) ‖x i‖) ≤ ∑ i, (pl g (selfq g e 0) ‖x i‖ + pl g (selfc g e 0) ‖x i‖ + pl g (fun j => ↑NE * aa g e 0 j) ‖x i‖)
    have h3 : par g e 7 ≤ ∑ i, pl g (aa g e 0) ‖x i‖ := le_of_mul_le_mul_left (a := (n + 1 : ℝ)) (by
      --> ⊢ (↑n + 1) * par g e 7 ≤ (↑n + 1) * ∑ i, pl g (aa g e 0) ‖x i‖
      rw [mul_sum]; exact le_trans (by simp) (sum_le_sum fun i _ => (a7 ‖x i‖).trans (mul_le_mul_of_nonneg_right (by linarith) (a0 _)))) (by positivity)
    simp only [SS, pl_add, pl_cmul, one_mul, sum_add_distrib, sum_const, card_univ, Fintype.card_fin, nsmul_eq_mul, ← mul_sum, beyond_in g ((hm _).trans h)] at h1 h2 ⊢
    --> h1 : 0 ≤ ∑ x_1, ∑ x_2, MK g e (nc g e 0) (fc g e 0) (x x_1) (x x_2)
    --> h2 : ∑ x_1, KQ g e 0 (x x_1) (x x_1) + ∑ x_1, KC g e 0 (x x_1) (x x_1) + (∑ x_1, pl g (uu g e 0) ‖x x_1‖ + ∑ x_1, pl g (selfq g e 0) ‖x x_1‖ + ∑ x_1, pl g (selfc g e 0) ‖x x_1‖) ≤ ∑ x_1, pl g (selfq g e 0) ‖x x_1‖ + ∑ x_1, pl g (selfc g e 0) ‖x x_1‖ + ↑NE * ∑ i, pl g (aa g e 0) ‖x i‖
    --> ⊢ ∑ i, ∑ j, KQ g e 0 (x i) (x j) + (∑ x_1, pl g (uu g e 0) ‖x x_1‖ + ↑(n + 1) * (par g e 1 * 0)) + (↑n - ↑NE) * par g e 7 ≤ ∑ i, ∑ j, KQ g e 0 (x i) (x j) + ∑ x_1, ∑ x_2, KC g e 0 (x x_1) (x x_2) + ↑(n + 1) * ∑ i, pl g (aa g e 0) ‖x i‖ - (∑ x_1, KQ g e 0 (x x_1) (x x_1) + ∑ x_1, KC g e 0 (x x_1) (x x_1) + ∑ i, pl g (aa g e 0) ‖x i‖)
    push_cast; /-> ⊢ ∑ i, ∑ j, KQ g e 0 (x i) (x j) + (∑ x_1, pl g (uu g e 0) ‖x x_1‖ + (↑n + 1) * (par g e 1 * 0)) + (↑n - ↑NE) * par g e 7 ≤ … + (↑n + 1) * ∑ i, pl g (aa g e 0) ‖x i‖ - … -/ linarith [mul_le_mul_of_nonneg_left h3 (sub_nonneg.2 hn)]
  --> h : Rn g < ‖x m‖
  have Rp := Rn_pos g; have xp := Rp.trans h
  --> Rp : 0 < Rn g;  xp : 0 < ‖x m‖
  obtain ⟨t, t0, t1, tm⟩ : ∃ t : ℝ, 0 < t ∧ t ≤ 1 ∧ t * ‖x m‖ = Rn g := ⟨Rn g / ‖x m‖, by positivity, (div_le_one xp).2 h.le, by field_simp⟩
  have nt (x : Space) : ‖t • x‖ = t * ‖x‖ := norm_smul_of_nonneg t0.le x
  have box (i) : ‖t • x i‖ ≤ Rn g := by grw [nt, hm i, tm]
  have R1 : rr g (n1 g) ≤ Rn g := rr_le g (by have := H.n2; omega)
  let c (i) : ℝ := if ‖x i‖ < rr g (n1 g) then 1 else 0
  have zQ {x : Space} (h : rr g (n1 g) ≤ ‖x‖) (y) : KQ g e 0 x y = 0 ∧ KQ g e 0 y x = 0 := MK_zero g e (fun L k => by
    --> ne : ∀ (i j : Fin (n + 1)), i ≠ j → x✝ i ≠ x✝ j;  hm : ∀ (x : Fin (n + 1)), ‖x✝ x‖ ≤ ‖x✝ m‖
    --> h✝ : Rn g < ‖x✝ m‖;  xp : 0 < ‖x✝ m‖;  tm : t * ‖x✝ m‖ = Rn g
    --> box : ∀ (i : Fin (n + 1)), ‖t • x✝ i‖ ≤ Rn g;  x : Space;  h : rr g (n1 g) ≤ ‖x‖;  y : Space;  L k : ℕ
    --> ⊢ pl g (fq g e 0 L k) ‖x‖ = 0
    have := le_ci g (by have := H.n2; omega) h; simp [pl, fq, this, Nat.le_succ_of_le this]) y
  have zC {x : Space} (h : ci g ‖x‖ ≤ n1 g) (y) : KC g e 1 x y + pl g (aa g e 1) ‖x‖ = 0 := by simp [MK, pl, fc, aa, h, Nat.le_succ_of_le h]
  refine le_trans ?_ (SS_le (F := fun i j => KQ g e 0 (x i) (x j) + c i * c j * KC g e 0 (x i) (x j) + (t ^ 2)⁻¹ * (KC g e 1 (t • x i) (t • x j) + pl g (aa g e 1) ‖t • x i‖)) fun i j k => ?_)
  swap
  --> i j : Fin (n + 1);  k : i ≠ j
  --> ⊢ KQ g e 0 (x i) (x j) + c i * c j * KC g e 0 (x i) (x j) + (t ^ 2)⁻¹ * (KC g e 1 (t • x i) (t • x j) + pl g (aa g e 1) ‖t • x i‖) + (KQ g e 0 (x j) (x i) + c j * c i * KC g e 0 (x j) (x i) + (t ^ 2)⁻¹ * (KC g e 1 (t • x j) (t • x i) + pl g (aa g e 1) ‖t • x j‖)) ≤ pairW g e (x i) (x j) + pairW g e (x j) (x i)
  · obtain q | q := lt_or_ge (max ‖x i‖ ‖x j‖) (rr g (n1 g))
    --> q : max ‖x i‖ ‖x j‖ < rr g (n1 g)
    · rw [max_lt_iff] at q
      --> q : ‖x i‖ < rr g (n1 g) ∧ ‖x j‖ < rr g (n1 g)
      have z {x : Space} (h : ‖x‖ < rr g (n1 g)) := zC (ci_below g (((nt x).trans_le (mul_le_of_le_one_left (norm_nonneg x) t1)).trans_lt h) H.n0).le
      --> z : ∀ {x : Space}, ‖x‖ < rr g (n1 g) → ∀ (y : Space), KC g e 1 (t • x) y + pl g (aa g e 1) ‖t • x‖ = 0
      simp only [z q.1, z q.2, c, q, if_true]; /-> ⊢ KQ g e 0 (x i) (x j) + 1 * 1 * KC g e 0 (x i) (x j) + (t ^ 2)⁻¹ * 0 + (KQ g e 0 (x j) (x i) + 1 * 1 * KC g e 0 (x j) (x i) + (t ^ 2)⁻¹ * 0) ≤ … -/ linarith [H.inside (ne i j k) (q.1.le.trans R1) (q.2.le.trans R1), a0 ‖x i‖, a0 ‖x j‖]
    --> q : rr g (n1 g) ≤ max ‖x i‖ ‖x j‖
    have z : KQ g e 0 (x i) (x j) + c i * c j * KC g e 0 (x i) (x j) = 0 ∧ KQ g e 0 (x j) (x i) + c j * c i * KC g e 0 (x j) (x i) = 0 := by
      obtain q | q := le_max_iff.1 q <;> simp [zQ q, c, q.not_gt]
    rw [z.1, z.2, zero_add, zero_add, ← mul_add, inv_mul_le_iff₀ (by positivity)]
    --> ⊢ KC g e 1 (t • x i) (t • x j) + pl g (aa g e 1) ‖t • x i‖ + … ≤ t ^ 2 * (pairW g e (x i) (x j) + pairW g e (x j) (x i))
    by_cases! p : n1 g < ci g ‖t • x i‖ ∨ n1 g < ci g ‖t • x j‖
    --> p : n1 g < ci g ‖t • x i‖ ∨ n1 g < ci g ‖t • x j‖
    · exact H.scaled (ne i j k) t0 t1 (box i) (box j) p
    --> p : ci g ‖t • x i‖ ≤ n1 g ∧ ci g ‖t • x j‖ ≤ n1 g
    · rw [zC p.1, zC p.2, add_zero]; /-> ⊢ 0 ≤ t ^ 2 * (pairW g e (x i) (x j) + pairW g e (x j) (x i)) -/ exact mul_nonneg (sq_nonneg t) (H.outside (ne i j k) q)
  --> ⊢ … ≤ SS fun i j => KQ g e 0 (x i) (x j) + c i * c j * KC g e 0 (x i) (x j) + (t ^ 2)⁻¹ * (KC g e 1 (t • x i) (t • x j) + pl g (aa g e 1) ‖t • x i‖)
  have p1 := par_pos g e 1; have p2 := par_pos g e 2; have t2 : 1 ≤ (t ^ 2)⁻¹ := (one_le_inv₀ (by positivity)).2 (pow_le_one₀ t0.le t1)
  --> p1 : 0 ≤ par g e 1;  p2 : 0 ≤ par g e 2
  have one (i) : pl g (uu g e 0) ‖x i‖ + par g e 1 * beyond g ‖x i‖ + KQ g e 0 (x i) (x i) + c i * c i * KC g e 0 (x i) (x i) ≤
      (t ^ 2)⁻¹ * (NE * pl g (aa g e 1) ‖t • x i‖ - KC g e 1 (t • x i) (t • x i) - pl g (farU g e) ‖t • x i‖) := by
    trans par g e 1 * ‖x i‖ ^ 2 + par g e 2
    --> ⊢ … ≤ par g e 1 * ‖x i‖ ^ 2 + par g e 2
    · obtain q | q := lt_or_ge ‖x i‖ (rr g (n1 g))
      --> q : ‖x i‖ < rr g (n1 g)
      · have b := ci_below g q H.n0; have := H.n2
        --> b : ci g ‖x i‖ < n1 g;  this : n1 g + 1 < nn g
        have : pl g (fun j => uu g e 0 j + selfq g e 0 j + selfc g e 0 j) ‖x i‖ ≤ par g e 2 :=
          li_ub ((H.nodes _ (by omega)).2.1.resolve_left (by omega)) ((H.nodes _ (by omega)).2.1.resolve_left (by omega)) (ta01 g _)
        simp only [pl_add, c, q, if_true, beyond_in g (q.le.trans R1)] at this ⊢; /-> this : pl g (uu g e 0) ‖x i‖ + pl g (selfq g e 0) ‖x i‖ + pl g (selfc g e 0) ‖x i‖ ≤ par g e 2  ⊢ pl g (uu g e 0) ‖x i‖ + par g e 1 * 0 + KQ g e 0 (x i) (x i) + 1 * 1 * KC g e 0 (x i) (x i) ≤ par g e 1 * ‖x i‖ ^ 2 + par g e 2 -/ linarith [dQ (x i), dC 0 (x i), mul_nonneg p1 (sq_nonneg ‖x i‖)]
      --> q : rr g (n1 g) ≤ ‖x i‖
      · simpa [zQ q, c, q.not_gt] using pl_quad g p1 le_rfl (fun j a x b => (H.cells j a x b).1) (norm_nonneg (x i))
    --> ⊢ par g e 1 * ‖x i‖ ^ 2 + par g e 2 ≤ …
    rw [le_inv_mul_iff₀ (by positivity)]; unfold farU; simp only [pl_sub, pl_add, pl_cmul, pl_const]
    --> ⊢ t ^ 2 * (par g e 1 * ‖x i‖ ^ 2 + par g e 2) ≤ … - (↑NE * pl g (aa g e 1) ‖t • x i‖ - pl g (selfc g e 1) ‖t • x i‖ - (par g e 1 * pl g (fun j => rr g j ^ 2) ‖t • x i‖ + par g e 2))
    have := sq_pl g (norm_nonneg _) (box i); nth_rw 1 [nt] at this
    --> this : (t * ‖x i‖) ^ 2 ≤ pl g (fun j => rr g j ^ 2) ‖t • x i‖
    linear_combination dC 1 (t • x i) + par g e 1 * this + par g e 2 * pow_le_one₀ (n := 2) t0.le t1
  have top (a) : pl g a ‖t • x m‖ = a (nn g) := pl_out g a (by rw [nt, tm])
  have h1 := MK_psd g e (nc g e 0) (fc g e 0) c x
  --> h1 : 0 ≤ ∑ i, ∑ j, c i * c j * MK g e (nc g e 0) (fc g e 0) (x i) (x j)
  have h2 := mul_nonneg (zero_le_one.trans t2) (MK_psd g e (nc g e 1) (fc g e 1) (fun _ => 1) fun i => t • x i)
  --> h2 : 0 ≤ (t ^ 2)⁻¹ * ∑ i, ∑ j, 1 * 1 * MK g e (nc g e 1) (fc g e 1) (t • x i) (t • x j)
  have h3 := sum_le_sum fun i (_ : i ∈ univ) => one i
  --> h3 : ∑ i, (pl g (uu g e 0) ‖x i‖ + par g e 1 * beyond g ‖x i‖ + KQ g e 0 (x i) (x i) + c i * c i * KC g e 0 (x i) (x i)) ≤ ∑ i, (t ^ 2)⁻¹ * (↑NE * pl g (aa g e 1) ‖t • x i‖ - KC g e 1 (t • x i) (t • x i) - pl g (farU g e) ‖t • x i‖)
  have h4 : (NE - n) * par g e 5 ≤ ∑ i, pl g (farU g e) ‖t • x i‖ := by
    rw [Fin.sum_univ_succAbove _ m, top]
    --> ⊢ (↑NE - ↑n) * par g e 5 ≤ farU g e (nn g) + ∑ i, pl g (farU g e) ‖t • x (m.succAbove i)‖
    exact le_trans (by simp [pl_const]; linarith) (add_le_add H.last.1 (sum_le_sum fun i _ => pl_le g (fun j h => (H.nodes j h).2.2.2.1) _))
  have h5 : par g e 5 + par g e 7 ≤ ∑ i, pl g (aa g e 1) ‖t • x i‖ := H.last.2.trans ((top _).ge.trans
    (single_le_sum (f := fun i => pl g (aa g e 1) ‖t • x i‖) (fun i _ => (pl_const g 0).ge.trans (pl_le g (fun j _ => by unfold aa; positivity) _)) (mem_univ m)))
  have h6 := mul_le_mul t2 (show (n - NE) * par g e 7 ≤ (n - NE) * ∑ i, pl g (aa g e 1) ‖t • x i‖ + ∑ i, pl g (farU g e) ‖t • x i‖ by
    linarith [mul_le_mul_of_nonneg_left h5 (sub_nonneg.2 hn)]) (mul_nonneg (sub_nonneg.2 hn) (par_pos g e 7)) (by positivity)
  --> h6 : 1 * ((↑n - ↑NE) * par g e 7) ≤ (t ^ 2)⁻¹ * ((↑n - ↑NE) * ∑ i, pl g (aa g e 1) ‖t • x i‖ + ∑ i, pl g (farU g e) ‖t • x i‖)
  simp only [SS, one_mul, sum_add_distrib, sum_sub_distrib, sum_const, card_univ, Fintype.card_fin, nsmul_eq_mul, ← mul_sum] at h1 h2 h3 ⊢
  --> h2 : 0 ≤ (t ^ 2)⁻¹ * ∑ x_1, ∑ x_2, MK g e (nc g e 1) (fc g e 1) (t • x x_1) (t • x x_2)
  --> h3 : ∑ x_1, pl g (uu g e 0) ‖x x_1‖ + par g e 1 * ∑ i, beyond g ‖x i‖ + ∑ x_1, KQ g e 0 (x x_1) (x x_1) + ∑ x_1, c x_1 * c x_1 * KC g e 0 (x x_1) (x x_1) ≤ (t ^ 2)⁻¹ * (↑NE * ∑ i, pl g (aa g e 1) ‖t • x i‖ - ∑ x_1, KC g e 1 (t • x x_1) (t • x x_1) - ∑ x_1, pl g (farU g e) ‖t • x x_1‖)
  --> ⊢ (long)
  push_cast; linarith
end FarFacts
end Point

/-! ## Putting the certificates together -/

section Glue
variable {n g e c : ℕ} [Big g] {s : Fin (n + 1) → Bool} {f : Cfg (n + 1) → ℝ}
lemma hiPot (hf : Tst f) {V : ℝ → ℝ} (hV : LB V) (i) : HI volume (fun x => f x ^ 2 * V ‖x i‖) (∫ x, f x ^ 2 * V ‖x i‖) ∧
    HI volume (fun X => ∫ y, f (ins i y X) ^ 2 * V ‖y‖) (∫ x, f x ^ 2 * V ‖x i‖) := by
  have k := (hf.bm.sq.mul (lbAt (hV.comp lbNorm) i)).int (μ := volume)
  --> k : Integrable (fun x => f x ^ 2 * V ‖x i‖) volume
  exact ⟨hi k, by simpa using intX i k, by simpa using (fubX i k).symm⟩

lemma lifted {κ} (H : OneFacts g e c κ) (C : ChannelFacts g e c) (hf : Tst f) (an : Anti s f) {w} (hw : ‖w‖ = 1) {X : (Space → ℝ) → ℝ} {a : Fin (n + 1) → ℝ}
    (hX : ∀ u, Tst u → ∑ l ∈ range (nl g e c), ctr g (Gam g u l) (XX g e c l) ≤ ∑ l ∈ range (nl g e c), ctr g (Gam g u l) (Xq g e c l) + X u)
    (ha : ∀ i, HI volume (fun Y => X fun y => f (ins i y Y)) (a i)) : ∃ b, HI volume (fun x => ∑ i, phi g e c ‖x i‖ * f x * hI (zz (g + e)) i f x + f x ^ 2 *
      (∑ i, Uf g e c κ ‖x i‖ + ∑ L ∈ range (NL g e), ∑ k ∈ range (nq g e c L), square g L (fq g e c L k) (off g e c L k) w x + cost g e c)) b ∧ 0 ≤ b + ∑ i, a i := by
  obtain ⟨p, q, hp, hq, le⟩ := fluct g ⟨f, hf.bm⟩ e c an C hw
  --> p : Fin (n + 1) → ℝ;  q : ℝ
  --> hp : ∀ (i : Fin (n + 1)), HI volume (fun X => ∑ l ∈ range (nl g e c), (ctr g (Gam g (fun y => ↑⟨f, ⋯⟩ (ins i y X)) l)) (Xq g e c l)) (p i)
  --> hq : HI volume (fun x => ∑ L ∈ range (NL g e), ∑ k ∈ range (nq g e c L), ↑⟨f, ⋯⟩ x ^ 2 * square g L (fq g e c L k) (off g e c L k) w x) q
  --> le : ∑ i, p i ≤ q + cost g e c * nrm ↑⟨f, ⋯⟩
  have I (i) := (hi (int_hI (hf.bm.lmul (lbAt ((lbPhi g e c).comp lbNorm) i)) hf.1 (zz (g + e)) i)).add (hiPot hf (lbUf g e c κ) i).1
  --> I : ∀ (i : Fin (n + 1)), HI volume (fun x => phi g e c ‖x i‖ * f x * hI (zz (g + e)) i f x + f x ^ 2 * Uf g e c κ ‖x i‖) ((∫ (x : Cfg (n + 1)), phi g e c ‖x i‖ * f x * hI (zz (g + e)) i f x) + ∫ (x : Cfg (n + 1)), f x ^ 2 * Uf g e c κ ‖x i‖)
  refine ⟨_, (((HI.sum univ I).add hq).add ((hi hf.bm.sq.int).mul (cost g e c))).congr fun x => by simp only [sum_add_distrib, ← mul_sum]; ring, ?_⟩
  --> ⊢ 0 ≤ ∑ i, ((∫ (x : Cfg (n + 1)), …) + ∫ (x : Cfg (n + 1)), f x ^ 2 * Uf g e c κ ‖x i‖) + q + cost g e c * ∫ (x : Cfg (n + 1)), f x ^ 2 ∂volume + ∑ i, a i
  have := sum_nonneg fun i (_ : i ∈ univ) => (((HI.mk (intX i (I i).1) ((fubX i (I i).1).symm.trans (I i).2)).add (hp i)).add (ha i)).pos fun Y => by
    --> i : Fin (n + 1);  x✝ : i ∈ univ;  Y : Cfg n
    --> ⊢ 0 ≤ (∫ (y : Space), phi g e c ‖ins i y Y i‖ * f (ins i y Y) * hI (zz (g + e)) i f (ins i y Y) + f (ins i y Y) ^ 2 * Uf g e c κ ‖ins i y Y i‖) + ∑ l ∈ range (nl g e c), (ctr g (Gam g (fun y => ↑⟨f, ⋯⟩ (ins i y Y)) l)) (Xq g e c l) + X fun y => f (ins i y Y)
    simp only [hI, ins_same, upd_ins]; /-> ⊢ 0 ≤ (∫ (y : Space), phi g e c ‖y‖ * f (ins i y Y) * h1 (zz (g + e)) (fun y => f (ins i y Y)) y + f (ins i y Y) ^ 2 * Uf g e c κ ‖y‖) + ∑ x ∈ range (nl g e c), (ctr g (Gam g (fun y => f (ins i y Y)) x)) (Xq g e c x) + X fun y => f (ins i y Y) -/ linarith [onebody H (hf.one i Y), hX _ (hf.one i Y)]
  --> this : 0 ≤ ∑ i, (((∫ (x : Cfg (n + 1)), phi g e c ‖x i‖ * f x * hI (zz (g + e)) i f x) + ∫ (x : Cfg (n + 1)), f x ^ 2 * Uf g e c κ ‖x i‖) + p i + a i)
  simp only [sum_add_distrib, nrm] at this le ⊢; /-> le : ∑ i, p i ≤ q + cost g e c * ∫ (x : Cfg (n + 1)), f x ^ 2;  this : 0 ≤ ((∑ x, ∫ (x_1 : Cfg (n + 1)), phi g e c ‖x_1 x‖ * f x_1 * hI (zz (g + e)) x f x_1) + ∑ x, ∫ (x_1 : Cfg (n + 1)), f x_1 ^ 2 * Uf g e c κ ‖x_1 x‖) + ∑ x, p x + ∑ x, a x  ⊢ 0 ≤ ((∑ x, ∫ (x_1 : Cfg (n + 1)), phi g e c ‖x_1 x‖ * f x_1 * hI (zz (g + e)) x f x_1) + ∑ x, ∫ (x_1 : Cfg (n + 1)), f x_1 ^ 2 * Uf g e c κ ‖x_1 x‖) + q + … + ∑ i, a i -/ linarith

/-- The energy inequality. -/
theorem energy {k} (H : OneFacts g e (k + 2) 0) (C : ChannelFacts g e (k + 2)) (P : PairFacts g e (k + 2)) (nl : 0 < NL g e) (hf : Tst f) (an : Anti s f) {w} (hw : ‖w‖ = 1) :
    ∫ x, f x ^ 2 * (gain g e k + ∑ j, vk g e k w (x j)) ≤ QQ (zz (g + e)) (trial g (zz (g + e))) f f := by
  obtain ⟨b, hb, p⟩ := lifted H C hf an hw (X := fun _ => 0) (a := fun _ => 0) (fun u _ => by
    --> u : Space → ℝ;  x✝ : Tst u
    --> ⊢ ∑ l ∈ range (Numerics.nl g e (k + 2)), (ctr g (Gam g u l)) (XX g e (k + 2) l) ≤ ∑ l ∈ range (Numerics.nl g e (k + 2)), (ctr g (Gam g u l)) (Xq g e (k + 2) l) + 0
    rw [add_zero]; exact le_of_eq (sum_congr rfl fun l hl => congrArg _ (by ext; simp [XX, mem_range.1 hl]))) fun i => ⟨by simp, by simp⟩
  --> b : ℝ
  --> hb : HI volume (fun x => ∑ i, phi g e (k + 2) ‖x i‖ * f x * hI (zz (g + e)) i f x + f x ^ 2 * (∑ i, Uf g e (k + 2) 0 ‖x i‖ + ∑ L ∈ range (NL g e), ∑ k_1 ∈ range (nq g e (k + 2) L), square g L (fq g e (k + 2) L k_1) (off g e (k + 2) L k_1) w x + cost g e (k + 2))) b
  --> p : 0 ≤ b + ∑ i, 0
  refine le_trans (le_add_of_nonneg_right (by simpa using p)) (((hi (hf.bm.sq.mul ((LB.const _).add (.sum _ (lbAt (by unfold vk; fun_prop))))).int).add hb).ae
    (hiQ hf.bm hf.1 _ _) (ae_ne.mono fun x ne => ?_))
  --> x : Cfg (n + 1);  ne : ∀ (i j : Fin (n + 1)), i ≠ j → x i ≠ x j
  --> ⊢ f x ^ 2 * (gain g e k + ∑ i, vk g e k w (x i)) + (∑ i, phi g e (k + 2) ‖x i‖ * f x * hI (zz (g + e)) i f x + f x ^ 2 * (∑ i, Uf g e (k + 2) 0 ‖x i‖ + ∑ L ∈ range (NL g e), ∑ k_1 ∈ range (nq g e (k + 2) L), square g L (fq g e (k + 2) L k_1) (off g e (k + 2) L k_1) w x + cost g e (k + 2))) ≤ f x * Hop (zz (g + e)) (trial g (zz (g + e))) f x
  have ph (r) : phi g e (k + 2) r = 1 := by simp [phi, pl, wt, cb]
  have uf (r) : Uf g e (k + 2) 0 r = pl g (uu g e (k + 2)) r := by simp [Uf, dg, Ud, pl]
  have h1 := SS_le (F := fun i j => 2 * KQ g e (k + 2) (x i) (x j)) (G := fun i j => ‖x i - x j‖⁻¹) fun i j h => by
    --> i j : Fin (n + 1);  h : i ≠ j
    --> ⊢ 2 * KQ g e (k + 2) (x i) (x j) + 2 * KQ g e (k + 2) (x j) (x i) ≤ ‖x i - x j‖⁻¹ + ‖x j - x i‖⁻¹
    have z {x : Space} (h : Rn g < ‖x‖) (y) : KQ g e (k + 2) x y = 0 ∧ KQ g e (k + 2) y x = 0 := MK_zero g e (fun L m => by simp [pl_out g _ h.le, fq]) y
    obtain a | a := lt_or_ge (Rn g) ‖x i‖; simp only [z a, mul_zero, add_zero]; /-> a : Rn g < ‖x i‖  ⊢ 0 ≤ ‖x i - x j‖⁻¹ + ‖x j - x i‖⁻¹ -/ positivity
    --> a : ‖x i‖ ≤ Rn g
    obtain b | b := lt_or_ge (Rn g) ‖x j‖; simp only [z b, mul_zero, add_zero]; /-> hb : HI volume … b✝;  p : 0 ≤ b✝ + ∑ i, 0;  b : Rn g < ‖x j‖  ⊢ 0 ≤ ‖x i - x j‖⁻¹ + ‖x j - x i‖⁻¹ -/ positivity
    --> hb : HI volume … b✝;  p : 0 ≤ b✝ + ∑ i, 0;  b : ‖x j‖ ≤ Rn g
    have q (x y) : ker g e (half g e (k + 2)) x y = 2 * KQ g e (k + 2) x y := by
      unfold ker half; simp only [show k + 2 ≠ 0 by omega, show k + 2 ≠ 1 by omega, if_false, pl_sum, pl_cmul, pl_mulc]
      --> ⊢ ∑ x_1 ∈ range (NL g e), P0 x_1 (dot (dir x) (dir y)) * (2 * ∑ x_2 ∈ range (nq g e (k + 2) x_1), pl g (fq g e (k + 2) x_1 x_2) ‖x‖ * pl g (fq g e (k + 2) x_1 x_2) ‖y‖) = 2 * KQ g e (k + 2) x y
      simp only [MK, mul_sum, mul_left_comm (P0 ..) 2]
    simpa [q, pl, wt] using twobody P (ne i j h) a b (by omega)
  --> h1 : (SS fun i j => 2 * KQ g e (k + 2) (x i) (x j)) ≤ SS fun i j => ‖x i - x j‖⁻¹
  have h2 : _ ≤ ∑ i, pl g (selfq g e (k + 2)) ‖x i‖ := sum_le_sum fun i _ => MK_diag g e (nq g e (k + 2)) (fq g e (k + 2)) (x i)
  --> h2 : ∑ i, MK g e (nq g e (k + 2)) (fq g e (k + 2)) (x i) (x i) ≤ ∑ i, pl g (selfq g e (k + 2)) ‖x i‖
  have h3 := MK_sum g e (nq g e (k + 2)) (fq g e (k + 2)) (fun _ => 1) x
  --> h3 : ∑ i, ∑ j, 1 * 1 * MK g e (nq g e (k + 2)) (fq g e (k + 2)) (x i) (x j) = ∑ L ∈ range (NL g e), ∑ k_1 ∈ range (nq g e (k + 2) L), ∑ i, ∑ j, P0 L (dot (dir (x i)) (dir (x j))) * (1 * pl g (fq g e (k + 2) L k_1) ‖x i‖ * (1 * pl g (fq g e (k + 2) L k_1) ‖x j‖))
  have h4 (y) : vk g e k w y = ∑ L ∈ range (NL g e), ∑ m ∈ range (nq g e (k + 2) L), P0 L (dot w (dir y)) * (2 * (off g e (k + 2) L m * pl g (fq g e (k + 2) L m) ‖y‖))
      - (pl g (selfq g e (k + 2)) ‖y‖ + pl g (uu g e (k + 2)) ‖y‖) := by
    unfold vk vv; simp only [pl_sub, pl_add, pl_cmul, pl_sum]; /-> ⊢ ∑ x ∈ range (NL g e), P0 x (dot w (dir y)) * (2 * ∑ x_1 ∈ range (nq g e (k + 2) x), off g e (k + 2) x x_1 * pl g (fq g e (k + 2) x x_1) ‖y‖ - (if x = 0 then 1 else 0) * …) = ∑ L ∈ range (NL g e), ∑ m ∈ range (nq g e (k + 2) L), P0 L (dot w (dir y)) * (2 * (off g e (k + 2) L m * pl g (fq g e (k + 2) L m) ‖y‖)) - (pl g (selfq g e (k + 2)) ‖y‖ + pl g (uu g e (k + 2)) ‖y‖) -/ simp [mul_sub, mul_sum, nl]
  simp only [SS, ← mul_sum, one_mul, sub_self, norm_zero, inv_zero, sum_const_zero] at h1 h3
  --> h1 : 2 * ∑ i, ∑ i_1, KQ g e (k + 2) (x i) (x i_1) - 2 * ∑ i, KQ g e (k + 2) (x i) (x i) ≤ ∑ x_1, ∑ x_2, ‖x x_1 - x x_2‖⁻¹ - 0
  --> h3 : ∑ x_1, ∑ x_2, MK g e (nq g e (k + 2)) (fq g e (k + 2)) (x x_1) (x x_2) = ∑ x_1 ∈ range (NL g e), ∑ x_2 ∈ range (nq g e (k + 2) x_1), ∑ x_3, ∑ x_4, P0 x_1 (dot (dir (x x_3)) (dir (x x_4))) * (pl g (fq g e (k + 2) x_1 x_2) ‖x x_3‖ * pl g (fq g e (k + 2) x_1 x_2) ‖x x_4‖)
  simp only [ph, uf, h4, square, gain, Hop, vI, one_mul, sum_add_distrib, sum_sub_distrib, ← h3, sum_comm (s := (univ : Finset (Fin (n + 1)))) (t := range _),
    ← mul_sum _ _ (f x), ← sum_mul _ _ (f x), ← sum_div]
  linear_combination f x ^ 2 / 2 * h1 + f x ^ 2 * h2

def lamT (g : ℕ) (r : ℝ) : ℝ := pl g (lam g) r + lam g (nn g) / Rn g ^ 2 * beyond g r
@[fun_prop] lemma lbLamT (g) [Big g] : LB (lamT g) := by unfold lamT; /-> ⊢ LB fun r => pl g (lam g) r + lam g (nn g) / Rn g ^ 2 * beyond g r -/ fun_prop
def kapM (g e : ℕ) : ℝ := par g e 1 + ∑ k ∈ range (nE g e), gain g e k * (lk g e k (nn g) / Rn g ^ 2)
structure EndFacts (g e : ℕ) : Prop where
  far : FarFacts g e
  one : OneFacts g e 0 (kapM g e)
  ch : ChannelFacts g e 0
  en : ∀ k < nE g e, OneFacts g e (k + 2) 0 ∧ ChannelFacts g e (k + 2) ∧ PairFacts g e (k + 2)
  mu : 0 ≤ dpar g e 0 + par g e 7
  kx : ∀ l < 4, ∀ k < cnt g 2 l, l + KX g 2 ≤ nl g e 0
  share : ∀ j < nn g + 1, 0 < ∑ m ∈ range (nE g e), |dshare g e m j| ∨ lam g j = 0
def slack (g e : ℕ) : ℝ := (NE + 1) * dpar g e 0 - (cost g e 0 + 2 * ∑ l ∈ range 4, ∑ k ∈ range (cnt g 2 l), deg l * hone g 2 l k (zz (g + e)))
def shells (g : ℕ) : Finset (Σ _ : ℕ, ℕ) := (range 4).sigma fun l => range (cnt g 2 l)
lemma mem_shells {a} : a ∈ shells g ↔ a.1 < 4 ∧ a.2 < cnt g 2 a.1 := by simp [shells]

theorem violated (H : EndFacts g e) (N0 : 0 < NE) (hn : NE ≤ n) (hf : Tst f) (an : Anti s f) {R : ℕ → ℕ → ℝ → ℝ} (lb : ∀ l k, LB (R l k))
    (hR : ∀ a ∈ shells g, Close g 2 a.1 a.2 (R a.1 a.2) ∧ ∀ m ∈ ms a.1,
      ∫ y, ob g (R a.1 a.2) (YY a.1 m) y * h1 (zz (g + e)) (ob g (R a.1 a.2) (YY a.1 m)) y ≤ hone g 2 a.1 a.2 (zz (g + e))) :
    slack g e * nrm f ≤ Ineq ((shells g).sigma fun a => ms a.1) (fun i => ob g (R i.1.1 i.1.2) (YY i.1.1 i.2)) (phi g e 0) (lamT g) (zz (g + e)) (trial g (zz (g + e))) f := by
  have bu (a : Σ _ : ℕ, ℕ) (m) := bmOb g (lb a.1 a.2) (lbY a.1 m)
  --> bu : ∀ (a : (_ : ℕ) × ℕ) (m : ℕ), BM (ob g (R a.fst a.snd) (YY a.fst m))
  have pe (a : Σ _ : ℕ, ℕ) := hiPot hf (lbDg g fun j _ => er g 2 a.1 a.2 j)
  --> pe : ∀ (a : (_ : ℕ) × ℕ) (i : Fin (n + 1)), HI volume (fun x => f x ^ 2 * dg g (fun j x => er g 2 a.fst a.snd j) ‖x i‖) (∫ (x : Cfg (n + 1)), f x ^ 2 * dg g (fun j x => er g 2 a.fst a.snd j) ‖x i‖) ∧ HI volume (fun X => ∫ (y : Space), f (ins i y X) ^ 2 * dg g (fun j x => er g 2 a.fst a.snd j) ‖y‖) (∫ (x : Cfg (n + 1)), f x ^ 2 * dg g (fun j x => er g 2 a.fst a.snd j) ‖x i‖)
  have pj (a : Σ _ : ℕ, ℕ) := hiPot hf (lbDg g (vj g 2 a.1 a.2))
  --> pj : ∀ (a : (_ : ℕ) × ℕ) (i : Fin (n + 1)), HI volume (fun x => f x ^ 2 * dg g (vj g 2 a.fst a.snd) ‖x i‖) (∫ (x : Cfg (n + 1)), f x ^ 2 * dg g (vj g 2 a.fst a.snd) ‖x i‖) ∧ HI volume (fun X => ∫ (y : Space), f (ins i y X) ^ 2 * dg g (vj g 2 a.fst a.snd) ‖y‖) (∫ (x : Cfg (n + 1)), f x ^ 2 * dg g (vj g 2 a.fst a.snd) ‖x i‖)
  obtain ⟨b, hb, p⟩ := lifted H.one H.ch hf an (norm_dir 0)
    (X := fun u => ∑ a ∈ shells g, (∑ m ∈ ms a.1, KK (ob g (R a.1 a.2) (YY a.1 m)) u + deg a.1 * ∫ y, u y ^ 2 * dg g (fun j _ => er g 2 a.1 a.2 j) ‖y‖)) (fun u hu => by
      --> u : Space → ℝ;  hu : Tst u
      --> ⊢ ∑ l ∈ range (nl g e 0), (ctr g (Gam g u l)) (XX g e 0 l) ≤ ∑ l ∈ range (nl g e 0), (ctr g (Gam g u l)) (Xq g e 0 l) + ∑ a ∈ shells g, (∑ m ∈ ms a.fst, KK (ob g (R a.fst a.snd) (YY a.fst m)) u + deg a.fst * ∫ (y : Space), u y ^ 2 * dg g (fun j x => er g 2 a.fst a.snd j) ‖y‖)
      refine le_trans (le_of_eq ?_) (add_le_add le_rfl (sum_le_sum fun a h => exchange_le (hR a h).1 (mem_shells.1 h).2 hu.bm (H.kx _ (mem_shells.1 h).1 _ (mem_shells.1 h).2)))
      --> ⊢ … = … + ∑ i ∈ shells g, ∑ m ∈ range (nl g e 0), (ctr g (Gam g u m)) (xk g 2 i.fst i.snd m)
      rw [sum_comm, ← sum_add_distrib]; refine sum_congr rfl fun l hl => ?_
      --> l : ℕ;  hl : l ∈ range (nl g e 0)
      --> ⊢ (ctr g (Gam g u l)) (XX g e 0 l) = (ctr g (Gam g u l)) (Xq g e 0 l) + ∑ x ∈ shells g, (ctr g (Gam g u l)) (xk g 2 x.fst x.snd l)
      rw [← map_sum, ← map_add]; congr 1; ext; /-> ⊢ XX g e 0 l x✝³ x✝² x✝¹ x✝ = (Xq g e 0 l + ∑ x ∈ shells g, xk g 2 x.fst x.snd l) x✝³ x✝² x✝¹ x✝ -/ simp [XX, mem_range.1 hl, shells, sum_sigma])
    fun i => HI.sum _ fun a => (HI.sum _ fun m => hi (hiK (bu a m) hf.bm i).2).add ((pe a i).2.mul _)
  --> b : ℝ
  --> hb : HI volume (fun x => ∑ i, phi g e 0 ‖x i‖ * f x * hI (zz (g + e)) i f x + f x ^ 2 * (∑ i, Uf g e 0 (kapM g e) ‖x i‖ + ∑ L ∈ range (NL g e), ∑ k ∈ range (nq g e 0 L), square g L (fq g e 0 L k) (off g e 0 L k) (dir 0) x + cost g e 0)) b
  --> p : 0 ≤ b + ∑ i, ∑ i_1 ∈ shells g, ((∑ i_2 ∈ ms i_1.fst, ∫ (x : Cfg n), KK (ob g (R i_1.fst i_1.snd) (YY i_1.fst i_2)) fun y => f (ins i y x)) + deg i_1.fst * ∫ (x : Cfg (n + 1)), f x ^ 2 * dg g (fun j x => er g 2 i_1.fst i_1.snd j) ‖x i‖)
  have hJ := sum_le_sum fun i (_ : i ∈ univ) => sum_le_sum fun a h => (HI.sum (ms a.1) fun m => hi (hiJ (bu a m) hf.bm i).2).le ((pj a i).2.mul (deg a.1))
    fun X => direct_le (hR a h).1 (mem_shells.1 h).2 (hf.one i X).bm
  --> hJ : (∑ i, ∑ i_1 ∈ shells g, ∑ i_2 ∈ ms i_1.fst, ∫ (x : Cfg n), JJ (ob g (R i_1.fst i_1.snd) (YY i_1.fst i_2)) fun y => f (ins i y x)) ≤ ∑ i, ∑ i_1 ∈ shells g, deg i_1.fst * ∫ (x : Cfg (n + 1)), f x ^ 2 * dg g (vj g 2 i_1.fst i_1.snd) ‖x i‖
  have hO := mul_le_mul_of_nonneg_right (sum_le_sum fun a h => (sum_le_sum (hR a h).2).trans_eq (sum_ms _ _)) (nrm_nonneg f)
  --> hO : (∑ i ∈ shells g, ∑ i_1 ∈ ms i.fst, ∫ (y : Space), ob g (R i.fst i.snd) (YY i.fst i_1) y * h1 (zz (g + e)) (ob g (R i.fst i.snd) (YY i.fst i_1)) y) * nrm f ≤ (∑ i ∈ shells g, deg i.fst * hone g 2 i.fst i.snd (zz (g + e))) * nrm f
  let V (i) (x : Cfg (n + 1)) := ∑ k ∈ range (nE g e), lamk g e k ‖x i‖ * (gain g e k + (∑ j, vk g e k (dir (x i)) (x j) - vk g e k (dir (x i)) (x i)))
  have lv (k) : LB fun p : Space × Space => vk g e k (dir p.1) p.2 := by unfold vk; /-> ⊢ LB fun p => ∑ L ∈ range (NL g e), P0 L (dot (dir p.1) (dir p.2)) * pl g (vv g e k L) ‖p.2‖ -/ fun_prop
  have iV (i) : Integrable fun x => f x ^ 2 * V i x := by
    have q (k j) : LB fun x : Cfg (n + 1) => vk g e k (dir (x i)) (x j) := (lv k).comp (g := fun x : Cfg (n + 1) => (x i, x j)) (.cont (by fun_prop))
    exact (hf.bm.sq.mul (.sum _ fun k => (lbAt (w := fun y => lamk g e k ‖y‖) (by unfold lamk; fun_prop) i).mul ((LB.const _).add ((LB.sum _ (q k)).sub (q k i))))).int
  have hE := sum_le_sum fun i (_ : i ∈ univ) => (HI.mk (intY i (iV i)) (fubY i (iV i)).symm).le
    (hi (sliceW hf ((lbLamT g).comp lbNorm) (zz (g + e)) (trial g (zz (g + e))) i).1) fun y => by
      --> i : Fin (n + 1);  x✝ : i ∈ univ;  y : Space
      --> ⊢ ∫ (X : Cfg n), f (ins i y X) ^ 2 * V i (ins i y X) ≤ lamT g ‖y‖ * QY (zz (g + e)) (trial g (zz (g + e))) i f y
      have sh (j) (h : j < nn g + 1) : ∑ k ∈ range (nE g e), lk g e k j = lam g j := by
        simp only [lk, ← sum_div, ← mul_sum]; obtain q | q := H.share j h; field_simp; /-> q : lam g j = 0  ⊢ (lam g j * ∑ m ∈ range (nE g e), |dshare g e m j|) / ∑ m ∈ range (nE g e), |dshare g e m j| = lam g j -/ simp [q]
      have : lamT g ‖y‖ = ∑ k ∈ range (nE g e), lamk g e k ‖y‖ := by
        have := ci_lt g ‖y‖
        --> this : ci g ‖y‖ < nn g
        simp (disch := omega) only [lamT, lamk, sum_add_distrib, ← sum_mul, ← sum_div, pl, ← li_sum, sh]
      have r := hf.rest i y
      --> r : Tst fun X => f (ins i y X)
      rw [this, sum_mul, ((HI.sum (range (nE g e)) fun k => (hi (r.bm.sq.mul ((LB.const (gain g e k)).add (.sum univ
        (lbAt (w := vk g e k (dir y)) (by unfold vk; fun_prop))))).int).mul (lamk g e k ‖y‖)).congr fun X => ?_).2]
      swap; /-> X : Cfg n  ⊢ ∑ i_1 ∈ range (nE g e), lamk g e i_1 ‖y‖ * (f (ins i y X) ^ 2 * (gain g e i_1 + ∑ i, vk g e i_1 (dir y) (X i))) = f (ins i y X) ^ 2 * V i (ins i y X) -/ simp only [V, Fin.sum_univ_succAbove _ i, ins_same, ins_above, add_sub_cancel_left, mul_sum, mul_left_comm]
      --> ⊢ ∑ i_1 ∈ range (nE g e), lamk g e i_1 ‖y‖ * ∫ (x : Cfg n), f (ins i y x) ^ 2 * (gain g e i_1 + ∑ i, vk g e i_1 (dir y) (x i)) ∂volume ≤ ∑ i_1 ∈ range (nE g e), lamk g e i_1 ‖y‖ * …
      refine sum_le_sum fun k hk => mul_le_mul_of_nonneg_left ?_ (lamk_pos ..)
      --> k : ℕ;  hk : k ∈ range (nE g e)
      --> ⊢ ∫ (x : Cfg n), f (ins i y x) ^ 2 * (gain g e k + ∑ i, vk g e k (dir y) (x i)) ∂volume ≤ …
      obtain ⟨a, b, c⟩ := H.en k (mem_range.1 hk)
      --> hb : HI volume … b✝
      --> p : 0 ≤ b✝ + ∑ i, ∑ i_1 ∈ shells g, ((∑ i_2 ∈ ms i_1.fst, ∫ (x : Cfg n), KK (ob g (R i_1.fst i_1.snd) (YY i_1.fst i_2)) fun y => f (ins i y x)) + deg i_1.fst * ∫ (x : Cfg (n + 1)), f x ^ 2 * dg g (fun j x => er g 2 i_1.fst i_1.snd j) ‖x i‖)
      --> a : OneFacts g e (k + 2) 0;  b : ChannelFacts g e (k + 2);  c : PairFacts g e (k + 2)
      obtain _ | n := n; omega
      --> s : Fin (n + 1 + 1) → Bool;  f : Cfg (n + 1 + 1) → ℝ;  hn : NE ≤ n + 1
      --> pe : ∀ (a : (_ : ℕ) × ℕ) (i : Fin (n + 1 + 1)), HI volume … (∫ (x : Cfg (n + 1 + 1)), …) ∧ HI volume … (∫ (x : Cfg (n + 1 + 1)), …)
      --> pj : ∀ (a : (_ : ℕ) × ℕ) (i : Fin (n + 1 + 1)), HI volume … (∫ (x : Cfg (n + 1 + 1)), …) ∧ HI volume … (∫ (x : Cfg (n + 1 + 1)), …)
      --> p : 0 ≤ b✝ + ∑ i, ∑ i_1 ∈ shells g, ((∑ i_2 ∈ ms i_1.fst, ∫ (x : Cfg (n + 1)), …) + deg i_1.fst * ∫ (x : Cfg (n + 1 + 1)), …)
      --> hJ : (∑ i, ∑ i_1 ∈ shells g, ∑ i_2 ∈ ms i_1.fst, ∫ (x : Cfg (n + 1)), …) ≤ ∑ i, ∑ i_1 ∈ shells g, deg i_1.fst * ∫ (x : Cfg (n + 1 + 1)), …
      --> V : Fin (n + 1 + 1) → Cfg (n + 1 + 1) → ℝ
      --> iV : ∀ (i : Fin (n + 1 + 1)), Integrable (fun x => f x ^ 2 * V i x) volume;  i : Fin (n + 1 + 1)
      --> ⊢ ∫ (x : Cfg (n + 1)), … ∂volume ≤ …
      exact energy a b c H.far.nl r (an.rest i y) (norm_dir y)
  --> hE : ∑ i, ∫ (x : Cfg (n + 1)), f x ^ 2 * V i x ≤ ∑ i, ∫ (x : Space), lamT g ‖x‖ * QY (zz (g + e)) (trial g (zz (g + e))) i f x
  have main := ((hb.add (HI.sum univ fun i => HI.sum (shells g) fun a => (((pj a i).1.mul (deg a.1)).mul 2).add ((pe a i).1.mul (deg a.1)))).add
    ((hi hf.bm.sq.int).mul ((NE + 1) * dpar g e 0 - cost g e 0))).ae
    (HI.sum univ fun i => (hi (hi_oI (hf.bm.lmul (lbAt ((lbPhi g e 0).comp lbNorm) i)) hf.1 (zz (g + e)) i).1).add (hi (iV i))) (ae_ne.mono fun x ne => by
      --> x : Cfg (n + 1);  ne : ∀ (i j : Fin (n + 1)), i ≠ j → x i ≠ x j  ⊢ (long)
      have h1 := H.far.pointwise hn ne
      --> h1 : ∑ i, ∑ j, KQ g e 0 (x i) (x j) + ∑ i, (pl g (uu g e 0) ‖x i‖ + par g e 1 * beyond g ‖x i‖) + (↑n - ↑NE) * par g e 7 ≤ SS fun i j => pairW g e (x i) (x j)
      --> ⊢ (long)
      have h2 := MK_sum g e (nq g e 0) (fq g e 0) (fun _ => 1) x
      --> h2 : ∑ i, ∑ j, 1 * 1 * MK g e (nq g e 0) (fq g e 0) (x i) (x j) = ∑ L ∈ range (NL g e), ∑ k ∈ range (nq g e 0 L), ∑ i, ∑ j, P0 L (dot (dir (x i)) (dir (x j))) * (1 * pl g (fq g e 0 L k) ‖x i‖ * (1 * pl g (fq g e 0 L k) ‖x j‖))
      --> ⊢ (long)
      have h3 (r) : Uf g e 0 (kapM g e) r = pl g (uu g e 0) r + par g e 1 * beyond g r + ∑ k ∈ range (nE g e), lamk g e k r * gain g e k - dpar g e 0
          - ∑ a ∈ shells g, (2 * (deg a.1 * dg g (vj g 2 a.1 a.2) r) + deg a.1 * dg g (fun j _ => er g 2 a.1 a.2 j) r) := by
        simp only [Uf, dg, Ud, if_true, li_sub, li_add, li_sum, li_cmul, li_same, add_zero]
        simp only [mul_comm _ (gain ..), lamk, pl, kapM, shells, sum_sigma, mul_add, add_mul, sum_mul, sum_add_distrib, mul_left_comm (deg _) 2, mul_assoc]; ring
      --> h3 : ∀ (r : ℝ), Uf g e 0 (kapM g e) r = pl g (uu g e 0) r + par g e 1 * beyond g r + ∑ k ∈ range (nE g e), lamk g e k r * gain g e k - dpar g e 0 - ∑ a ∈ shells g, (2 * (deg a.fst * dg g (vj g 2 a.fst a.snd) r) + deg a.fst * dg g (fun j x => er g 2 a.fst a.snd j) r)
      --> ⊢ (long)
      have h4 (i) : phi g e 0 ‖x i‖ * f x * oI (zz (g + e)) i f x + f x ^ 2 * V i x = phi g e 0 ‖x i‖ * f x * hI (zz (g + e)) i f x +
          f x ^ 2 * (∑ k ∈ range (nE g e), lamk g e k ‖x i‖ * gain g e k + (∑ j, pairW g e (x i) (x j) - pairW g e (x i) (x i))) := by
        simp only [oI, vI, V, pairW, mul_add, mul_sub, sum_add_distrib, sum_sub_distrib, sum_comm (s := (univ : Finset (Fin (n + 1)))) (t := range _), ← mul_sum, sub_self, norm_zero, inv_zero]; ring
      have h5 := mul_nonneg (sub_nonneg.2 (Nat.cast_le (α := ℝ).2 hn)) H.mu
      --> h5 : 0 ≤ (↑n - ↑NE) * (dpar g e 0 + par g e 7)  ⊢ (long)
      simp only [SS, one_mul, sum_add_distrib] at h1 h2
      --> h1 : ∑ i, ∑ j, KQ g e 0 (x i) (x j) + (∑ x_1, pl g (uu g e 0) ‖x x_1‖ + ∑ x_1, par g e 1 * beyond g ‖x x_1‖) + (↑n - ↑NE) * par g e 7 ≤ ∑ x_1, ∑ x_2, pairW g e (x x_1) (x x_2) - ∑ x_1, pairW g e (x x_1) (x x_1)
      --> h2 : ∑ x_1, ∑ x_2, MK g e (nq g e 0) (fq g e 0) (x x_1) (x x_2) = ∑ x_1 ∈ range (NL g e), ∑ x_2 ∈ range (nq g e 0 x_1), ∑ x_3, ∑ x_4, P0 x_1 (dot (dir (x x_3)) (dir (x x_4))) * (pl g (fq g e 0 x_1 x_2) ‖x x_3‖ * pl g (fq g e 0 x_1 x_2) ‖x x_4‖)
      --> ⊢ (long)
      simp only [h3, h4, square, off, if_true, zero_mul, mul_zero, sum_const_zero, sub_zero, zero_pow two_ne_zero, add_zero, ← h2]
      simp only [mul_left_comm _ (f x ^ 2), sum_add_distrib, sum_sub_distrib, ← mul_sum _ _ (f x ^ 2), sum_const, card_univ, Fintype.card_fin, nsmul_eq_mul]
      push_cast; linear_combination f x ^ 2 * h1 + f x ^ 2 * h5)
  --> main : b + ∑ i, ∑ i_1 ∈ shells g, (2 * (deg i_1.fst * ∫ (x : Cfg (n + 1)), f x ^ 2 * dg g (vj g 2 i_1.fst i_1.snd) ‖x i‖) + deg i_1.fst * ∫ (x : Cfg (n + 1)), f x ^ 2 * dg g (fun j x => er g 2 i_1.fst i_1.snd j) ‖x i‖) + ((↑NE + 1) * dpar g e 0 - cost g e 0) * ∫ (x : Cfg (n + 1)), f x ^ 2 ∂volume ≤ ∑ i, ((∫ (x : Cfg (n + 1)), phi g e 0 ‖x i‖ * f x * oI (zz (g + e)) i f x) + ∫ (x : Cfg (n + 1)), f x ^ 2 * V i x)
  simp only [Ineq, slack, sum_sigma (shells g), sum_add_distrib, sum_sub_distrib, ← mul_sum _ _ (2 : ℝ), ← sum_mul _ _ (nrm f), ← nrm.eq_1,
    sum_comm (s := (univ : Finset (Fin (n + 1)))) (t := shells g), sum_comm (s := (univ : Finset (Fin (n + 1)))) (t := ms _)] at main p hJ ⊢
  --> main : b + ((2 * ∑ y ∈ shells g, ∑ x, deg y.fst * ∫ (x_1 : Cfg (n + 1)), f x_1 ^ 2 * dg g (vj g 2 y.fst y.snd) ‖x_1 x‖) + ∑ y ∈ shells g, ∑ x, deg y.fst * ∫ (x_1 : Cfg (n + 1)), f x_1 ^ 2 * dg g (fun j x => er g 2 y.fst y.snd j) ‖x_1 x‖) + … * nrm f ≤ (∑ x, ∫ (x_1 : Cfg (n + 1)), phi g e 0 ‖x_1 x‖ * f x_1 * oI (zz (g + e)) x f x_1) + ∑ x, ∫ (x_1 : Cfg (n + 1)), f x_1 ^ 2 * V x x_1
  --> p : 0 ≤ b + ((∑ x ∈ shells g, ∑ y ∈ ms x.fst, ∑ x_1, ∫ (x_2 : Cfg n), KK (ob g (R x.fst x.snd) (YY x.fst y)) fun y => f (ins x_1 y x_2)) + ∑ y ∈ shells g, ∑ x, deg y.fst * ∫ (x_1 : Cfg (n + 1)), f x_1 ^ 2 * dg g (fun j x => er g 2 y.fst y.snd j) ‖x_1 x‖)
  --> hJ : (∑ x ∈ shells g, ∑ y ∈ ms x.fst, ∑ x_1, ∫ (x_2 : Cfg n), JJ (ob g (R x.fst x.snd) (YY x.fst y)) fun y => f (ins x_1 y x_2)) ≤ ∑ y ∈ shells g, ∑ x, deg y.fst * ∫ (x_1 : Cfg (n + 1)), f x_1 ^ 2 * dg g (vj g 2 y.fst y.snd) ‖x_1 x‖
  --> ⊢ (long)
  conv_rhs at hO => rw [shells, sum_sigma]
  --> hO : … ≤ (∑ a ∈ range 4, ∑ s ∈ range (cnt g 2 a), deg ⟨a, s⟩.fst * hone g 2 ⟨a, s⟩.fst ⟨a, s⟩.snd (zz (g + e))) * nrm f
  --> ⊢ (long)
  dsimp only at hO; /-> hO : … ≤ (∑ a ∈ range 4, ∑ s ∈ range (cnt g 2 a), deg a * hone g 2 a s (zz (g + e))) * nrm f  ⊢ (long) -/ linarith

lemma Ineq_affine {ι : Type} (I : Finset ι) {u : ι → Space → ℝ} (hu : ∀ k, Tst (u k)) {w l : ℝ → ℝ} (hw : LB w) (hl : LB l) (hf : Tst f) (Y Z S T t) :
    Ineq I u w l (li Y Z t) (li S T t) f = li (Ineq I u w l Y S f) (Ineq I u w l Z T f) t := by
  have k {α : Type} [MeasureSpace α] {p q r : α → ℝ} (a : Integrable p) (b : Integrable q) (h : ∀ x, r x = li (p x) (q x) t) : ∫ x, r x = li (∫ x, p x) (∫ x, q x) t :=
    by rw [((((hi a).mul (1 - t)).add ((hi b).mul t)).congr (g := r) fun x => by rw [h, li]; ring).2, li]; /-> ⊢ ((1 - t) * ∫ (x : α), p x) + t * ∫ (x : α), q x = (∫ (x : α), p x) + ((∫ (x : α), q x) - ∫ (x : α), p x) * t -/ ring
  have b (i) := hf.bm.lmul (lbAt (hw.comp lbNorm) i)
  --> b : ∀ (i : Fin (n + 1)), BM fun x => w ‖x i‖ * f x
  have e1 (i) := k (r := fun x => w ‖x i‖ * f x * oI (li Y Z t) i f x) (hi_oI (b i) hf.1 Y i).1 (hi_oI (b i) hf.1 Z i).1 fun x => by simp only [oI, hI_eq, li]; /-> i : Fin (n + 1);  x : Cfg (n + 1)  ⊢ w ‖x i‖ * f x * (-lapI i f x / 2 - (Y + (Z - Y) * t) * (f x * ‖x i‖⁻¹) + f x * vI i x) = w ‖x i‖ * f x * (-lapI i f x / 2 - Y * (f x * ‖x i‖⁻¹) + f x * vI i x) + (w ‖x i‖ * f x * (-lapI i f x / 2 - Z * (f x * ‖x i‖⁻¹) + f x * vI i x) - w ‖x i‖ * f x * (-lapI i f x / 2 - Y * (f x * ‖x i‖⁻¹) + f x * vI i x)) * t -/ ring
  --> e1 : ∀ (i : Fin (n + 1)), ∫ (x : Cfg (n + 1)), w ‖x i‖ * f x * oI (li Y Z t) i f x = li (∫ (x : Cfg (n + 1)), w ‖x i‖ * f x * oI Y i f x) (∫ (x : Cfg (n + 1)), w ‖x i‖ * f x * oI Z i f x) t
  have e2 (i) := k (r := fun y => l ‖y‖ * QY (li Y Z t) (li S T t) i f y) (sliceW hf (hl.comp lbNorm) Y S i).1 (sliceW hf (hl.comp lbNorm) Z T i).1 fun y => by
    --> i : Fin (n + 1);  y : Space
    --> ⊢ l ‖y‖ * QY (li Y Z t) (li S T t) i f y = li (l ‖y‖ * QY Y S i f y) (l ‖y‖ * QY Z T i f y) t
    have r := hf.rest i y
    --> r : Tst fun X => f (ins i y X)
    rw [li_cmul]; refine congrArg _ (k (hiQ r.bm r.1 Y S).1 (hiQ r.bm r.1 Z T).1 fun x => ?_)
    --> x : Cfg n
    --> ⊢ (fun X => f (ins i y X)) x * Hop (li Y Z t) (li S T t) (fun X => f (ins i y X)) x = li ((fun X => f (ins i y X)) x * Hop Y S (fun X => f (ins i y X)) x) ((fun X => f (ins i y X)) x * Hop Z T (fun X => f (ins i y X)) x) t
    simp only [Hop, hI_eq, li, sum_add_distrib, sum_sub_distrib, ← mul_sum]; ring
  --> e2 : ∀ (i : Fin (n + 1)), ∫ (x : Space), l ‖x‖ * QY (li Y Z t) (li S T t) i f x = li (∫ (x : Space), l ‖x‖ * QY Y S i f x) (∫ (x : Space), l ‖x‖ * QY Z T i f x) t
  have e3 (i) := k (r := fun x => u i x * h1 (li Y Z t) (u i) x) (int_h1 (hu i).bm (hu i).1 Y) (int_h1 (hu i).bm (hu i).1 Z) fun x => by simp only [h1, li]; /-> i : ι;  x : Space  ⊢ u i x * (-lap (u i) x / 2 - (Y + (Z - Y) * t) * (u i x * ‖x‖⁻¹)) = u i x * (-lap (u i) x / 2 - Y * (u i x * ‖x‖⁻¹)) + (u i x * (-lap (u i) x / 2 - Z * (u i x * ‖x‖⁻¹)) - u i x * (-lap (u i) x / 2 - Y * (u i x * ‖x‖⁻¹))) * t -/ ring
  --> e3 : ∀ (i : ι), ∫ (x : Space), u i x * h1 (li Y Z t) (u i) x = li (∫ (x : Space), u i x * h1 Y (u i) x) (∫ (x : Space), u i x * h1 Z (u i) x) t
  simp only [Ineq, e1, e2, e3, li_sub, li_sum, li_add, li_mulc, li_cmul, li_same]

/-- One range of charges. -/
theorem link (H : ∀ e < 2, EndFacts g e ∧ 0 < slack g e) (T : TrialFacts g) (N0 : 0 < NE) (l1 : lam g (nn g) / Rn g ^ 2 ≤ cub g * Rn g) (l2 : ∀ j < nn g + 1, lam g j < ww g j)
    (G : ∀ l < 4, ∀ k < cnt g 2 l, ∑ m ∈ range (cnt g 2 l), |∑ j ∈ range (nn g), wd g j * tri (orb g 2 l k j) (orb g 2 l k (j + 1)) (orb g 2 l m j) (orb g 2 l m (j + 1))
      (1 / (ww g j - lam g j)) (1 / (ww g (j + 1) - lam g (j + 1)))| < 1) {t : ℝ} (ht : 0 ≤ t ∧ t ≤ 1) : ExtraElectronUnbound NE (li (zz g) (zz (g + 1)) t) := by
  obtain ⟨H0, s0⟩ := H 0 two_pos; obtain ⟨H1, s1⟩ := H 1 one_lt_two
  --> H0 : EndFacts g 0;  s0 : 0 < slack g 0;  H1 : EndFacts g 1;  s1 : 0 < slack g 1
  choose R hR _ using fun l => exists_orbitals (g := g) 2 l (by simp)
  --> R : ℕ → ℕ → ℕ → ℝ → ℝ;  hR : ∀ (l k : ℕ), App g (R l k) (orb g 2 l k)
  --> a✝ : ∀ (l : ℕ), 2 < 2 → ∀ᶠ (n : ℕ) in atTop, ∀ k < cnt g 2 l, ∀ (q : ℕ), ∫ (r : ℝ), R l k n r * R l q n r ∂rm g = if k = q then 1 else 0
  let ν (j x) := 1 / (ww g (j + x) - lam g (j + x))
  have gram (l k) (hl : l < 4) (hk : k < cnt g 2 l) : ∀ᶠ n in atTop, ∑ m ∈ range (cnt g 2 l), |∫ r, R l k n r * R l m n r * dg g ν r ∂rm g| ≤ 1 := by
    have q (m) := ((hR l k).val.mul (hR l m).val).int (lbDg g ν)
    --> q : ∀ (m : ℕ), Tendsto (fun n => ∫ (r : ℝ), R l k n r * R l m n r * dg g ν r ∂rm g) atTop (𝓝 (∫ (r : ℝ), pl g (orb g 2 l k) r * pl g (orb g 2 l m) r * dg g ν r ∂rm g))
    refine (tendsto_finset_sum (range (cnt g 2 l)) fun m _ => (q m).abs).eventually_le_const (lt_of_eq_of_lt (sum_congr rfl fun m _ => congrArg abs ?_) (G l hl k hk))
    --> m : ℕ;  x✝ : m ∈ range (cnt g 2 l)
    --> ⊢ ∫ (r : ℝ), pl g (orb g 2 l k) r * pl g (orb g 2 l m) r * dg g ν r ∂rm g = ∑ j ∈ range (nn g), wd g j * tri (orb g 2 l k j) (orb g 2 l k (j + 1)) (orb g 2 l m j) (orb g 2 l m (j + 1)) (1 / (ww g j - lam g j)) (1 / (ww g (j + 1) - lam g (j + 1)))
    simpa only [dg, pl, ν, add_zero] using (int_tri g (fun j x => orb g 2 l k (j + x)) (fun j x => orb g 2 l m (j + x)) ν).2
  have ev (a) (h : a ∈ shells g) := ((hR a.1 a.2).close.and (((hR a.1 a.2).one H0.one.z).and ((hR a.1 a.2).one H1.one.z))).and (gram a.1 a.2 (mem_shells.1 h).1 (mem_shells.1 h).2)
  obtain ⟨n, hn⟩ := ((eventually_all_finset (shells g)).2 ev).exists
  --> n : ℕ
  have tu (i : Σ _ : (Σ _ : ℕ, ℕ), ℕ) := ((hR i.1.1 i.1.2).rad n).tst i.1.1 i.2
  --> tu : ∀ (i : (_ : (_ : ℕ) × ℕ) × ℕ), Tst (ob g (R i.fst.fst i.fst.snd n) (YY i.fst.fst i.snd))
  have lb (l k) := (hR l k).val.1 n
  --> lb : ∀ (l k : ℕ), LB (R l k n)
  have Rp := Rn_pos g; have c0 := H0.far.c0
  --> Rp : 0 < Rn g;  c0 : 0 ≤ cub g
  have Z0 : 0 ≤ li (zz g) (zz (g + 1)) t := li_lb H0.one.z H1.one.z ht
  refine unbound (fun E => trial_le T Z0) ((shells g).sigma fun a => ms a.1) tu (w := phi g 0 0) ?_ (lbLamT g) ((lbDg g ν).comp lbNorm)
    (fun r _ => ⟨?_, ?_⟩) (R0 := Rn g) (fun k y h => by by_contra e; exact h.not_ge (ob_supp g e).2) (fun y h => ?_) (fun k hk => ?_) (lt_min s0 s1) fun m hm s f hf an => ?_
  --> ⊢ LocallyLipschitz (phi g 0 0)
  · obtain ⟨K, hK⟩ := pl_lip g (wt g 0 0)
    --> K : NNReal;  hK : LipschitzWith K (pl g (wt g 0 0))
    exact hK.locallyLipschitz.add ((ContDiff.locallyLipschitz (𝕂 := ℝ) (f := fun r : ℝ => cb g 0 * (r ^ 3 - Rn g ^ 3)) (by fun_prop)).comp (LocallyLipschitz.id.max_const _))
  --> r : ℝ;  x✝ : 0 ≤ r  ⊢ 0 ≤ lamT g r
  · exact add_nonneg (li_lb (abs_nonneg _) (abs_nonneg _) (ta01 g r)) (mul_nonneg (div_nonneg (abs_nonneg _) (sq_nonneg _)) (beyond_pos g r))
  --> r : ℝ;  x✝ : 0 ≤ r  ⊢ lamT g r ≤ phi g 0 0 r
  · refine add_le_add (pl_le g (fun j h => (l2 j h).le) r) ((mul_le_mul_of_nonneg_right l1 (beyond_pos g r)).trans ?_)
    --> ⊢ cub g * Rn g * beyond g r ≤ cb g 0 * (max r (Rn g) ^ 3 - Rn g ^ 3)
    rw [beyond, cb, if_pos rfl]; /-> ⊢ cub g * Rn g * (max r (Rn g) ^ 2 - Rn g ^ 2) ≤ cub g * (max r (Rn g) ^ 3 - Rn g ^ 3) -/ linear_combination cub g * max r (Rn g) ^ 2 * le_max_right r (Rn g)
  --> y : Space;  h : ‖y‖ ≤ Rn g  ⊢ 1 ≤ (phi g 0 0 ‖y‖ - lamT g ‖y‖) * dg g ν ‖y‖
  · have := ci_lt g ‖y‖
    --> this : ci g ‖y‖ < nn g
    have a := sub_pos.2 (l2 (ci g ‖y‖) (by omega)); have b := sub_pos.2 (l2 (ci g ‖y‖ + 1) (by omega))
    --> a : 0 < ww g (ci g ‖y‖) - lam g (ci g ‖y‖);  b : 0 < ww g (ci g ‖y‖ + 1) - lam g (ci g ‖y‖ + 1)
    have := li_inv 1 a b (ta01 g ‖y‖); simp only [pow_one] at this
    --> this : 1 / li (ww g (ci g ‖y‖) - lam g (ci g ‖y‖)) (ww g (ci g ‖y‖ + 1) - lam g (ci g ‖y‖ + 1)) (ta g ‖y‖) ≤ li (1 / (ww g (ci g ‖y‖) - lam g (ci g ‖y‖))) (1 / (ww g (ci g ‖y‖ + 1) - lam g (ci g ‖y‖ + 1))) (ta g ‖y‖)
    rw [div_le_iff₀' ((lt_min a b).trans_le (li_lb (min_le_left _ _) (min_le_right _ _) (ta01 g _))), li_sub] at this
    --> this : 1 ≤ (li (ww g (ci g ‖y‖)) (ww g (ci g ‖y‖ + 1)) (ta g ‖y‖) - li (lam g (ci g ‖y‖)) (lam g (ci g ‖y‖ + 1)) (ta g ‖y‖)) * …
    simpa [phi, lamT, beyond_in g h, h, pl, wt, dg, ν] using this
  --> k : (_ : (_ : ℕ) × ℕ) × ℕ;  hk : k ∈ (shells g).sigma fun a => ms a.fst
  --> ⊢ ∑ m ∈ (shells g).sigma fun a => ms a.fst, |∫ (y : Space), ob g (R k.fst.fst k.fst.snd n) (YY k.fst.fst k.snd) y * ob g (R m.fst.fst m.fst.snd n) (YY m.fst.fst m.snd) y * dg g ν ‖y‖| ≤ 1
  · rw [mem_sigma] at hk; refine le_of_eq_of_le ?_ (hn _ hk.1).2
    --> hk : k.fst ∈ shells g ∧ k.snd ∈ ms k.fst.fst
    --> ⊢ … = ∑ m ∈ range (cnt g 2 k.fst.fst), |∫ (r : ℝ), R k.fst.fst k.fst.snd n r * R k.fst.fst m n r * dg g ν r ∂rm g|
    rw [sum_congr rfl fun m hm => by rw [ob_pot (lb _ _) (lb _ _) (lbDg g ν) hk.2 (mem_sigma.1 hm).2]]
    --> ⊢ ∑ m ∈ (shells g).sigma fun a => ms a.fst, |if k.fst.fst = m.fst.fst ∧ k.snd = m.snd then ∫ (r : ℝ), R k.fst.fst k.fst.snd n r * R m.fst.fst m.fst.snd n r * dg g ν r ∂rm g else 0| = …
    simp only [shells, sum_sigma]
    --> ⊢ ∑ x ∈ range 4, ∑ x_1 ∈ range (cnt g 2 x), ∑ x_2 ∈ ms x, |if k.fst.fst = x ∧ k.snd = x_2 then ∫ (r : ℝ), R k.fst.fst k.fst.snd n r * R x x_1 n r * dg g ν r ∂rm g else 0| = …
    rw [sum_eq_single_of_mem k.1.1 (mem_sigma.1 hk.1).1 fun l _ e => by simp [e.symm]]; /-> ⊢ ∑ x ∈ range (cnt g 2 k.fst.fst), ∑ x_1 ∈ ms k.fst.fst, |if k.fst.fst = k.fst.fst ∧ k.snd = x_1 then ∫ (r : ℝ), R k.fst.fst k.fst.snd n r * R k.fst.fst x n r * dg g ν r ∂rm g else 0| = … -/ simp [apply_ite abs, -mem_range, hk.2]
  --> m : ℕ;  hm : m ≥ NE;  s : Fin (m + 1) → Bool;  f : Cfg (m + 1) → ℝ;  hf : Tst f;  an : Anti s f
  --> ⊢ min (slack g 0) (slack g 1) * nrm f ≤ Ineq ((shells g).sigma fun a => ms a.fst) (fun k => ob g (R k.fst.fst k.fst.snd n) (YY k.fst.fst k.snd)) (phi g 0 0) (lamT g) (li (zz g) (zz (g + 1)) t) (trial g (li (zz g) (zz (g + 1)) t)) f
  have tr : trial g (li (zz g) (zz (g + 1)) t) = li (trial g (zz g)) (trial g (zz (g + 1))) t := by
    simp only [trial, hone, li_add, li_sub, li_sum, li_cmul, li_mulc, li_same]
  rw [tr, Ineq_affine _ tu (lbPhi g 0 0) (lbLamT g) hf]
  --> ⊢ min (slack g 0) (slack g 1) * nrm f ≤ li (Ineq … … (phi g 0 0) (lamT g) (zz g) (trial g (zz g)) f) (Ineq ((shells g).sigma fun a => ms a.fst) (fun k => ob g (R k.fst.fst k.fst.snd n) (YY k.fst.fst k.snd)) (phi g 0 0) (lamT g) (zz (g + 1)) (trial g (zz (g + 1))) f) t
  have v0 := violated H0 N0 hm hf an (R := fun l k => R l k n) lb fun a h => ⟨(hn a h).1.1, (hn a h).1.2.1⟩
  --> v0 : slack g 0 * nrm f ≤ Ineq ((shells g).sigma fun a => ms a.fst) (fun i => ob g (R i.fst.fst i.fst.snd n) (YY i.fst.fst i.snd)) (phi g 0 0) (lamT g) (zz (g + 0)) (trial g (zz (g + 0))) f
  have v1 := violated H1 N0 hm hf an (R := fun l k => R l k n) lb fun a h => ⟨(hn a h).1.1, (hn a h).1.2.2⟩
  --> v1 : slack g 1 * nrm f ≤ Ineq ((shells g).sigma fun a => ms a.fst) (fun i => ob g (R i.fst.fst i.fst.snd n) (YY i.fst.fst i.snd)) (phi g 1 0) (lamT g) (zz (g + 1)) (trial g (zz (g + 1))) f
  rw [add_zero] at v0; rw [show phi g 1 0 = phi g 0 0 by ext; simp [phi, pl, wt]] at v1
  --> v0 : slack g 0 * nrm f ≤ Ineq … … (phi g 0 0) (lamT g) (zz g) (trial g (zz g)) f
  --> v1 : slack g 1 * nrm f ≤ Ineq … … (phi g 0 0) (lamT g) (zz (g + 1)) (trial g (zz (g + 1))) f
  exact li_lb ((mul_le_mul_of_nonneg_right (min_le_left _ _) (nrm_nonneg f)).trans v0) ((mul_le_mul_of_nonneg_right (min_le_right _ _) (nrm_nonneg f)).trans v1) ht
end Glue

theorem all_charges (F : Facts) {Z : ℝ} (h0 : 0 < Z) (h1 : Z ≤ zz 0) : ExtraElectronUnbound NE Z := by
  obtain ⟨A1, A2, A3, A4, A5, A6, A7, A8, A9, A10, ⟨N, -⟩, -⟩ := F
  --> A1 : ∀ g < NG, 4 < nn g ∧ 0 < n1 g ∧ n1 g + 1 < nn g ∧ 0 ≤ cub g ∧ cub g * Rn g ^ 3 ≤ ww g (nn g) ∧ lam g (nn g) / Rn g ^ 2 ≤ cub g * Rn g ∧ ∀ j < nn g + 1, lam g j < ww g j
  --> A2 : ∀ g < NG, ∀ F < 2, ∀ l < 4, ∀ t < cnt g F l, 0 < ∑ a ∈ range (cnt g F l), ∑ b ∈ range (cnt g F l), gs g F l t t a * gs g F l t t b * ov g F l a b
  --> A3 : ∀ g < NG, opn g 0 < 2 ∧ 0 < opn g 1 ∧ opn g 1 < 4 ∧ opn g 2 < cnt g (opn g 0) (opn g 1) ∧ opn g 3 ≤ 2 * opn g 1 + 1 ∧ ∑ F ∈ range 2, ∑ l ∈ range 4, ∑ k ∈ range (cnt g F l), (2 * l + 1) + opn g 3 = NE + (2 * opn g 1 + 1)
  --> A4 : ∀ g < NG, ∀ e < 2, ∀ c < nE g e + 2, (∀ a < nch g e c, Numerics.lp g e c a < nl g e c ∧ lh g e c a < nl g e c) ∧ ∀ L < NL g e, (psd (nch g e c) fun a b => DD g e c 0 L a b + DD g e c 1 L a b - M1 g e c L a b - M2 g e c L a b) ∧ ∀ t < 2, ∀ k < nd g e c t L, 0 < hov g e c (dsh g e c t L k) (dsh g e c t L k)
  --> A5 : zz NG ≤ 0 ∧ ∀ g < NG + 1, 0 ≤ zz g
  --> A6 : ∀ g < NG, ∀ e < 2, cost g e 0 + 2 * ∑ l ∈ range 4, ∑ k ∈ range (cnt g 2 l), deg l * hone g 2 l k (zz (g + e)) < (↑NE + 1) * dpar g e 0 ∧ 0 ≤ dpar g e 0 + par g e 7 ∧ 0 < NL g e ∧ (∀ l < 4, ∀ k < cnt g 2 l, l + KX g 2 ≤ nl g e 0) ∧ (∀ j < nn g + 1, 0 < ∑ m ∈ range (nE g e), |dshare g e m j| ∨ lam g j = 0) ∧ cub g * (zz (g + e) + 1.5 / Rn g) ≤ par g e 1 + ∑ k ∈ range (nE g e), gain g e k * (lk g e k (nn g) / Rn g ^ 2)
  --> A7 : ∀ g < NG, ∀ l < 4, ∀ k < cnt g 2 l, ∑ m ∈ range (cnt g 2 l), |∑ j ∈ range (nn g), wd g j * tri (orb g 2 l k j) (orb g 2 l k (j + 1)) (orb g 2 l m j) (orb g 2 l m (j + 1)) (1 / (ww g j - lam g j)) (1 / (ww g (j + 1) - lam g (j + 1)))| < 1
  --> A10 : ∀ g < NG, ∀ e < 2, ∀ c < nE g e + 2, ∀ j < nn g, c = 1 ∧ j ≤ n1 g ∨ ∀ i < j + 1, failures g e c i j = 0
  --> N : NE = 10
  obtain ⟨g, hg, a, b⟩ : ∃ g < NG, Z ≤ zz g ∧ zz (g + 1) < Z := by
    by_contra! h
    --> h : ∀ g < NG, Z ≤ zz g → Z ≤ zz (g + 1)  ⊢ False
    have k (g) (hg : g ≤ NG) : Z ≤ zz g := by induction g with | zero => exact h1 | succ g ih => exact h g hg (ih (by omega))
    linarith [k _ le_rfl, A5.1]
  obtain ⟨b1, b2, b3, b4, b5, b6, b7⟩ := A1 g hg
  --> b1 : 4 < nn g;  b2 : 0 < n1 g;  b3 : n1 g + 1 < nn g;  b4 : 0 ≤ cub g
  --> b5 : cub g * Rn g ^ 3 ≤ ww g (nn g);  b6 : lam g (nn g) / Rn g ^ 2 ≤ cub g * Rn g
  --> b7 : ∀ j < nn g + 1, lam g j < ww g j
  have : Big g := ⟨b1⟩
  have d := sub_pos.2 (b.trans_le a)
  --> d : 0 < zz g - zz (g + 1)
  rw [show Z = li (zz g) (zz (g + 1)) ((zz g - Z) / (zz g - zz (g + 1))) by rw [li]; field_simp; /-> ⊢ Z * (zz g - zz (g + 1)) = zz g * (zz g - zz (g + 1)) + (zz (g + 1) - zz g) * (zz g - Z) -/ ring]
  --> ⊢ ExtraElectronUnbound NE (li (zz g) (zz (g + 1)) ((zz g - Z) / (zz g - zz (g + 1))))
  refine link (fun e he => ?_) ⟨A2 g hg, A3 g hg⟩ (by rw [N]; decide) b6 b7 (A7 g hg) ⟨div_nonneg (sub_nonneg.2 a) d.le, (div_le_one d).2 (sub_le_sub_left b.le _)⟩
  --> e : ℕ;  he : e < 2  ⊢ EndFacts g e ∧ 0 < slack g e
  obtain ⟨c1, c2, c3, c4, c5, c6⟩ := A6 g hg e he
  --> c1 : cost g e 0 + 2 * ∑ l ∈ range 4, ∑ k ∈ range (cnt g 2 l), deg l * hone g 2 l k (zz (g + e)) < (↑NE + 1) * dpar g e 0
  --> c2 : 0 ≤ dpar g e 0 + par g e 7;  c3 : 0 < NL g e
  --> c4 : ∀ l < 4, ∀ k < cnt g 2 l, l + KX g 2 ≤ nl g e 0
  --> c5 : ∀ j < nn g + 1, 0 < ∑ m ∈ range (nE g e), |dshare g e m j| ∨ lam g j = 0
  --> c6 : cub g * (zz (g + e) + 1.5 / Rn g) ≤ par g e 1 + ∑ k ∈ range (nE g e), gain g e k * (lk g e k (nn g) / Rn g ^ 2)
  obtain ⟨d1, d2, d3, d4, d5, d6, d7⟩ := A8 g hg e he
  --> d1 : 0 < par g e 6
  --> d2 : (par g e 3 + par g e 4 / rr g (n1 g) ^ 2) * (1 + 3 * par g e 6 / rr g (n1 g)) ≤ cub g
  --> d3 : ∀ k < nE g e, ∀ j < nn g, ∀ x < 2, ∑ L ∈ range (NL g e), |vv g e k L (j + x)| ≤ |depth g e k| * chi g e (rr g (j + 1))
  --> d4 : ∀ j < nn g, ∀ x < 2, uu g e 0 (j + x) ≤ par g e 1 * (rr g (j + x) ^ 2 - hh g j ^ 2 / 4) + par g e 2 ∧ ∑ k ∈ range (nE g e), |depth g e k| * lk g e k (j + x) ≤ par g e 3 * (rr g (j + x) ^ 2 - hh g j ^ 2 / 4) + par g e 4 ∧ (j < n1 g ∨ wt g e 1 (j + x) ≤ cub g * (mid g j ^ 2 * (3 * rr g (j + x) - 2 * mid g j)))
  --> d5 : ∑ k ∈ range (nE g e), |depth g e k| * (lk g e k (nn g) / Rn g ^ 2) ≤ par g e 3
  --> d6 : ∀ j < nn g + 1, uu g e 0 j + selfq g e 0 j + selfc g e 0 j ≤ ↑NE * aa g e 0 j ∧ (n1 g < j ∨ uu g e 0 j + selfq g e 0 j + selfc g e 0 j ≤ par g e 2) ∧ (j < n1 g ∨ cub g * rr g j ^ 3 ≤ ww g j) ∧ -par g e 5 ≤ farU g e j ∧ par g e 7 ≤ (↑NE + 1) * aa g e 0 j
  --> d7 : ↑NE * par g e 5 ≤ farU g e (nn g) ∧ par g e 5 + par g e 7 ≤ aa g e 1 (nn g)
  have P := A10 g hg e he; have O := A9 g hg e he; have C := A4 g hg e he
  --> P : ∀ c < nE g e + 2, ∀ j < nn g, c = 1 ∧ j ≤ n1 g ∨ ∀ i < j + 1, failures g e c i j = 0
  --> C : ∀ c < nE g e + 2, (∀ a < nch g e c, Numerics.lp g e c a < nl g e c ∧ lh g e c a < nl g e c) ∧ ∀ L < NL g e, (psd (nch g e c) fun a b => DD g e c 0 L a b + DD g e c 1 L a b - M1 g e c L a b - M2 g e c L a b) ∧ ∀ t < 2, ∀ k < nd g e c t L, 0 < hov g e c (dsh g e c t L k) (dsh g e c t L k)
  refine ⟨⟨⟨c3, b2, b3, b4, P 0 (by simp), P 1 (by simp), d1, d2, d3, d4, d5, d6, d7⟩,
    ⟨by simp, A5.2 _ (by omega), b4, b5, c6, (O 0 (by simp)).resolve_left (by simp)⟩, C 0 (by simp), fun k hk => ?_, c2, c4, c5⟩, sub_pos.2 c1⟩
  --> k : ℕ;  hk : k < nE g e  ⊢ OneFacts g e (k + 2) 0 ∧ ChannelFacts g e (k + 2) ∧ PairFacts g e (k + 2)
  exact ⟨⟨by simp, A5.2 _ (by omega), by simp [cb], by simp [cb, wt], by simp [cb], (O (k + 2) (by omega)).resolve_left (by simp)⟩, C _ (by omega), P _ (by omega)⟩

end MB
end

theorem main : Facts → Claim (8.54564999) := fun F Z h0 h1 => by
  --> ⊢ ExtraElectronUnbound electrons Z
  obtain ⟨N, top⟩ := F.2.2.2.2.2.2.2.2.2.2.1
  --> N : NE = 10;  top : 8.54564999 ≤ zz 0
  have := MB.all_charges F h0 (h1.trans top)
  --> this : ExtraElectronUnbound NE Z
  rwa [N] at this
```
